# BeH₆: mass polarisation: bounds proved in Lean

## Problem

I want rigorous lower and upper bounds on the correlation of the electrons' momenta, which sets the specific mass shift, in the ground state of the complex (H₂)₂·BeH₂. That is the mean of pᵢ · pⱼ summed over the pairs of electrons, in atomic units. The Hamiltonian is the nonrelativistic Coulomb one, with fixed point nuclei, whose positions the Lean file below gives in bohr. If the lowest level is degenerate, I want the least value over its real wave functions.

## Result

The exact value is between -3.7537 and 13.1982.

## The claim in Lean 4

```lean
import Mathlib

open MeasureTheory

abbrev Space := EuclideanSpace ℝ (Fin 3)

/-- `N` quantum particles: their masses, their potential energy, and a condition on their wave function. -/
structure Particles (N : ℕ) where
  mass : Fin N → ℝ
  potential : (Fin N → Space) → ℝ
  Allowed : ((Fin N → Space) → ℝ) → Prop

def Particles.IsState {N : ℕ} (S : Particles N) (ψ : (Fin N → Space) → ℝ) : Prop :=
  ContDiff ℝ (⊤ : ℕ∞) ψ ∧ HasCompactSupport ψ ∧ S.Allowed ψ ∧ ∫ x, ψ x ^ 2 = 1

noncomputable def kinetic {N : ℕ} (mass : Fin N → ℝ) (ψ : (Fin N → Space) → ℝ)
    (x : Fin N → Space) : ℝ :=
  ∑ i, ∑ k, fderiv ℝ ψ x (Pi.single i (EuclideanSpace.single k 1)) ^ 2 / (2 * mass i)

noncomputable def Particles.energy {N : ℕ} (S : Particles N) (ψ : (Fin N → Space) → ℝ) : ℝ :=
  ∫ x, (kinetic S.mass ψ x + S.potential x * ψ x ^ 2)

noncomputable def Particles.groundEnergy {N : ℕ} (S : Particles N) : ℝ :=
  sInf (S.energy '' {ψ | S.IsState ψ})

/-- The Pauli principle for electrons, of which the first `up` have spin up and the rest spin down. -/
def Pauli {N : ℕ} (up : ℕ) (ψ : (Fin N → Space) → ℝ) : Prop :=
  ∀ i j : Fin N, i ≠ j → (i.val < up ↔ j.val < up) → ∀ x, ψ (x ∘ Equiv.swap i j) = -ψ x

/-- The Coulomb energy of electrons at `x`, among nuclei given as (charge, position). -/
noncomputable def coulomb {N : ℕ} (nuclei : List (ℝ × Space)) (x : Fin N → Space) : ℝ :=
  ∑ i, ((∑ j ∈ Finset.Iio i, 1 / ‖x i - x j‖) - (nuclei.map fun n => n.1 / ‖x i - n.2‖).sum)

/-- The Coulomb repulsion of the nuclei, with each pair counted once. -/
noncomputable def nuclearRepulsion : List (ℝ × Space) → ℝ
  | [] => 0
  | n :: rest => (rest.map fun m => n.1 * m.1 / ‖n.2 - m.2‖).sum + nuclearRepulsion rest

/-- `N` electrons, `up` of them with spin up, among fixed nuclei. -/
noncomputable def molecule (N up : ℕ) (nuclei : List (ℝ × Space)) : Particles N where
  mass _ := 1
  potential x := coulomb nuclei x + nuclearRepulsion nuclei
  Allowed := Pauli up

/-- The same particles, with a further condition on their wave function. -/
def Particles.restrict {N : ℕ} (S : Particles N) (P : ((Fin N → Space) → ℝ) → Prop) : Particles N :=
  { S with Allowed := fun ψ => S.Allowed ψ ∧ P ψ }

/-- The same particles, with `V` added to their potential energy. -/
def Particles.perturb {N : ℕ} (S : Particles N) (V : (Fin N → Space) → ℝ) : Particles N :=
  { S with potential := fun x => S.potential x + V x }

/-- The energy levels, by the min-max principle. They are counted from 0, with multiplicity. -/
noncomputable def Particles.level {N : ℕ} (S : Particles N) (k : ℕ) : ℝ :=
  sInf {E | ∃ ψ : Fin (k + 1) → (Fin N → Space) → ℝ, ∀ c : Fin (k + 1) → ℝ, ∑ a, c a ^ 2 = 1 →
    S.IsState (∑ a, c a • ψ a) ∧ S.energy (∑ a, c a • ψ a) ≤ E}

noncomputable def mean {N : ℕ} (f ψ : (Fin N → Space) → ℝ) : ℝ :=
  ∫ x, f x * ψ x ^ 2

/-- The value of `A` in the ground state, or its least value if there are several: the lower limit of
`A ψ` as the energy of `ψ` tends to the lowest. -/
noncomputable def Particles.groundValue {N : ℕ} (S : Particles N) (A : ((Fin N → Space) → ℝ) → ℝ) : ℝ :=
  sSup {a | ∃ ε > 0, ∀ ψ, S.IsState ψ → S.energy ψ ≤ S.groundEnergy + ε → a ≤ A ψ}

/-- The mean of pᵢ · pⱼ, summed over the pairs of electrons. -/
noncomputable def momentumCorrelation {N : ℕ} (ψ : (Fin N → Space) → ℝ) : ℝ :=
  ∫ x, ∑ i, ∑ j ∈ Finset.Iio i, ∑ k,
    fderiv ℝ ψ x (Pi.single i (EuclideanSpace.single k 1)) *
      fderiv ℝ ψ x (Pi.single j (EuclideanSpace.single k 1))

noncomputable def nuclei : List (ℝ × Space) :=
  [(1, !₂[-0.067, -3.563, -4.252]), (1, !₂[-0.067, -2.826, -2.977]), (1, !₂[0.067, 3.563, -4.252]),
   (1, !₂[0.067, 2.826, -2.977]), (4, !₂[0, 0, 2.414]), (1, !₂[-0.178, 2.411, 2.401]),
   (1, !₂[0.178, -2.411, 2.401])]

noncomputable def quantity : ℝ :=
  (molecule 10 5 nuclei).groundValue momentumCorrelation

def Claim (bound : ℝ) : Prop :=
  bound ≤ quantity
```

## Numerical facts

These assertions were checked in ball arithmetic. The proof assumes them, as the proposition `Facts` about exact real numbers, with their definitions in the namespace `Numerics`. A body of `...` stands for an array in the certificate.

```python
# Certificates for bounds on the momentum correlation of (H2)2.BeH2. Solution.lean explains how they are used.
bits = 76
def dim(i0: Nat) -> Nat: ...
def par(i0: Nat) -> Real: ...
K = dim(0)
nh = dim(1)
n0 = dim(2)
nG = dim(3)
oA = dim(4)
nA = dim(5)
mA = dim(6)
oW = dim(7)
nf = dim(8)
nL = dim(9)
oF = dim(10)
nF = dim(11)
nX = dim(12)
nR = dim(13)
nw = dim(14)
nP = 2 * nh
mpi = -pi
tpi = 2 * pi
rpi = sqrt(pi) / 2
def dl(a: Nat, b: Nat) -> Real:
    return real(1) if a == b else real(0)
def sg(a: Nat) -> Real:
    return real(1) if a % 2 == 0 else -1
def unzig(u: Nat) -> Real:
    return real(u // 2) if u % 2 == 0 else -real(u // 2 + 1)
def tri(a: Nat, b: Nat) -> Nat:
    return a * (a + 1) // 2 + b
def tr2(a: Nat, b: Nat) -> Nat:
    return tri(max(a, b), min(a, b))
def ta(i0: Nat) -> Nat: ...
def tb(i0: Nat) -> Nat: ...
assert 0 < K and K <= nP and nf < nP and all(ta(tri(a, b)) == a and tb(tri(a, b)) == b for a in range(nP) for b in range(a + 1))  #tri

# ---- Sums of Gaussians in one variable: 0, 1 nuclei, 2 heat kernels, 3 inverse short-range repulsion, 4 long-range repulsion.
def rn(i0: Nat) -> Nat: ...
def rl(i0: Nat, i1: Nat) -> Real: ...
def rc(i0: Nat, i1: Nat) -> Real: ...
@table(5, 30)
def rs(t: Nat, k: Nat) -> Real:
    return exp(rl(t, k))
@table(5, 30)
def rb(t: Nat, k: Nat) -> Real:
    return pi / rs(t, k) if k < rn(t) else 0
@table(5, 30)
def rv(t: Nat, k: Nat) -> Real:
    return rc(t, k) * (rs(t, k) * sqrt(rs(t, k)))
@table(nR + 1)
def rr(i: Nat) -> Real:
    return real(0) if i == 0 else exp(par(0) * (i / nR - 0.53) + par(1) * (i / nR - 0.53) ** 3)
def G0(t: Nat, r: Real) -> Real:
    return sum(rc(t, k) * exp(-rb(t, k) * r ** 2) for k in range(rn(t) + 1))
def G1(t: Nat, r: Real) -> Real:
    return sum(-2 * rb(t, k) * r * rc(t, k) * exp(-rb(t, k) * r ** 2) for k in range(rn(t) + 1))
def G2(t: Nat, r: Real, h: Real) -> Real:
    return sum(abs(rc(t, k)) * exp(-rb(t, k) * r ** 2) * (rb(t, k) * h ** 2 + (rb(t, k) * h * (2 * r + h)) ** 2) for k in range(rn(t) + 1))
def G3(t: Nat) -> Real:
    return sum(rc(t, k) if rb(t, k) == 0 else -abs(rc(t, k)) * exp(-rb(t, k) * rr(nR) ** 2) for k in range(rn(t) + 1))
def tmul(v: Real, s: Real, e: Real, w: Real, t: Real, f: Real, h: Real) -> Real:
    return abs(s * t) * h ** 2 + e * (abs(w) + abs(t) * h + f) + f * (abs(v) + abs(s) * h)
def tlo(v: Real, s: Real, e: Real, w: Real, t: Real, f: Real, h: Real, k: Real) -> Real:
    return v * w - abs(v * t + s * w - k) * h - tmul(v, s, e, w, t, f, h)
def qlo(t: Nat, a: Real, g: Real, k: Real, r: Real, h: Real) -> Real:
    return tlo(a * r ** 2 + g, 2 * a * r, a * h ** 2, G0(t, r), G1(t, r), G2(t, r, h), h, k)
def qok(t: Nat, a: Real, g: Real, k: Real, l: Real) -> Nat:
    return 1 if all(l + k * rr(i) <= qlo(t, a, g, k, rr(i), rr(i + 1) - rr(i)) for i in range(nR)) and 0 <= G3(t) and k <= a * rr(nR) * G3(t) and l <= rr(nR) * (a * rr(nR) * G3(t) - k) else 0
def ulo(r: Real, h: Real) -> Real:
    v = G0(4, r)
    s = G1(4, r)
    return tlo(1 + r * v, r * s + v, tmul(r, 1, 0, v, s, G2(4, r, h), h), G0(3, r), G1(3, r), G2(3, r, h), h, 1)
eH = par(2)
kb = par(3)
gA = par(4)
gB = par(5)
assert 0 <= eH and 0 <= kb and 0 < gA and 0 < gB  #par
assert all(qok(t, 1, 0, 1, -eH) == 1 for t in range(2))  #nuc
assert all(0 <= rc(t, k) for t in range(2) for k in range(rn(t) + 1))  #nucp
assert qok(2, kb / 2, gA, 0, 1) == 1  #heat
assert all(0 < tlo(1, 0, 0, G0(3, rr(i)), G1(3, rr(i)), G2(3, rr(i), rr(i + 1) - rr(i)), rr(i + 1) - rr(i), 0) and rr(i) <= ulo(rr(i), rr(i + 1) - rr(i)) for i in range(nR)) and 0 < G3(3) and 1 <= G3(4) * G3(3)  #inv

# ---- Gaussians in space.
def gl(i0: Nat) -> Real: ...
def gr(i0: Nat, i1: Nat) -> Real: ...
def gt(i0: Nat) -> Nat: ...
@table(nG)
def gs(i: Nat) -> Real:
    return exp(gl(i))
@table(nG, 3)
def gz(i: Nat, d: Nat) -> Real:
    return gr(i, d) / 1000
def gd(s: Real, q: Real) -> Real:
    return exp(q / s) / (s * sqrt(s))
def sq3(x: Real, y: Real, z: Real) -> Real:
    return mpi * (x * x + y * y + z * z)
def gq(i: Nat, j: Nat) -> Real:
    return sq3(gz(i, 0) - gz(j, 0), gz(i, 1) - gz(j, 1), gz(i, 2) - gz(j, 2))
@table(n0, n0)
def pw(i: Nat, j: Nat) -> Real:
    return gd(gs(i) + gs(j), gq(i, j))
@table(n0, n0)
def ps(i: Nat, j: Nat) -> Real:
    return gs(i) * gs(j) / (gs(i) + gs(j))
@table(n0, n0, 3)
def pz(i: Nat, j: Nat, d: Nat) -> Real:
    return (gs(j) * gz(i, d) + gs(i) * gz(j, d)) / (gs(i) + gs(j))
def pq(a: Nat, b: Nat, c: Nat, d: Nat) -> Real:
    return sq3(pz(a, b, 0) - pz(c, d, 0), pz(a, b, 1) - pz(c, d, 1), pz(a, b, 2) - pz(c, d, 2))
def apol(n: Nat, m: Nat, k: Real, u: Real, x: Real, y: Real) -> Real:
    return (-k * y if m < 3 else -k * (3 + 2 * u)) if n == 3 else (k * x if m == 3 else k * (dl(n, m) - k * x * y) if m < 3 else -k * k * x * (5 + 2 * u)) if n < 3 else (-k * (3 + 2 * u) if m == 3 else k * k * y * (5 + 2 * u) if m < 3 else k * k * (15 + u * (20 + 4 * u)))
def aov(n: Nat, m: Nat, s: Real, x: Real, y: Real, z: Real) -> Real:
    q = sq3(x, y, z)
    return gd(s, q) if n == 3 and m == 3 else apol(n, m, tpi / s, q / s, x if n % 3 == 0 else y if n % 3 == 1 else z, x if m % 3 == 0 else y if m % 3 == 1 else z) * gd(s, q)
def ah(t: Real, i: Nat, j: Nat) -> Real:
    return aov(gt(i), gt(j), gs(i) + (gs(j) + t), gz(i, 0) - gz(j, 0), gz(i, 1) - gz(j, 1), gz(i, 2) - gz(j, 2))
assert all(gl(2 * a + 1) == gl(2 * a) and gr(2 * a + 1, 0) == -gr(2 * a, 0) and gr(2 * a + 1, 1) == -gr(2 * a, 1) and gr(2 * a + 1, 2) == gr(2 * a, 2) for a in range(nh))  #rot
assert all(gt(oF + t * nP + i) == t and gl(oF + t * nP + i) == gl(i) and all(gr(oF + t * nP + i, d) == gr(i, d) for d in range(3)) for t in range(5) for i in range(nP))  #copy
def nZ(A: Nat) -> Real:
    return real(4) if A == 4 else real(1)
def nT(A: Nat) -> Nat:
    return 1 if A == 4 else 0
def nC(A: Nat, d: Nat) -> Real:
    return (-67 if A < 2 else real(67) if A < 4 else real(0) if A == 4 else -178 if A == 5 else real(178)) if d == 0 else (-3563 if A == 0 else -2826 if A == 1 else real(3563) if A == 2 else real(2826) if A == 3 else real(0) if A == 4 else real(2411) if A == 5 else -2411) if d == 1 else (-4252 if A == 0 or A == 2 else -2977 if A < 4 else real(2414) if A == 4 else real(2401))

# ---- The active orbitals.
def ln1(i0: Nat) -> Nat: ...
def ix1(i0: Nat, i1: Nat) -> Nat: ...
def co1(i0: Nat, i1: Nat) -> Real: ...
def pf2(i0: Nat) -> Nat: ...
def po2(i0: Nat) -> Nat: ...
def at2(i0: Nat, i1: Nat) -> Nat: ...
def cd(i0: Nat, i1: Nat) -> Real: ...
m1 = nh
m2 = dim(15)
def pf1(a: Nat) -> Nat:
    return a % 2
def po1(a: Nat) -> Nat:
    return a // 2
def at1(e: Nat, a: Nat) -> Nat:
    return 2 * a + e
@table(K, nP)
def Ca(p: Nat, i: Nat) -> Real:
    return sum(co1(p, k) * sum(sg(ix1(p, k) * e) * dl(2 * (ix1(p, k) // 2) + e, i) for e in range(2)) for k in range(ln1(p)))
@table(K, nP)
def Cb(p: Nat, i: Nat) -> Real:
    return sum(cd(p, q) * Ca(q, i) for q in range(K))
@table(nP, K)
def Sa(i: Nat, q: Nat) -> Real:
    return sum(Cb(q, j) * pw(i, j) for j in range(nP))
@table(K, K)
def Sb(p: Nat, q: Nat) -> Real:
    return sum(Cb(p, i) * Sa(i, q) for i in range(nP)) if (pf2(p) + pf2(q)) % 2 == 0 else 0
assert all(pf2(k) == pf2(p) or cd(p, k) == 0 for p in range(K) for k in range(K))  #cd

@table(K, 4, K)
def Og(p: Nat, t: Nat, a: Nat) -> Real:
    return (sum(Og(a, 3, b) * Sb(b, p) for b in range(K)) if a < p else 0) if t == 0 else (dl(a, p) - sum(Og(p, 0, q) * Og(q, 3, a) for q in range(p))) if t == 1 else sum(Og(p, 1, b) * Sb(a, b) for b in range(K)) if t == 2 else Og(p, 1, a) / sqrt(sum(Og(p, 1, b) * Og(p, 2, b) for b in range(K)))
assert all(0 < sum(Og(p, 1, b) * Og(p, 2, b) for b in range(K)) for p in range(K))  #Og
@table(K, K)
def co2(p: Nat, a: Nat) -> Real:
    return sum(Og(p, 3, q) * cd(q, a) for q in range(K))
def ln2(p: Nat) -> Nat:
    return K
def ix2(p: Nat, k: Nat) -> Nat:
    return k
@table(K, nP)
def C(p: Nat, i: Nat) -> Real:
    return sum(co2(p, q) * Ca(q, i) for q in range(K))
assert all(ix1(p, k) < nP and pf1(ix1(p, k)) == pf2(p) for p in range(K) for k in range(ln1(p))) and all(pf2(k) == pf2(p) or co2(p, k) == 0 for p in range(K) for k in range(K)) and all(at2(pf2(p) % 2, po2(p)) == p for p in range(K))  #orb
@table(oF, nP)
def Ow(j: Nat, i: Nat) -> Real:
    return gd(gs(j) + gs(i), gq(j, i))
@table(oF, K)
def OZ(j: Nat, p: Nat) -> Real:
    return sum(C(p, i) * Ow(j, i) for i in range(nP))
@table(nF, nF)
def SF(i: Nat, j: Nat) -> Real:
    return ah(0, oF + i, oF + j)
@table(5, nP, K)
def Za(t: Nat, i: Nat, q: Nat) -> Real:
    return sum(C(q, j) * ah(0, oF + 3 * nP + i, oF + t * nP + j) for j in range(nP))
@table(5, K, K)
def Zo(t: Nat, p: Nat, q: Nat) -> Real:
    return sum(C(p, i) * Za(t, i, q) for i in range(nP))

# ---- One-electron potentials.
def ft(i0: Nat) -> Nat: ...
def no(i0: Nat) -> Nat: ...
def nb(i0: Nat) -> Nat: ...
def nl(i0: Nat) -> Nat: ...
def cb(i0: Nat) -> Real: ...
def Ad(i0: Nat, i1: Nat, i2: Nat) -> Real: ...
def Xf(i0: Nat, i1: Nat) -> Real: ...
def Th(i0: Nat, i1: Nat, i2: Nat) -> Real: ...
nV = no(7)
assert all(rc(4, t) <= 0 for t in range(rn(4))) and all(ft(m) < rn(4) and gl(oW + m) == rl(4, ft(m)) for m in range(nf))  #wpt
assert no(0) == 0 and all(no(A + 1) == no(A) + rn(nT(A)) and all(nb(no(A) + k) == A and nl(no(A) + k) == k for k in range(rn(nT(A)))) for A in range(7))  #nblk
assert all(gl(oW + (nf + j)) == rl(nT(nb(j)), nl(j)) and all(gr(oW + (nf + j), d) == nC(nb(j), d) for d in range(3)) for j in range(nV))  #npos
@table(nf + nV)
def fc(j: Nat) -> Real:
    return -rv(4, ft(j)) if j < nf else nZ(nb(j - nf)) * rv(nT(nb(j - nf)), nl(j - nf))
def fl(m: Nat) -> Nat:
    return 1 if m < nf else nV
def wc(m: Nat) -> Real:
    return cb(m) if m < nf else -1
@table(nf + 1, K, K)
def Am(m: Nat, p: Nat, q: Nat) -> Real:
    return Ad(m, p, q) - Ad(m, q, p) if m < nf else 0
@table(K, nf + 1, K)
def Co(q: Nat, m: Nat, p: Nat) -> Real:
    return wc(m) * (dl(p, q) - Th(2, p, q)) + Am(m, p, q) / 2
@table(nF, nf + 1, nP)
def FAa(j: Nat, m: Nat, i: Nat) -> Real:
    return sum(fc(m + k) * (pw(oW + (m + k), i) * aov(gt(oF + j), 3, gs(oF + j) + ps(oW + (m + k), i), gz(oF + j, 0) - pz(oW + (m + k), i, 0), gz(oF + j, 1) - pz(oW + (m + k), i, 1), gz(oF + j, 2) - pz(oW + (m + k), i, 2))) for k in range(fl(m)))
@table(K, nf + 1, nP)
def Cp(q: Nat, m: Nat, i: Nat) -> Real:
    return sum(Co(q, m, p) * C(p, i) for p in range(K))
@table(nF, K)
def FA(j: Nat, q: Nat) -> Real:
    return sum(Cp(q, m, i) * FAa(j, m, i) for m in range(nf + 1) for i in range(nP))
@table(nF, K)
def SX(j: Nat, q: Nat) -> Real:
    return sum(Xf(q, i) * SF(j, i) for i in range(nF))
@table(nf + 1, nP, nP)
def Fa(m: Nat, i: Nat, j: Nat) -> Real:
    return sum(fc(m + k) * (pw(i, j) * aov(3, 3, gs(oW + (m + k)) + ps(i, j), gz(oW + (m + k), 0) - pz(i, j, 0), gz(oW + (m + k), 1) - pz(i, j, 1), gz(oW + (m + k), 2) - pz(i, j, 2))) for k in range(fl(m)))
@table(nf + 1, K, nP)
def Fb(m: Nat, q: Nat, i: Nat) -> Real:
    return sum(C(q, j) * Fa(m, i, j) for j in range(nP))
@table(nf + 1, K, K)
def Fo(m: Nat, p: Nat, q: Nat) -> Real:
    return sum(C(p, i) * Fb(m, q, i) for i in range(nP))
@table(nf + nV, nf + nV)
def fw(k: Nat, l: Nat) -> Real:
    return fc(k) * fc(l) * pw(oW + k, oW + l)
def f4(k: Nat, l: Nat, a: Nat, b: Nat) -> Real:
    return fw(k, l) * gd(ps(oW + k, oW + l) + ps(a, b), pq(oW + k, oW + l, a, b))
def f5(m: Nat, n: Nat, a: Nat, b: Nat) -> Real:
    return pw(a, b) * (sum(f4(m + k, m + k, a, b) + 2 * sum(f4(m + k, m + l, a, b) for l in range(k)) for k in range(fl(m))) if m == n else sum(f4(m + k, n + l, a, b) for k in range(fl(m)) for l in range(fl(n))))
@table(tri(nP, 0), tri(nf + 1, 0))
def FFa(j: Nat, i: Nat) -> Real:
    return f5(ta(i), tb(i), ta(j), tb(j))
@table(tri(nf + 1, 0), nP, K)
def FFb(i: Nat, a: Nat, q: Nat) -> Real:
    return sum(C(q, b) * FFa(tr2(a, b), i) for b in range(nP))
@table(tri(nf + 1, 0), tri(K, 0))
def FFc(i: Nat, j: Nat) -> Real:
    return sum(C(ta(j), a) * FFb(i, a, tb(j)) for a in range(nP))
@table(nf + 1, K, K)
def FFd(m: Nat, p: Nat, q: Nat) -> Real:
    return sum(Co(q, n, r) * FFc(tr2(m, n), tr2(p, r)) for n in range(nf + 1) for r in range(K))
@table(K, K)
def RR(p: Nat, q: Nat) -> Real:
    return sum(Co(p, m, r) * FFd(m, r, q) for m in range(nf + 1) for r in range(K)) - sum(Xf(q, j) * FA(j, p) for j in range(nF)) - sum(Xf(p, j) * (FA(j, q) - SX(j, q)) for j in range(nF))
@table(K, K)
def Wo(p: Nat, q: Nat) -> Real:
    return sum(wc(m) * Fo(m, p, q) for m in range(nf + 1)) + sum(Am(m, r, q) * Fo(m, r, p) for m in range(nf + 1) for r in range(K))

# ---- Pointwise bounds for the weighted Poincare inequalities.
def pc(i0: Nat) -> Real: ...
def gc0(i0: Nat) -> Real: ...
def gm0() -> Nat: ...
def gn(i0: Nat, i1: Nat) -> Nat: ...
def gp(i0: Nat, i1: Nat, i2: Nat) -> Real: ...
def gb(i0: Nat) -> Real: ...
def xs(i0: Nat, i1: Nat) -> Real: ...
def gm(k: Nat) -> Nat:
    return gm0() if k == 0 else nL
@table(3, nL)
def gc(k: Nat, j: Nat) -> Real:
    return gc0(j) if k == 0 else -(wc(j) * fc(j) if j < nf + nV else 0) - pc(j) - (gc0(j) if j < gm0() else 0) if k == 1 else pc(j) * gs(oW + j) / pi
def xe(s: Real, x: Real) -> Real:
    return -pi * x ** 2 / s
def xu(s: Real, a: Real, b: Real) -> Real:
    return exp(xe(s, a) - xe(s, a - b) / 4) if pi * (a - b) ** 2 < s else exp(xe(s, max(0, max(min(a, b), -max(a, b)))))
def xl(s: Real, a: Real, b: Real) -> Real:
    m = min((xe(s, a) + xe(s, b)) / 2, min(xe(s, a), xe(s, b)) + 1)
    return exp(m) * (1 + xe(s, a) - m)
def xn(k: Nat, d: Nat, c: Real, s: Real, z: Real, i: Nat) -> Real:
    return max(xu(s, gp(k, d, i) - z, gp(k, d, i - 1) - z), xu(s, gp(k, d, i) - z, gp(k, d, min(i + 1, gn(k, d))) - z)) if 0 <= c else (0 if i == 0 or i == gn(k, d) else min(xl(s, gp(k, d, i) - z, gp(k, d, i - 1) - z), xl(s, gp(k, d, i) - z, gp(k, d, i + 1) - z)))
@table(3, 3, nw, nL)
def xv(k: Nat, d: Nat, i: Nat, j: Nat) -> Real:
    return xn(k, d, gc(k, j), gs(oW + j), gz(oW + j, d), i)
@table(3, nL)
def xc(k: Nat, j: Nat) -> Real:
    return gc(k, j) / (gs(oW + j) * sqrt(gs(oW + j)))
xS = real(18014398509481984)
@table(3, 3, nL)
def xw(k: Nat, d: Nat, j: Nat) -> Real:
    return abs(xc(k, j)) * xS / exp(xs(k, j)) ** 2 if d == 0 else exp(xs(k, j))
def floor2(x: Real, lo: Nat, n: Nat) -> Nat:
    return lo if n == 0 else floor2(x, lo + n if lo + n <= x else lo, n // 2)
@table(3, 3, nw, nL)
def xq(k: Nat, d: Nat, i: Nat, j: Nat) -> Nat:
    return floor2(xw(k, d, j) * xv(k, d, i, j), 0, 4194304) + (1 if 0 <= gc(k, j) else 0) if j < gm(k) else 0
assert all(xw(k, d, j) * xv(k, d, i, j) <= xq(k, d, i, j) if 0 <= gc(k, j) else (xq(k, d, i, j) == 0 or xq(k, d, i, j) <= xw(k, d, j) * xv(k, d, i, j)) for k in range(3) for d in range(3) for i in range(gn(k, d) + 1) for j in range(gm(k)))  #xq
@table(3, nL)
def xp(k: Nat, j: Nat) -> Nat:
    return 1 if 0 <= gc(k, j) else 0
@table(3 * nw, nL)
def xqz(r: Nat, j: Nat) -> Nat:
    return xq(r % 3, 2, r // 3, j)
def xqm(k: Nat, t: Nat) -> Nat:
    return min(gm(k), gm0()) if k == 1 and t == 1 else 0 if k == 2 and t == 0 else gm(k)
def gok(k: Nat, a: Nat, b: Nat) -> Nat:
    @table(xqm(k, 1))
    def xy1(j: Nat) -> Nat:
        return xq(k, 0, a, j) * xq(k, 1, b, j) if xp(k, j) == 1 else 0
    @table(xqm(k, 0))
    def xy0(j: Nat) -> Nat:
        return xq(k, 0, a, j) * xq(k, 1, b, j) if xp(k, j) == 0 else 0
    return 1 if all(j < xqm(k, xp(k, j)) for j in range(gm(k))) and all(real(sum(xy1(j) * xqz(3 * e + k, j) for j in range(xqm(k, 1)))) - real(sum(xy0(j) * xqz(3 * e + k, j) for j in range(xqm(k, 0)))) <= xS * gb(k) for e in range(gn(k, 2) + 1)) else 0
assert all(all(gp(k, d, 0) <= gz(oW + j, d) and gz(oW + j, d) <= gp(k, d, gn(k, d)) for j in range(gm(k)) for d in range(3)) and all(gok(k, a, b) == 1 for a in range(gn(k, 0) + 1) for b in range(gn(k, 1) + 1)) for k in range(3))  #grid
assert gm0() <= nL and nf + nV <= nL and all(0 < pc(j) for j in range(nL))  #pc

# ---- The one-electron inequality outside the active space.
def eo(i0: Nat) -> Nat: ...
def en(i0: Nat) -> Nat: ...
def eb(i0: Nat) -> Nat: ...
def ek(i0: Nat) -> Nat: ...
def eg(i0: Nat) -> Nat: ...
def D0(i0: Nat, i1: Nat) -> Real: ...
def My(i0: Nat, i1: Nat) -> Real: ...
def Do(i0: Nat) -> Nat: ...
def Dw(i0: Nat) -> Real: ...
def Wi(i0: Nat, i1: Nat) -> Real: ...
def cm(i0: Nat) -> Real: ...
def Nd(i0: Nat, i1: Nat) -> Real: ...
def Dd8(i0: Nat, i1: Nat) -> Nat: ...
@table(dim(17))
def Dd(i: Nat) -> Real:
    return unzig(Dd8(0, i) + 256 * (Dd8(1, i) + 256 * (Dd8(2, i) + 256 * Dd8(3, i))))
nE = eo(nX + 2)
assert eo(0) == 0 and all(eo(b + 1) == eo(b) + en(b) and all(eb(eo(b) + k) == b and ek(eo(b) + k) == k for k in range(en(b))) for b in range(nX + 2))  #eblk
assert en(0) == 5 * K and en(1) == nL and eg(1) == oW and all(5 * K <= eo(b + 1) and gt(eg(b + 1) + k) == 3 for b in range(nX + 1) for k in range(en(b + 1)))  #elen
def Dx(b: Nat, k: Nat, l: Nat) -> Real:
    return Dw(eo(b) + k) * Dw(eo(b) + l) * Dd(Do(b) + tr2(k, l))
def Db(b: Nat, k: Nat, l: Nat) -> Real:
    return D0(k, l) if b == 0 else (1 / pc(k) if k == l else 0) if b == 1 else Dx(b, k, l)
def zi(b: Nat, k: Nat) -> Nat:
    return eg(b + 2) + k
@table(nL, K)
def OV(j: Nat, q: Nat) -> Real:
    return sum(Th(2, p, q) * OZ(oW + j, p) for p in range(K))
@table(nX, en(2), K)
def OL(b: Nat, k: Nat, p: Nat) -> Real:
    return OZ(zi(b, k), p) - Nd(zi(b, k), p)
assert oF == oW + nL and all(gt(oW + k) == 3 for k in range(nL))  #xpos
def es(I: Nat) -> Nat:
    return oF + 3 * nP if I < K else (oW if (I - K) // K == 4 else oF + (4 if (I - K) // K == 3 else (I - K) // K) * nP) if I - K < 5 * K else eg(eb(I - K)) + ek(I - K)
def el(I: Nat) -> Nat:
    return nP if I < K else (nL + nF if (I - K) // K == 4 else nP) if I - K < 5 * K else 1
@table(K + 5 * K, nL + nF)
def ed(I: Nat, k: Nat) -> Real:
    return (C(I, k) if I < K else (-(pc(k) * OV(k, (I - K) % K)) if k < nL else Xf((I - K) % K, k - nL)) if (I - K) // K == 4 else -C((I - K) % K, k)) if k < el(I) else 0
@table(rn(2) + 1)
def ht(m: Nat) -> Real:
    return 4 * pi * rb(2, m)
def yh(i: Nat, j: Nat) -> Real:
    x = gz(i, 0) - gz(j, 0)
    y = gz(i, 1) - gz(j, 1)
    z = gz(i, 2) - gz(j, 2)
    s = gs(i) + gs(j)
    q = sq3(x, y, z)
    return sum(rc(2, m) * gd(s + ht(m), q) for m in range(rn(2) + 1)) if gt(i) == 3 and gt(j) == 3 else sum(rc(2, m) * aov(gt(i), gt(j), s + ht(m), x, y, z) for m in range(rn(2) + 1))
@table(nG, nG)
def Ya(i: Nat, j: Nat) -> Real:
    return yh(i, j) if j <= i else 0
def Yb(i: Nat, j: Nat) -> Real:
    return Ya(max(i, j), min(i, j))
@table(nG, K + nE)
def Yc(i: Nat, J: Nat) -> Real:
    e = es(J)
    return sum(ed(J, k) * Yb(i, e + k) for k in range(el(J))) if J < K + 5 * K else Yb(i, e)
@table(K + nE, K + nE)
def Yd(J: Nat, I: Nat) -> Real:
    e = es(I)
    return sum(ed(I, k) * Yc(e + k, J) for k in range(el(I))) if I < K + 5 * K else Yc(e, J)
@table(nE, K)
def Na(I: Nat, p: Nat) -> Real:
    return sum(Wi(p, q) * Yd(K + I, q) for q in range(K))
@table(nE, K)
def Nb(I: Nat, p: Nat) -> Real:
    return 2 * Yd(K + I, p) - sum(Na(I, q) * Yd(q, p) for q in range(K))
def Nx(i: Nat, b: Nat, k: Nat) -> Real:
    return Nd(zi(b - 2, k), i - 4 * K) if 2 <= b and 4 * K <= i and i < 5 * K else 0
assert psd(nE, lambda i, j: (Db(eb(i), ek(i), ek(j)) if eb(i) == eb(j) else 0) + 2 * Nx(i, eb(j), ek(j)) - Yd(K + i, K + j) + sum(Na(i, p) * Nb(j, p) for p in range(K)))  #big
assert 0 < par(6) and all(psd(en(b + 2), lambda k, l: Dx(b + 2, k, l) - (par(6) if k == l else 0)) for b in range(nX))  #Dx
def Mx(i: Nat, j: Nat) -> Real:
    return My(i, j) if i < 4 * K else -dl(i, j)
@table(4 * K + K, 4 * K + K)
def Ha(k: Nat, j: Nat) -> Real:
    return sum(D0(k, l) * Mx(l, j) for l in range(4 * K + K))
@table(4 * K + K, 4 * K + K)
def Hx(i: Nat, j: Nat) -> Real:
    return (2 * Mx(i, j) if i < 4 * K else 0) - sum(Mx(k, i) * Ha(k, j) for k in range(4 * K + K))
gT = gA + gB + gb(0) + gb(1)
@table(3, K, K)
def TL(t: Nat, p: Nat, q: Nat) -> Real:
    return sum(Th(t, r, p) * Th(t, s, q) * Zo(4, r, s) for r in range(K) for s in range(K))
@table(K, K)
def Wa(p: Nat, q: Nat) -> Real:
    return sum(wc(m) * Fo(m, p, q) for m in range(nf + 1)) + (gb(0) + gb(1)) * dl(p, q)
@table(K, K)
def TW(p: Nat, q: Nat) -> Real:
    return sum(Th(2, r, p) * Th(2, s, q) * Wa(r, s) for r in range(K) for s in range(K)) + sum(pc(j) * (OV(j, p) * OV(j, q)) for j in range(nL))
def Hg(s: Nat, a: Real, p: Nat, q: Nat) -> Real:
    return -a / 2 * Zo(4, p, q) + Wo(p, q) + gT * dl(p, q) - 1 / gB * RR(p, q) + gb(2) / 2 * TL(2, p, q) + (a - kb - gb(2)) / 2 * TL(s, p, q) - TW(p, q)
def Hh(s: Nat, a: Real, i: Nat, j: Nat) -> Real:
    return 0 if j < 4 * K else sum((a * dl(j - 4 * K, p) - gb(2) * Th(2, p, j - 4 * K) - (a - kb - gb(2)) * Th(s, p, j - 4 * K)) * dl(i, 3 * K + p) for p in range(K)) if i < 4 * K else Hg(s, a, i - 4 * K, j - 4 * K)
def Hf(s: Nat, a: Real, i: Nat, j: Nat) -> Real:
    return Hx(i, j) + Hh(s, a, i, j)
@table(nX)
def eX(b: Nat) -> Real:
    return sum(Dx(b + 2, k, l) * (cm(zi(b, k)) * cm(zi(b, l)) * (pw(zi(b, k), zi(b, l)) + sum(OL(b, k, p) * (OZ(zi(b, l), p) + OL(b, l, p)) + OL(b, l, p) * OZ(zi(b, k), p) for p in range(K)))) for k in range(en(b + 2)) for l in range(en(b + 2)))

# ---- A finite-rank lower bound for the short-range repulsion.
def bo(i0: Nat) -> Nat: ...
def bn(i0: Nat) -> Nat: ...
def bk(i0: Nat) -> Nat: ...
def bl(i0: Nat) -> Nat: ...
def ba(i0: Nat) -> Nat: ...
def bb(i0: Nat) -> Nat: ...
def bs(i0: Nat) -> Real: ...
def bx(i0: Nat, i1: Nat) -> Real: ...
def uw(i0: Nat) -> Real: ...
def Mo(i0: Nat) -> Nat: ...
def ci(i0: Nat, i1: Nat, i2: Nat) -> Nat: ...
def cc(i0: Nat, i1: Nat, i2: Nat) -> Real: ...
def Mi8(i0: Nat, i1: Nat) -> Nat: ...
@table(dim(18))
def Md(i: Nat) -> Real:
    return unzig(Mi8(0, i) + 256 * (Mi8(1, i) + 256 * (Mi8(2, i) + 256 * Mi8(3, i)))) / 16777216
def Ui8(i0: Nat, i1: Nat) -> Nat: ...
@table(dim(18))
def Ud(i: Nat) -> Real:
    return unzig(Ui8(0, i) + 256 * (Ui8(1, i) + 256 * (Ui8(2, i) + 256 * Ui8(3, i))))
nB = bo(4)
assert bo(0) == 0 and all(bo(b + 1) == bo(b) + bn(b) and all(bk(bo(b) + k) == b and bl(bo(b) + k) == k for k in range(bn(b))) for b in range(4))  #bblk
def ue(a: Nat, b: Nat, c: Nat, d: Nat) -> Real:
    s = ps(a, b) + ps(c, d)
    q = pq(a, b, c, d)
    return pw(a, b) * pw(c, d) * (sum(rv(3, k) * gd(s + rs(3, k), q) for k in range(rn(3))) + rc(3, rn(3)))
@table(tri(nh, 0), tri(nh, 0), 2, 2, 2)
def Ia(i: Nat, j: Nat, e: Nat, f: Nat, g: Nat) -> Real:
    return ue(2 * ta(i), 2 * tb(i) + e, 2 * ta(j) + f, 2 * tb(j) + g) if j <= i else 0
def pm(x: Nat, a: Real, b: Real) -> Real:
    return a + b if x == 0 else a - b
def Ib(i: Nat, j: Nat, e: Nat, y: Nat, z: Nat) -> Real:
    return pm(y, pm(z, Ia(i, j, e, 0, 0), Ia(i, j, e, 0, 1)), pm(z, Ia(i, j, e, 1, 0), Ia(i, j, e, 1, 1)))
@table(tri(nh, 0), tri(nh, 0), 2, 2, 2)
def Ic(i: Nat, j: Nat, x: Nat, y: Nat, z: Nat) -> Real:
    return 2 * pm(x, Ib(i, j, 0, y, z), Ib(i, j, 1, y, z)) if j <= i else 0
def Ie(a: Nat, b: Nat, c: Nat, d: Nat) -> Real:
    return (Ic(tri(a // 2, b // 2), tri(c // 2, d // 2), b % 2, c % 2, d % 2) if tri(c // 2, d // 2) <= tri(a // 2, b // 2) else Ic(tri(c // 2, d // 2), tri(a // 2, b // 2), d % 2, a % 2, b % 2)) if (a + b + (c + d)) % 2 == 0 else 0

@table(tri(nP, 0), m1, K)
def Taa(i: Nat, c: Nat, q: Nat) -> Real:
    e = at1((ta(i) + tb(i) + pf2(q)) % 2, c)
    return sum(co1(q, k) * Ie(ta(i), tb(i), max(e, ix1(q, k)), min(e, ix1(q, k))) for k in range(ln1(q)))
@table(tri(nP, 0), tri(K, 0))
def Ta(i: Nat, j: Nat) -> Real:
    return sum(co1(ta(j), k) * Taa(i, po1(ix1(ta(j), k)), tb(j)) if (ta(i) + tb(i) + pf2(tb(j))) % 2 == pf1(ix1(ta(j), k)) % 2 else 0 for k in range(ln1(ta(j))))

@table(tri(K, 0), m1, K)
def Tba(i: Nat, c: Nat, q: Nat) -> Real:
    e = at1((pf2(ta(i)) + pf2(tb(i)) + pf2(q)) % 2, c)
    return sum(co1(q, k) * Ta(tr2(e, ix1(q, k)), i) for k in range(ln1(q)))
@table(tri(K, 0), tri(K, 0))
def Tb(i: Nat, j: Nat) -> Real:
    return sum(co1(ta(j), k) * Tba(i, po1(ix1(ta(j), k)), tb(j)) if (pf2(ta(i)) + pf2(tb(i)) + pf2(tb(j))) % 2 == pf1(ix1(ta(j), k)) % 2 else 0 for k in range(ln1(ta(j))))

@table(tri(K, 0), m2, K)
def Tca(i: Nat, c: Nat, q: Nat) -> Real:
    e = at2((pf2(ta(i)) + pf2(tb(i)) + pf2(q)) % 2, c)
    return sum(co2(q, k) * Tb(i, tr2(e, ix2(q, k))) for k in range(ln2(q)))
@table(tri(K, 0), tri(K, 0))
def Tc(i: Nat, j: Nat) -> Real:
    return sum(co2(ta(j), k) * Tca(i, po2(ix2(ta(j), k)), tb(j)) if (pf2(ta(i)) + pf2(tb(i)) + pf2(tb(j))) % 2 == pf2(ix2(ta(j), k)) % 2 else 0 for k in range(ln2(ta(j))))

@table(tri(K, 0), m2, K)
def Tda(i: Nat, c: Nat, q: Nat) -> Real:
    e = at2((pf2(ta(i)) + pf2(tb(i)) + pf2(q)) % 2, c)
    return sum(co2(q, k) * Tc(tr2(e, ix2(q, k)), i) for k in range(ln2(q)))
@table(tri(K, 0), tri(K, 0))
def Td(i: Nat, j: Nat) -> Real:
    return sum(co2(ta(j), k) * Tda(i, po2(ix2(ta(j), k)), tb(j)) if (pf2(ta(i)) + pf2(tb(i)) + pf2(tb(j))) % 2 == pf2(ix2(ta(j), k)) % 2 else 0 for k in range(ln2(ta(j))))
def Uo(p: Nat, q: Nat, r: Nat, s: Nat) -> Real:
    return Td(tr2(p, r), tr2(q, s))
@table(tri(nP, 0), nX)
def Xa(i: Nat, b: Nat) -> Real:
    return sum(cm(zi(b, k)) * ue(ta(i), zi(b, k), tb(i), zi(b, k)) for k in range(en(b + 2)))
@table(nX, K, nP)
def Xb(b: Nat, q: Nat, i: Nat) -> Real:
    return sum(C(q, j) * Xa(tr2(i, j), b) for j in range(nP))
@table(nX, K, K)
def Xo(b: Nat, p: Nat, q: Nat) -> Real:
    return sum(C(p, i) * Xb(b, q, i) for i in range(nP))
@table(nX, K, K)
def Xp(b: Nat, p: Nat, q: Nat) -> Real:
    return sum(cm(zi(b, k)) * (OL(b, k, p) * OL(b, k, q)) for k in range(en(b + 2)))
@table(nX, K, K)
def Xu(b: Nat, p: Nat, q: Nat) -> Real:
    return Xo(b, p, q) - sum(Xp(b, r, s) * Uo(p, q, r, s) for r in range(K) for s in range(K))
@table(n0, nX)
def Xz(z: Nat, b: Nat) -> Real:
    return sum(cm(zi(b, k)) * ue(z, zi(b, k), z, zi(b, k)) for k in range(en(b + 2)))
@table(nX, nX)
def Xx(a: Nat, b: Nat) -> Real:
    return sum(cm(zi(a, k)) * Xz(zi(a, k), b) for k in range(en(a + 2))) - sum(Xp(b, p, q) * Xo(a, p, q) for p in range(K) for q in range(K)) - sum(Xp(a, p, q) * Xu(b, p, q) for p in range(K) for q in range(K))
@table(nB, nX)
def Xe(j: Nat, b: Nat) -> Real:
    return Xu(b, ba(j), bb(j)) + bs(j) * Xu(b, bb(j), ba(j))
@table(nB, nX)
def Xg(j: Nat, b: Nat) -> Real:
    return Xe(j, b) + sum(bx(j, a) * Xx(a, b) for a in range(nX)) + eX(b) / 2 * bx(j, b)
@table(nB, nB)
def Ue(i: Nat, j: Nat) -> Real:
    return (1 + bs(i) * bs(j)) * Uo(ba(i), bb(i), ba(j), bb(j)) + (bs(i) + bs(j)) * Uo(ba(i), bb(i), bb(j), ba(j)) + sum(bx(i, b) * Xe(j, b) + bx(j, b) * Xg(i, b) for b in range(nX))
@table(4, dim(16), dim(16))
def Ub(b: Nat, l: Nat, k: Nat) -> Real:
    return uw(bo(b) + k) * uw(bo(b) + l) * Ud(Mo(b) + tr2(k, l)) if k < bn(b) and l < bn(b) else 0
assert psd(nB, lambda i, j: (Ub(bk(i), bl(j), bl(i)) if bk(i) == bk(j) else 0) - Ue(i, j))  #off
@table(4, dim(16), dim(16))
def Mu(b: Nat, i: Nat, l: Nat) -> Real:
    o = Mo(b) + tri(i, 0)
    return sum(Md(o + k) * Ub(b, l, k) for k in range(i + 1)) if l <= i and i < bn(b) else 0
def Mm(b: Nat, i: Nat, j: Nat) -> Real:
    o = Mo(b) + tri(j, 0)
    return dl(i, j) - sum(Md(o + l) * Mu(b, i, l) for l in range(j + 1))
assert all(psd(bn(b), lambda i, j: 2 * Mm(b, i, j) if j < i else Mm(b, i, j) if i == j else 0) for b in range(4))  #Mm
assert all(ba(j) < K and bb(j) < K and all(dl(ba(j), p) * dl(bb(j), q) + bs(j) * (dl(bb(j), p) * dl(ba(j), q)) == sum(dl(ci(p, q, t), j) * cc(p, q, t) for t in range(2)) for p in range(K) for q in range(K)) for j in range(nB)) and all(ci(p, q, t) < nB for p in range(K) for q in range(K) for t in range(2))  #col
@table(4, dim(16), dim(16))
def Va(b: Nat, k: Nat, l: Nat) -> Real:
    return sum(Md(Mo(b) + tri(k + t, 0) + k) * Md(Mo(b) + tri(k + t, 0) + l) for t in range(bn(b) - k)) if l <= k else 0
def Vb(p: Nat, q: Nat, r: Nat, s: Nat) -> Real:
    return sum(cc(p, q, t) * cc(r, s, u) * Va(bk(ci(p, q, t)), max(bl(ci(p, q, t)), bl(ci(r, s, u))), min(bl(ci(p, q, t)), bl(ci(r, s, u)))) if bk(ci(p, q, t)) == bk(ci(r, s, u)) else 0 for t in range(2) for u in range(2))

# ---- The long-range repulsion.
@table(nf, nf)
def Wg(m: Nat, n: Nat) -> Real:
    return fc(m) * gd(gs(oW + m), gq(oW + m, oW + n)) if ft(m) == ft(n) else 0
@table(K, K, nf)
def Bm(p: Nat, q: Nat, m: Nat) -> Real:
    return sum(Wg(m, n) * Am(n, p, q) for n in range(nf))
@table(K, K, K, K)
def W0(p: Nat, q: Nat, r: Nat, s: Nat) -> Real:
    return (Vb(p, q, r, s) - sum(Am(m, r, p) * Bm(q, s, m) for m in range(nf))) / 2
c0 = 5 * sum(rc(4, t) for t in range(rn(4))) - 45 * rc(4, rn(4)) - sum(cb(m) * Wg(m, n) * cb(n) for m in range(nf) for n in range(nf)) / 2 - 10 * gT - 10 * sum(nZ(A) * rc(nT(A), rn(nT(A))) for A in range(7))

# ---- Reduction of H + lam * M to the active space, for two values of lam.
def lam(i0: Nat) -> Real: ...
def kap(i0: Nat) -> Real: ...
def Ym(i0: Nat, i1: Nat, i2: Nat, i3: Nat) -> Real: ...
def Sm(i0: Nat, i1: Nat, i2: Nat, i3: Nat) -> Real: ...
def Zd(i0: Nat, i1: Nat, i2: Nat, i3: Nat) -> Real: ...
def om(i0: Nat, i1: Nat) -> Real: ...
def cl(i0: Nat) -> Nat: ...
def hq(i0: Nat, i1: Nat, i2: Nat) -> Real: ...
def Cs(i0: Nat, i1: Nat, i2: Nat, i3: Nat) -> Real: ...
@table(2, 2, 4 * K, 4 * K)
def Cc(s: Nat, c: Nat, i: Nat, j: Nat) -> Real:
    return Cs(s, c, max(i, j), min(i, j))
def nu(s: Nat) -> Real:
    return lam(s) / 2 - kap(s)
def ka(s: Nat) -> Real:
    return 1 - 80 * eH - 2 * kap(s) - 18 * abs(nu(s))
@table(2, 3, K, K)
def Zp(s: Nat, d: Nat, p: Nat, q: Nat) -> Real:
    return -kap(s) / nu(s) * Ym(s, d, p, q) + Sm(s, d, p, q) + Sm(s, d, q, p)
def Zy(s: Nat, e: Nat, p: Nat, q: Nat) -> Real:
    return dl(p, q) if e == 0 else Zd(s, e - 1, p, q)
def Zv(s: Nat, v: Nat, d: Nat, p: Nat, q: Nat) -> Real:
    return real(0) if v == 0 else Ym(s, d, p, q) if v == 1 else Zp(s, d, p, q) if v == 2 else Zp(s, d, p, q) - Zd(s, d, p, q)
@table(2, 4, 3, K, 4 * K + K)
def row(s: Nat, v: Nat, d: Nat, p: Nat, i: Nat) -> Real:
    return dl(i, d * K + p) if i < 4 * K else Zo(d, p, i - 4 * K) + Zv(s, v, d, p, i - 4 * K)
@table(2, 4 * K + K, 4 * K + K)
def Ht(s: Nat, i: Nat, j: Nat) -> Real:
    return Hf(s, ka(s), i, j) + (9 * abs(nu(s)) + kap(s)) * sum(row(s, 0, d, p, i) * row(s, 0, d, p, j) for d in range(3) for p in range(K)) - kap(s) * sum(row(s, 1, d, p, i) * row(s, 1, d, p, j) for d in range(3) for p in range(K))
assert all(0 <= kap(s) and nu(s) != 0 and kb + gb(2) <= ka(s) and all(0 < om(s, c) for c in range(2)) for s in range(2)) and all(cl(p) < 2 for p in range(K))  #side
assert all(psd(4 * K + K, lambda i, j: Ht(s, i, j) - 9 * abs(nu(s)) * sum(row(s, 2, d, p, i) * row(s, 2, d, p, j) for d in range(3) for p in range(K)) - (hq(s, i - 4 * K, j - 4 * K) if 4 * K <= i and 4 * K <= j else 0)) for s in range(2))  #clQ
assert all(psd(4 * K + 4 * K, lambda i, j: (Ht(s, i, j) - 9 * abs(nu(s)) * sum(om(s, cl(p)) / om(s, c) * (row(s, 3, d, p, i) * row(s, 3, d, p, j)) for d in range(3) for p in range(K)) if i < 4 * K + K and j < 4 * K + K else 0) + 18 * nu(s) * (row(s, 3, (j - (4 * K + K)) // K, (j - (4 * K + K)) % K, i) if i < 4 * K + K and 4 * K + K <= j else 0) - (Cc(s, c, i - 4 * K, j - 4 * K) if 4 * K <= i and 4 * K <= j else 0)) for s in range(2) for c in range(2))  #clP
@table(2, K, K, 2, 4, 4)
def ZZ(s: Nat, q: Nat, t: Nat, c: Nat, e: Nat, f: Nat) -> Real:
    return sum(Zy(s, e, p, q) * Zy(s, f, p, t) if cl(p) == c else 0 for p in range(K))
@table(2, K, K, K, K)
def W2(s: Nat, p: Nat, q: Nat, r: Nat, t: Nat) -> Real:
    return W0(p, q, r, t) + (sum(Cc(s, c, e * K + p, f * K + r) * ZZ(s, q, t, c, e, f) for c in range(2) for e in range(4) for f in range(4)) - hq(s, p, r) * dl(q, t)) / 9 + nu(s) * sum(Zd(s, d, r, p) * Zd(s, d, q, t) - Zp(s, d, r, p) * Zp(s, d, q, t) for d in range(3)) - kap(s) * sum(Ym(s, d, r, p) * Ym(s, d, q, t) for d in range(3))
@table(2, K, K)
def W1(s: Nat, q: Nat, t: Nat) -> Real:
    return hq(s, q, t) - sum(Am(m, p, q) * Bm(p, t, m) for m in range(nf) for p in range(K)) / 2

# ---- Sums of squares in the active space. Certificate 0 is for lam(0); 1 and 2 are for lam(1), with no electron or some outside.
def zn(i0: Nat) -> Nat: ...
def zx(i0: Nat, i1: Nat) -> Nat: ...
def zo(i0: Nat, i1: Nat) -> Nat: ...
def zw(i0: Nat, i1: Nat, i2: Nat) -> Real: ...
def zq(i0: Nat) -> Real: ...
def zl(i0: Nat) -> Real: ...
def zd8(i0: Nat, i1: Nat) -> Nat: ...
@table(dim(19))
def zd(i: Nat) -> Real:
    return unzig(zd8(0, i) + 256 * (zd8(1, i) + 256 * (zd8(2, i) + 256 * zd8(3, i))))
def Zm(c: Nat, v: Nat, i: Nat, j: Nat) -> Real:
    return zw(c, v, i) * zw(c, v, j) * zd(zo(c, v) + tr2(i, j))
def Zf(c: Nat, v: Nat, i: Nat, j: Nat) -> Real:
    return Zm(c, v, zx(c, i), zx(c, j))
@table(3, K, K)
def Xc(c: Nat, q: Nat, t: Nat) -> Real:
    return (W1(min(c, 1), q, t) - sum(Zf(c, 0, p * K + q, p * K + t) + 3 * Zf(c, 1, p * K + q, p * K + t) for p in range(K)) - Zf(c, 0, K * K, q * K + t) - Zf(c, 0, q * K + t, K * K) + (18 * zq(c) + zl(c)) * dl(q, t)) / (9 - dl(c, 2))
def Dc(c: Nat, p: Nat, q: Nat, r: Nat, t: Nat) -> Real:
    return W2(min(c, 1), p, q, r, t) - Zf(c, 0, r * K + p, q * K + t) + Zf(c, 1, r * K + p, q * K + t) + 2 * Zf(c, 1, t * K + p, q * K + r) + (Xc(c, p, r) - zq(c) * dl(p, r)) * dl(q, t)
assert all(0 <= zq(c) and all(zx(c, i) < zn(c) for i in range(K * K + 1)) and all(psd(zn(c), lambda i, j: Zm(c, v, i, j)) for v in range(2)) and psd(K, lambda i, j: Xc(c, i, j)) for c in range(3)) and zl(0) == 0 and zl(2) == 0  #Z
assert all(psd(K * K, lambda i, j: Dc(c, i // K, i % K, j // K, j % K) + Dc(c, i % K, i // K, j % K, j // K)) for c in range(3))  #D
def Lo(c: Nat) -> Real:
    return c0 - (Zf(c, 0, K * K, K * K) + 90 * zq(c) + 10 * zl(c))
assert par(7) <= show(Lo(0)) and par(8) <= show(Lo(1)) and par(8) <= show(Lo(2))  #low

# ---- The trial function, a product of five strongly orthogonal geminals.
def Ac(i0: Nat, i1: Nat) -> Real: ...
def Aw(i0: Nat, i1: Nat) -> Real: ...
nO = 5 * mA
@table(nA, nO)
def ASa(i: Nat, q: Nat) -> Real:
    return sum(Ac(q, j) * pw(oA + i, oA + j) for j in range(nA))
@table(nO, nO)
def ASb(p: Nat, q: Nat) -> Real:
    return sum(Ac(p, i) * ASa(i, q) for i in range(nA))

@table(nO, 4, nO)
def Ag(p: Nat, t: Nat, a: Nat) -> Real:
    return (sum(Ag(a, 3, b) * ASb(b, p) for b in range(nO)) if a < p else 0) if t == 0 else (dl(a, p) - sum(Ag(p, 0, q) * Ag(q, 3, a) for q in range(p))) if t == 1 else sum(Ag(p, 1, b) * ASb(a, b) for b in range(nO)) if t == 2 else Ag(p, 1, a) / sqrt(sum(Ag(p, 1, b) * Ag(p, 2, b) for b in range(nO)))
assert all(0 < sum(Ag(p, 1, b) * Ag(p, 2, b) for b in range(nO)) for p in range(nO))  #Ag
@table(nO, nA)
def AC(p: Nat, i: Nat) -> Real:
    return sum(Ag(p, 3, q) * Ac(q, i) for q in range(nO))
@table(5, mA)
def Ak(A: Nat, k: Nat) -> Real:
    return Aw(A, k) / sqrt(sum(Aw(A, l) ** 2 for l in range(mA)))
@table(nA, nA, 5)
def AG(a: Nat, b: Nat, A: Nat) -> Real:
    return sum(Ak(A, k) * (AC(A * mA + k, a) * AC(A * mA + k, b)) for k in range(mA))
@table(nA, nA, 5)
def AD(a: Nat, b: Nat, A: Nat) -> Real:
    return sum(Ak(A, k) ** 2 * (AC(A * mA + k, a) * AC(A * mA + k, b)) for k in range(mA))
@table(nA, nA, 5)
def AE(a: Nat, b: Nat, A: Nat) -> Real:
    return sum(AD(a, b, B) for B in range(5)) - AD(a, b, A)
def bo0(x: Real) -> Real:
    r = sqrt(x)
    return boys(0, x) if x < 0.00001 else rpi * erf(r) / r
def cf(s: Real, q: Real) -> Real:
    return 2 / sqrt(s) * bo0(-q / s)
def Ah(a: Nat, b: Nat) -> Real:
    return -aov(4, 3, gs(a) + gs(b), gz(a, 0) - gz(b, 0), gz(a, 1) - gz(b, 1), gz(a, 2) - gz(b, 2)) / 2 - sum(nZ(A) * (pw(a, b) * cf(ps(a, b), sq3(pz(a, b, 0) - nC(A, 0) / 1000, pz(a, b, 1) - nC(A, 1) / 1000, pz(a, b, 2) - nC(A, 2) / 1000))) for A in range(7))
def Ai(a: Nat, b: Nat, c: Nat, d: Nat) -> Real:
    return pw(a, b) * pw(c, d) * cf(ps(a, b) + ps(c, d), pq(a, b, c, d))
def At(a: Nat, b: Nat, c: Nat, d: Nat) -> Real:
    return Ai(oA + a, oA + b, oA + c, oA + d) * (4 * sum(AD(a, b, A) * AE(c, d, A) for A in range(5)) + sum(AG(a, c, A) * AG(b, d, A) + AG(a, d, A) * AG(b, c, A) - AD(a, c, A) * AE(b, d, A) - AD(a, d, A) * AE(b, c, A) for A in range(5)))
def Au(i: Nat, j: Nat) -> Real:
    return real((1 if ta(i) == tb(i) else 2) * (1 if ta(j) == tb(j) else 2)) * At(ta(i), tb(i), ta(j), tb(j))
@table(tri(nA, 0))
def Av(i: Nat) -> Real:
    return Au(i, i) + 2 * sum(Au(i, j) for j in range(i))
assert nA <= nP and all(0 < sum(Aw(A, l) ** 2 for l in range(mA)) for A in range(5))  #Aw
assert show(2 * sum(sum(AD(a, b, A) for A in range(5)) * Ah(oA + a, oA + b) for a in range(nA) for b in range(nA)) + sum(Av(i) for i in range(tri(nA, 0))) / 2) <= par(9)  #up
assert 0 < lam(0) and lam(1) < 0 and par(9) + lam(0) * -3.7537 < par(7) and par(9) + lam(1) * 13.1982 < par(8)  #fin
```

The certificate's arrays, by value or by size: ta: 9045; tb: 9045; gt: 5401; no = [0, 19, 38, 57, 76, 100, 119, 138]; nb: 138; nl: 138; rn = [19, 24, 11, 11, 5]; rl: 5 × 30; rc: 5 × 30; gl: 5401; gr: 5401 × 3; ln1: 60; ix1: 60 × 67; co1: 60 × 67; pf2: 60; po2: 60; at2: 2 × 60; cd: 60 × 60; ft: 50; cb: 50; Ad: 50 × 60 × 60; Xf: 60 × 1417; Th: 3 × 60 × 60; Nd: 2682 × 60; pc: 2102; gc0: 2102; gm0 = 188; gn = [[225, 225, 225], [190, 401, 282], [161, 353, 245]]; gp: 3 × 3 × 403; gb = [0.0011107789486194198, 0.04251677225941184, 0.22448704967905572]; xs: 3 × 2102; eo = [0, 300, 2402, 3102, 3332, 3562, 3792, 4022]; en = [300, 2102, 700, 230, 230, 230, 230]; eb: 4022; ek: 4022; eg = [0, 1882, 262, 962, 1192, 1422, 1652]; D0: 300 × 300; My: 300 × 300; Do = [0, 0, 0, 245350, 271915, 298480, 325045, 351610]; Dw: 4022; Wi: 60 × 60; cm: 1882; bo = [0, 934, 1830, 2704, 3600]; bn = [934, 896, 874, 896]; bk: 3600; bl: 3600; ba: 3600; bb: 3600; bs: 3600; bx: 3600 × 5; uw: 3600; Mo = [0, 436645, 838501, 1220876, 1622732]; ci: 60 × 60 × 2; cc: 60 × 60 × 2; Ac: 70 × 128; Aw: 5 × 14; lam = [0.105, -0.027]; kap = [0.05249, 0.0003]; Ym: 2 × 3 × 60 × 60; Sm: 2 × 3 × 60 × 60; Zd: 2 × 3 × 60 × 60; om = [[100.0, 1.0], [10.0, 1.0]]; hq: 2 × 60 × 60; cl: 60; zn = [2310, 2310, 1588]; zx: 3 × 3601; zo = [[0, 2669205], [5338410, 8007615], [10676820, 11938486]]; zw: 3 × 2 × 2310; zq = [0.03330383169876247, 0.40312229868281657, 0.013154182564864395]; zl = [0.0, -2.6090848744161446, 0.0]; zd8: 4 × 13200152; Mi8: 4 × 1622732; Dd8: 4 × 351610; Ui8: 4 × 1622732; dim = [60, 67, 2070, 5401, 134, 128, 14, 1882, 50, 2102, 3984, 1417, 5, 110000, 402, 32, 934, 351610, 1622732, 13200152]; par: 10; Cs: 2 × 2 × 240 × 240.

The calls to `show` printed:

```text
[-27.63929613458695335084375 +/- 1.09e-20]
[-27.59391035899037805402532 +/- 1.15e-20]
[-27.60051125253612626305850 +/- 1.14e-20]
[-27.24748157785511271735483 +/- 4.01e-9]
```

## Proof

Comments that start with `-->` or `/->` are Lean's own output: what is new in the first goal and its hypotheses before the next tactic, apart from very long entries. In them, … is a subterm that hasn't changed since that goal or hypothesis was last shown.

```lean
/-!
# Bounds on the momentum correlation of (H₂)₂·BeH₂

For one positive and one negative `λ` we prove `L(λ) ≤ ⟨H + λ M⟩` in every state, and from a trial function
that the ground energy is at most `U`. Together these confine `⟨M⟩` in states of nearly least energy.

The lower bounds are sums of squares. The repulsion is split into a long-range positive definite part and a
short-range part, which is bounded below by an operator of finite rank. Electrons outside a finite active space are
controlled by a one-electron inequality, from weighted Poincaré inequalities and a Birman-Schwinger argument.
What remains acts in the active space, where the D and G conditions on density matrices bound it.
-/
noncomputable section
namespace Sol
open Finset Function
local notation "⟪" x ", " y "⟫" => inner ℝ x y

/-! ### Finite-dimensional algebra -/
section alg
open LinearMap (BilinForm)
variable {E F : Type*} [AddCommGroup E] [Module ℝ E] [AddCommGroup F] [Module ℝ F]

def Qf (n : ℕ) (m : ℕ → ℕ → ℝ) (x : ℕ → ℝ) : ℝ := ∑ i ∈ range n, ∑ j ∈ range n, x i * m i j * x j
def PSD (n : ℕ) (m : ℕ → ℕ → ℝ) : Prop := ∀ x, 0 ≤ Qf n m x
def tr (n : ℕ) (m g : ℕ → ℕ → ℝ) : ℝ := ∑ i ∈ range n, ∑ j ∈ range n, m i j * g i j
def lc (n : ℕ) (c : ℕ → ℝ) (f : ℕ → E) : E := ∑ i ∈ range n, c i • f i

lemma sc {M : Type*} [AddCommMonoid M] {n : ℕ} {f g : ℕ → M} (h : ∀ i < n, f i = g i) :
    ∑ i ∈ range n, f i = ∑ i ∈ range n, g i := sum_congr rfl fun i hi => h i (mem_range.1 hi)
lemma sc2 {M : Type*} [AddCommMonoid M] {n m : ℕ} {f g : ℕ → ℕ → M} (h : ∀ i < n, ∀ j < m, f i j = g i j) :
    ∑ i ∈ range n, ∑ j ∈ range m, f i j = ∑ i ∈ range n, ∑ j ∈ range m, g i j := sc fun i hi => sc (h i hi)
lemma sle {n : ℕ} {f g : ℕ → ℝ} (h : ∀ i < n, f i ≤ g i) :
    ∑ i ∈ range n, f i ≤ ∑ i ∈ range n, g i := sum_le_sum fun i hi => h i (mem_range.1 hi)
lemma snn {n : ℕ} {g : ℕ → ℝ} (h : ∀ i < n, 0 ≤ g i) :
    0 ≤ ∑ i ∈ range n, g i := sum_nonneg fun i hi => h i (mem_range.1 hi)

lemma smul_range {M : Type*} [AddCommMonoid M] (n m : ℕ) (f : ℕ → M) :
    ∑ i ∈ range (n * m), f i = ∑ i ∈ range n, ∑ j ∈ range m, f (i * m + j) := by
  induction n with
  | zero => simp
  | succ n ih => rw [Nat.succ_mul, sum_range_add, ih, sum_range_succ]
lemma dv {i j m : ℕ} (h : j < m) : (i * m + j) / m = i := by
  rw [add_comm, Nat.add_mul_div_right _ _ (by omega), Nat.div_eq_of_lt h, zero_add]
lemma md {i j m : ℕ} (h : j < m) : (i * m + j) % m = j := by simp [Nat.mod_eq_of_lt h]
lemma ixlt {i j n m : ℕ} (hi : i < n) (h : j < m) : i * m + j < n * m := by nlinarith
lemma sdm {M : Type*} [AddCommMonoid M] (n m : ℕ) (f : ℕ → ℕ → M) :
    ∑ i ∈ range (n * m), f (i / m) (i % m) = ∑ i ∈ range n, ∑ j ∈ range m, f i j := by
  rw [smul_range]; exact sc2 fun i _ j h => by rw [dv h, md h]

lemma map_lc (L : E →ₗ[ℝ] F) (n c) (f : ℕ → E) : L (lc n c f) = lc n c fun i => L (f i) := by
  simp [lc]
lemma lcl (B : BilinForm ℝ E) (n c f y) : B (lc n c f) y = ∑ i ∈ range n, c i * B (f i) y := by
  simp [lc]
lemma lcr (B : BilinForm ℝ E) (n c f y) : B y (lc n c f) = ∑ i ∈ range n, c i * B y (f i) := by
  simp [lc]
lemma lclc (B : BilinForm ℝ E) (n c f) : B (lc n c f) (lc n c f) = Qf n (fun i j => B (f i) (f j)) c := by
  rw [lcl]; simp only [lcr, mul_sum, Qf]; /-> ⊢ ∑ x ∈ range n, ∑ i ∈ range n, c x * (c i * (B (f x)) (f i)) = ∑ x ∈ range n, ∑ x_1 ∈ range n, c x * (B (f x)) (f x_1) * c x_1 -/ exact sc2 fun _ _ _ _ => by ring
lemma Qf_congr {n a b} (x) (h : ∀ i < n, ∀ j < n, a i j = b i j) : Qf n a x = Qf n b x :=
  sc2 fun i hi j hj => by rw [h i hi j hj]
lemma Qf_sub (n a b x) : Qf n (fun i j => a i j - b i j) x = Qf n a x - Qf n b x := by
  simp [Qf, mul_sub, sub_mul]
lemma Qf_add (n a b x) : Qf n (fun i j => a i j + b i j) x = Qf n a x + Qf n b x := by
  simp [Qf, mul_add, add_mul, sum_add_distrib]
lemma Qf_diag (n) (d : ℕ → ℝ) (x) : Qf n (fun i j => if i = j then d i else 0) x = ∑ i ∈ range n, d i * x i ^ 2 :=
  sc fun i hi => by simp [hi]; ring
lemma Qf_tr (n a x) : Qf n a x = tr n a fun i j => x i * x j := sc2 fun _ _ _ _ => by ring
lemma PSD.congr {n a b} (H : PSD n a) (h : ∀ i < n, ∀ j < n, a i j = b i j) : PSD n b :=
  fun x => Qf_congr x h ▸ H x

lemma tri_sum (n : ℕ) (f : ℕ → ℕ → ℝ) (h : ∀ i j, f i j = f j i) :
    ∑ i ∈ range n, ∑ j ∈ range n, f i j = ∑ i ∈ range n, (f i i + 2 * ∑ j ∈ range i, f i j) := …  -- left out, as it's much like another proof

/-- A matrix given by its lower triangle. -/
lemma PSD.lower {n} {a b : ℕ → ℕ → ℝ} (H : PSD n fun i j => if j < i then 2 * a i j else if i = j then a i j else 0)
    (h : ∀ i < n, ∀ j < n, j ≤ i → a i j = b i j ∧ a i j = b j i) : PSD n b := by
  intro x
  --> x : ℕ → ℝ  ⊢ 0 ≤ Qf n b x
  have key : ∀ m : ℕ → ℕ → ℝ, 2 * Qf n m x = Qf n (fun i j => m i j + m j i) x := fun m => by
    --> m : ℕ → ℕ → ℝ  ⊢ 2 * Qf n m x = Qf n (fun i j => m i j + m j i) x
    rw [Qf_add, two_mul]; congr 1; rw [Qf, sum_comm]; /-> ⊢ ∑ y ∈ range n, ∑ x_1 ∈ range n, x x_1 * m x_1 y * x y = Qf n (fun i j => m j i) x -/ exact sc2 fun _ _ _ _ => by ring
  have h2 := mul_nonneg zero_le_two (H x)
  --> h2 : 0 ≤ 2 * Qf n (fun i j => if j < i then 2 * a i j else if i = j then a i j else 0) x
  rw [key, Qf_congr (b := fun i j => b i j + b j i), ← key] at h2
  --> h2 : 0 ≤ 2 * Qf n b x
  · linarith
  --> h2 : 0 ≤ Qf n (fun i j => (if j < i then 2 * a i j else if i = j then a i j else 0) + if i < j then 2 * a j i else if j = i then a j i else 0) x
  --> ⊢ ∀ i < n, ∀ j < n, ((if j < i then 2 * a i j else if i = j then a i j else 0) + if i < j then 2 * a j i else if j = i then a j i else 0) = b i j + b j i
  intro i hi j hj
  --> i : ℕ;  hi : i < n;  j : ℕ;  hj : j < n
  rcases lt_trichotomy i j with l | rfl | l
  --> l : i < j
  · simp [l, l.ne, l.not_gt]; /-> ⊢ 2 * a j i = b i j + b j i -/ linarith [h j hj i hi l.le]
  --> hj : i < n
  --> ⊢ ((if i < i then 2 * a i i else if i = i then a i i else 0) + if i < i then 2 * a i i else if i = i then a i i else 0) = b i i + b i i
  · simp; /-> ⊢ a i i + a i i = b i i + b i i -/ linarith [h i hj i hi le_rfl]
  --> l : j < i
  · simp [l, l.ne, l.not_gt]; /-> ⊢ 2 * a i j = b i j + b j i -/ linarith [h i hi j hj l.le]

lemma tr_add (n a b g) : tr n (fun i j => a i j + b i j) g = tr n a g + tr n b g := by
  simp [tr, add_mul, sum_add_distrib]
lemma tr_sub (n a b g) : tr n (fun i j => a i j - b i j) g = tr n a g - tr n b g := by
  simp [tr, sub_mul]
lemma tr_mul (n) (c : ℝ) (a g) : tr n (fun i j => c * a i j) g = c * tr n a g := by
  simp [tr, mul_sum, mul_assoc]
lemma tr_sum {ι} (s : Finset ι) (n) (a : ι → ℕ → ℕ → ℝ) (g) :
    tr n (fun i j => ∑ k ∈ s, a k i j) g = ∑ k ∈ s, tr n (a k) g := by
  simp only [tr, sum_mul]; rw [sum_comm (s := s)]; exact sc fun _ _ => sum_comm
lemma tr_comm (n a g) : tr n a g = tr n g a := sc2 fun _ _ _ _ => mul_comm _ _
lemma tr_addr (n a b g) : tr n g (fun i j => a i j + b i j) = tr n g a + tr n g b := by
  simp only [tr_comm n g, tr_add]
lemma tr_subr (n a b g) : tr n g (fun i j => a i j - b i j) = tr n g a - tr n g b := by
  simp only [tr_comm n g, tr_sub]
lemma tr_mulr (n) (c : ℝ) (a g) : tr n g (fun i j => c * a i j) = c * tr n g a := by
  simp only [tr_comm n g, tr_mul]
lemma tr_sumr {ι} (s : Finset ι) (n) (a : ι → ℕ → ℕ → ℝ) (g) :
    tr n g (fun i j => ∑ k ∈ s, a k i j) = ∑ k ∈ s, tr n g (a k) := by
  simp only [tr_comm n g, tr_sum]
lemma tr_diag (n) (d : ℕ → ℝ) (g) : tr n (fun i j => if i = j then d i else 0) g = ∑ i ∈ range n, d i * g i i :=
  sc fun i hi => by simp [hi]
lemma tr_congr {n a b} (g) (h : ∀ i < n, ∀ j < n, a i j = b i j) : tr n a g = tr n b g :=
  sc2 fun i hi j hj => by rw [h i hi j hj]
lemma tr_congr' {n a b} (g) (h : ∀ i < n, ∀ j < n, a i j = b i j) : tr n g a = tr n g b :=
  sc2 fun i hi j hj => by rw [h i hi j hj]
lemma sum_lt {n m : ℕ} (h : m ≤ n) (f : ℕ → ℝ) : ∑ i ∈ range n, (if i < m then f i else 0) = ∑ i ∈ range m, f i := by
  rw [← sum_filter]; congr 1; ext; simp; omega
lemma tr_pad {n m} (h : m ≤ n) (a g : ℕ → ℕ → ℝ) : tr n (fun i j => if i < m ∧ j < m then a i j else 0) g = tr m a g := by
  simp [tr, ite_and, sum_lt h]
lemma tr_shift (n m) (a g : ℕ → ℕ → ℝ) : tr (n + m) (fun i j => if n ≤ i ∧ n ≤ j then a (i - n) (j - n) else 0) g
    = tr m a fun i j => g (n + i) (n + j) := by
  unfold tr
  --> ⊢ ∑ i ∈ range (n + m), ∑ j ∈ range (n + m), … i j * g i j = ∑ i ∈ range m, ∑ j ∈ range m, a i j * (fun i j => g (n + i) (n + j)) i j
  rw [sum_range_add, sum_eq_zero, zero_add]
  --> ⊢ ∑ x ∈ range m, ∑ j ∈ range (n + m), … (n + x) j * g (n + x) j = …
  · refine sc fun i _ => ?_
    --> i : ℕ;  x✝ : i < m  ⊢ ∑ j ∈ range (n + m), … (n + i) j * g (n + i) j = …
    rw [sum_range_add, sum_eq_zero, zero_add]
    --> ⊢ ∑ x ∈ range m, … (n + i) (n + x) * g (n + i) (n + x) = …
    · simp
    --> ⊢ ∀ x ∈ range n, (fun i j => if n ≤ i ∧ n ≤ j then a (i - n) (j - n) else 0) (n + i) x * g (n + i) x = 0
    · intro j hj; /-> j : ℕ;  hj : j ∈ range n  ⊢ (fun i j => if n ≤ i ∧ n ≤ j then a (i - n) (j - n) else 0) (n + i) j * g (n + i) j = 0 -/ simp [(mem_range.1 hj).not_ge]
  --> ⊢ ∀ x ∈ range n, ∑ j ∈ range (n + m), … x j * g x j = 0
  · intro j hj; /-> j : ℕ;  hj : j ∈ range n  ⊢ ∑ j_1 ∈ range (n + m), (fun i j => if n ≤ i ∧ n ≤ j then a (i - n) (j - n) else 0) j j_1 * g j j_1 = 0 -/ simp [(mem_range.1 hj).not_ge]
lemma tr_lc (B : BilinForm ℝ E) (n) (a b : ℕ → ℝ) (f : ℕ → E) :
    tr n (fun i j => a i * b j) (fun i j => B (f i) (f j)) = B (lc n a f) (lc n b f) := by
  rw [lcl]; /-> ⊢ (tr n (fun i j => a i * b j) fun i j => (B (f i)) (f j)) = ∑ i ∈ range n, a i * (B (f i)) (lc n b f) -/ simp only [lcr, mul_sum, tr, mul_assoc]

lemma spectral (n : ℕ) (m : ℕ → ℕ → ℝ) : ∃ (d : Fin n → ℝ) (v : Fin n → ℕ → ℝ),
    (∀ i < n, ∀ j < n, (m i j + m j i) / 2 = ∑ k, d k * (v k i * v k j)) ∧
    (∀ i < n, ∀ j < n, ∑ k, v k i * v k j = if i = j then 1 else 0) ∧
    ∀ k l, ∑ i ∈ range n, v k i * v l i = if k = l then 1 else 0 := by
  let A : Matrix (Fin n) (Fin n) ℝ := Matrix.of fun i j => (m i j + m j i) / 2
  have hA : A.IsHermitian := by ext i j; /-> i j : Fin n  ⊢ A.conjTranspose i j = A i j -/ simp [A, add_comm]
  have h0 := hA.spectral_theorem
  --> h0 : A = ((Unitary.conjStarAlgAut ℝ (Matrix (Fin n) (Fin n) ℝ)) hA.eigenvectorUnitary) (Matrix.diagonal (RCLike.ofReal ∘ hA.eigenvalues))
  generalize hA.eigenvectorUnitary = U at h0
  --> U : ↥(Matrix.unitaryGroup (Fin n) ℝ)
  --> h0 : A = ((Unitary.conjStarAlgAut ℝ (Matrix (Fin n) (Fin n) ℝ)) U) (Matrix.diagonal (RCLike.ofReal ∘ hA.eigenvalues))
  generalize hA.eigenvalues = d at h0
  --> d : Fin n → ℝ
  --> h0 : A = ((Unitary.conjStarAlgAut ℝ (Matrix (Fin n) (Fin n) ℝ)) U) (Matrix.diagonal (RCLike.ofReal ∘ d))
  refine ⟨d, fun k i => if h : i < n then U.1 ⟨i, h⟩ k else 0, fun i hi j hj => ?_, fun i hi j hj => ?_, fun k l => ?_⟩
  --> i : ℕ;  hi : i < n;  j : ℕ;  hj : j < n
  --> ⊢ (m i j + m j i) / 2 = ∑ k, d k * ((fun k i => if h : i < n then ↑U ⟨i, h⟩ k else 0) k i * (fun k i => if h : i < n then ↑U ⟨i, h⟩ k else 0) k j)
  · have := congrFun (congrFun h0 ⟨i, hi⟩) ⟨j, hj⟩
    --> this : A ⟨i, hi⟩ ⟨j, hj⟩ = ((Unitary.conjStarAlgAut ℝ (Matrix (Fin n) (Fin n) ℝ)) U) (Matrix.diagonal (RCLike.ofReal ∘ d)) ⟨i, hi⟩ ⟨j, hj⟩
    rw [Unitary.conjStarAlgAut_apply, Matrix.mul_apply] at this
    --> this : A ⟨i, hi⟩ ⟨j, hj⟩ = ∑ j_1, (↑U * Matrix.diagonal (RCLike.ofReal ∘ d)) ⟨i, hi⟩ j_1 * star (↑U) j_1 ⟨j, hj⟩
    simp [A] at this
    --> this : (m i j + m j i) / 2 = ∑ x, ↑U ⟨i, hi⟩ x * d x * ↑U ⟨j, hj⟩ x
    simp only [this, hi, hj, dite_true]; /-> ⊢ ∑ x, ↑U ⟨i, hi⟩ x * d x * ↑U ⟨j, hj⟩ x = ∑ x, d x * (↑U ⟨i, ⋯⟩ x * ↑U ⟨j, ⋯⟩ x) -/ exact sum_congr rfl fun _ _ => by ring
  --> i : ℕ;  hi : i < n;  j : ℕ;  hj : j < n
  --> ⊢ ∑ k, (fun k i => if h : i < n then ↑U ⟨i, h⟩ k else 0) k i * (fun k i => if h : i < n then ↑U ⟨i, h⟩ k else 0) k j = if i = j then 1 else 0
  · have := congrFun (congrFun U.2.2 ⟨i, hi⟩) ⟨j, hj⟩
    --> this : (↑U * star ↑U) ⟨i, hi⟩ ⟨j, hj⟩ = 1 ⟨i, hi⟩ ⟨j, hj⟩
    rw [Matrix.mul_apply] at this
    --> this : ∑ j_1, ↑U ⟨i, hi⟩ j_1 * star (↑U) j_1 ⟨j, hj⟩ = 1 ⟨i, hi⟩ ⟨j, hj⟩
    simpa [hi, hj, Matrix.one_apply] using this
  --> k l : Fin n
  --> ⊢ ∑ i ∈ range n, (fun k i => if h : i < n then ↑U ⟨i, h⟩ k else 0) k i * (fun k i => if h : i < n then ↑U ⟨i, h⟩ k else 0) l i = if k = l then 1 else 0
  · have := congrFun (congrFun U.2.1 k) l
    --> this : (star ↑U * ↑U) k l = 1 k l
    rw [Matrix.mul_apply] at this
    --> this : ∑ j, star (↑U) k j * ↑U j l = 1 k l
    simpa [sum_range, Matrix.one_apply] using this

lemma tr_symm {n} (m) {g : ℕ → ℕ → ℝ} (hs : ∀ i j, g i j = g j i) : tr n m g = tr n (fun i j => (m i j + m j i) / 2) g := by
  simp only [div_eq_inv_mul, tr_mul, tr_add]
  --> ⊢ tr n m g = 2⁻¹ * (tr n m g + tr n (fun i j => m j i) g)
  have : tr n (fun i j => m j i) g = tr n m g := by rw [tr, sum_comm]; /-> ⊢ ∑ y ∈ range n, ∑ x ∈ range n, m y x * g x y = tr n m g -/ exact sc2 fun i _ j _ => by rw [hs]
  rw [this]; /-> ⊢ tr n m g = 2⁻¹ * (tr n m g + tr n m g) -/ ring

lemma spectral' (n : ℕ) (m : ℕ → ℕ → ℝ) : ∃ (v : Fin n → ℕ → ℝ),
    (∀ g : ℕ → ℕ → ℝ, (∀ i j, g i j = g j i) → tr n m g = ∑ k, Qf n m (v k) * Qf n g (v k)) ∧
    (∀ i < n, ∀ j < n, ∑ k, v k i * v k j = if i = j then 1 else 0) ∧
    ∀ k l, ∑ i ∈ range n, v k i * v l i = if k = l then 1 else 0 := by
  obtain ⟨d, v, h1, h2, h3⟩ := spectral n m
  --> d : Fin n → ℝ;  v : Fin n → ℕ → ℝ
  --> h1 : ∀ i < n, ∀ j < n, (m i j + m j i) / 2 = ∑ k, d k * (v k i * v k j)
  --> h2 : ∀ i < n, ∀ j < n, ∑ k, v k i * v k j = if i = j then 1 else 0
  --> h3 : ∀ (k l : Fin n), ∑ i ∈ range n, v k i * v l i = if k = l then 1 else 0
  have key : ∀ g : ℕ → ℕ → ℝ, (∀ i j, g i j = g j i) → tr n m g = ∑ k, d k * Qf n g (v k) := fun g hs => by
    --> g : ℕ → ℕ → ℝ;  hs : ∀ (i j : ℕ), g i j = g j i  ⊢ tr n m g = ∑ k, d k * Qf n g (v k)
    rw [tr_symm m hs, tr_congr g h1]; /-> ⊢ tr n (fun i j => ∑ k, d k * (v k i * v k j)) g = ∑ k, d k * Qf n g (v k) -/ simp only [tr_sum, tr_mul, Qf_tr, tr_comm n g]
  have : ∀ l, Qf n m (v l) = d l := fun l => by
    --> l : Fin n  ⊢ Qf n m (v l) = d l
    rw [Qf_tr, key _ fun _ _ => mul_comm _ _]
    --> ⊢ ∑ k, d k * Qf n (fun x x_1 => v l x * v l x_1) (v k) = d l
    have : ∀ k, Qf n (fun i j => v l i * v l j) (v k) = (∑ i ∈ range n, v k i * v l i) * ∑ i ∈ range n, v k i * v l i :=
      fun k => by rw [sum_mul_sum]; /-> k : Fin n  ⊢ Qf n (fun i j => v l i * v l j) (v k) = ∑ i ∈ range n, ∑ j ∈ range n, v k i * v l i * (v k j * v l j) -/ exact sc2 fun _ _ _ _ => by ring
    simp [this, h3]
  exact ⟨v, by simpa only [this] using key, h2, h3⟩

lemma PSD.tr {n m g} (hm : PSD n m) (hg : PSD n g) (hs : ∀ i j, g i j = g j i) : 0 ≤ tr n m g := by
  obtain ⟨v, h, -⟩ := spectral' n m
  --> v : Fin n → ℕ → ℝ
  --> h : ∀ (g : ℕ → ℕ → ℝ), (∀ (i j : ℕ), g i j = g j i) → Sol.tr n m g = ∑ k, Qf n m (v k) * Qf n g (v k)
  rw [h g hs]; /-> ⊢ 0 ≤ ∑ k, Qf n m (v k) * Qf n g (v k) -/ exact sum_nonneg fun k _ => mul_nonneg (hm _) (hg _)

/-- A positive symmetric form. -/
structure PF (B : BilinForm ℝ E) : Prop where
  s : ∀ x y, B x y = B y x
  p : ∀ x, 0 ≤ B x x

lemma PSD.form {n m} (hm : PSD n m) {B : BilinForm ℝ E} (hB : PF B) (f : ℕ → E) :
    0 ≤ Sol.tr n m fun i j => B (f i) (f j) :=
  hm.tr (fun x => lclc B n x f ▸ hB.p _) fun _ _ => hB.s _ _

lemma PSD.comp {n m} (hm : PSD n m) (k : ℕ) (f : ℕ → ℕ) (hf : ∀ i < k, f i < n) : PSD k fun i j => m (f i) (f j) := by
  intro x
  --> x : ℕ → ℝ  ⊢ 0 ≤ Qf k (fun i j => m (f i) (f j)) x
  have key : ∀ g : ℕ → ℝ, ∑ a ∈ range n, (∑ i ∈ range k, if f i = a then x i else 0) * g a = ∑ i ∈ range k, x i * g (f i) := fun g => by
    --> g : ℕ → ℝ
    --> ⊢ ∑ a ∈ range n, (∑ i ∈ range k, if f i = a then x i else 0) * g a = ∑ i ∈ range k, x i * g (f i)
    simp only [sum_mul]; rw [sum_comm]; /-> ⊢ ∑ y ∈ range k, ∑ x_1 ∈ range n, (if f y = x_1 then x y else 0) * g x_1 = ∑ i ∈ range k, x i * g (f i) -/ exact sc fun i hi => by simp [hf i hi]
  have e : ∀ n m x, Qf n m x = ∑ i ∈ range n, x i * ∑ j ∈ range n, x j * m i j := fun n m x => by
    --> hm : PSD n✝ m✝;  hf : ∀ i < k, f i < n✝
    --> key : ∀ (g : ℕ → ℝ), ∑ a ∈ range n✝, (∑ i ∈ range k, if f i = a then x✝ i else 0) * g a = ∑ i ∈ range k, x✝ i * g (f i)
    --> ⊢ Qf n m x = ∑ i ∈ range n, x i * ∑ j ∈ range n, x j * m i j
    simp only [mul_sum]; /-> ⊢ Qf n m x = ∑ x_1 ∈ range n, ∑ i ∈ range n, x x_1 * (x i * m x_1 i) -/ exact sc2 fun _ _ _ _ => by ring
  have := hm fun a => ∑ i ∈ range k, if f i = a then x i else 0
  --> this : 0 ≤ Qf n m fun a => ∑ i ∈ range k, if f i = a then x i else 0
  simpa only [e, key] using this

/-- A partition of an initial segment into consecutive blocks. -/
def Blocks (nb : ℕ) (off len blk loc : ℕ → ℕ) : Prop :=
  off 0 = 0 ∧ ∀ b < nb, off (b + 1) = off b + len b ∧ ∀ k < len b, blk (off b + k) = b ∧ loc (off b + k) = k

lemma Blocks.sum {M : Type*} [AddCommMonoid M] {nb off len blk loc} (h : Blocks nb off len blk loc) (f : ℕ → ℕ → ℕ → M) :
    ∑ i ∈ range (off nb), f i (blk i) (loc i) = ∑ b ∈ range nb, ∑ k ∈ range (len b), f (off b + k) b k := by
  induction nb with
  --> h : Blocks 0 off len blk loc
  --> ⊢ ∑ i ∈ range (off 0), f i (blk i) (loc i) = ∑ b ∈ range 0, ∑ k ∈ range (len b), f (off b + k) b k
  | zero => simp [h.1]
  | succ n ih =>
    --> n : ℕ
    --> ih : Blocks n off len blk loc → ∑ i ∈ range (off n), f i (blk i) (loc i) = ∑ b ∈ range n, ∑ k ∈ range (len b), f (off b + k) b k
    --> h : Blocks (n + 1) off len blk loc
    --> ⊢ ∑ i ∈ range (off (n + 1)), f i (blk i) (loc i) = ∑ b ∈ range (n + 1), ∑ k ∈ range (len b), f (off b + k) b k
    have := h.2 n (by omega)
    --> this : off (n + 1) = off n + len n ∧ ∀ k < len n, blk (off n + k) = n ∧ loc (off n + k) = k
    rw [this.1, sum_range_add, sum_range_succ, ih ⟨h.1, fun b hb => h.2 b (by omega)⟩]
    --> ⊢ ∑ b ∈ range n, … + ∑ x ∈ range (len n), f (off n + x) (blk (off n + x)) (loc (off n + x)) = ∑ x ∈ range n, ∑ k ∈ range (len x), f (off x + k) x k + ∑ k ∈ range (len n), f (off n + k) n k
    congr 1; /-> ⊢ ∑ x ∈ range (len n), f (off n + x) (blk (off n + x)) (loc (off n + x)) = ∑ k ∈ range (len n), f (off n + k) n k -/ exact sc fun k hk => by rw [(this.2 k hk).1, (this.2 k hk).2]

lemma Blocks.tr {nb off len blk loc} (h : Blocks nb off len blk loc) (D : ℕ → ℕ → ℕ → ℝ) (g : ℕ → ℕ → ℝ) :
    tr (off nb) (fun i j => if blk i = blk j then D (blk i) (loc i) (loc j) else 0) g =
      ∑ b ∈ range nb, tr (len b) (D b) fun k l => g (off b + k) (off b + l) := by
  unfold Sol.tr
  --> ⊢ ∑ i ∈ range (off nb), ∑ j ∈ range (off nb), … i j * g i j = ∑ b ∈ range nb, ∑ i ∈ range (len b), ∑ j ∈ range (len b), D b i j * (fun k l => g (off b + k) (off b + l)) i j
  rw [h.sum fun i b k => ∑ j ∈ range (off nb), (if b = blk j then D b k (loc j) else 0) * g i j]
  --> ⊢ ∑ b ∈ range nb, ∑ k ∈ range (len b), ∑ j ∈ range (off nb), (if b = blk j then D b k (loc j) else 0) * g (off b + k) j = …
  refine sc fun b hb => sc fun k hk => ?_
  --> b : ℕ;  hb : b < nb;  k : ℕ;  hk : k < len b  ⊢ … = ∑ j ∈ range (len b), D b k j * … k j
  rw [h.sum fun j c l => (if b = c then D b k l else 0) * g (off b + k) j]
  --> ⊢ ∑ b_1 ∈ range nb, ∑ k_1 ∈ range (len b_1), (if b = b_1 then D b k k_1 else 0) * g (off b + k) (off b_1 + k_1) = …
  simp [hb]

lemma Blocks.le {nb off len blk loc} (h : Blocks nb off len blk loc) (D : ℕ → ℕ → ℕ → ℝ) (B : BilinForm ℝ E) (e : ℕ → E)
    (H : PSD (off nb) fun i j => (if blk i = blk j then D (blk i) (loc i) (loc j) else 0) - B (e i) (e j)) (y : ℕ → ℕ → ℝ) :
    B (∑ b ∈ range nb, lc (len b) (y b) fun k => e (off b + k)) (∑ b ∈ range nb, lc (len b) (y b) fun k => e (off b + k))
      ≤ ∑ b ∈ range nb, Qf (len b) (D b) (y b) := by
  have := H fun i => y (blk i) (loc i)
  --> this : 0 ≤ Qf (off nb) (fun i j => (if blk i = blk j then D (blk i) (loc i) (loc j) else 0) - (B (e i)) (e j)) fun i => y (blk i) (loc i)
  rw [Qf_sub, ← lclc, Qf_tr, h.tr, lc, h.sum fun i b k => y b k • e i, sub_nonneg] at this
  --> this : (B (∑ b ∈ range nb, ∑ k ∈ range (len b), y b k • e (off b + k))) (∑ b ∈ range nb, ∑ k ∈ range (len b), y b k • e (off b + k)) ≤ ∑ b ∈ range nb, Sol.tr (len b) (D b) fun k l => y (blk (off b + k)) (loc (off b + k)) * y (blk (off b + l)) (loc (off b + l))
  refine this.trans (le_of_eq (sc fun b hb => ?_))
  --> b : ℕ;  hb : b < nb
  --> ⊢ (Sol.tr (len b) (D b) fun k l => y (blk (off b + k)) (loc (off b + k)) * y (blk (off b + l)) (loc (off b + l))) = Qf (len b) (D b) (y b)
  rw [Qf_tr]; refine tr_congr' _ fun k hk l hl => ?_
  --> k : ℕ;  hk : k < len b;  l : ℕ;  hl : l < len b
  --> ⊢ y (blk (off b + k)) (loc (off b + k)) * y (blk (off b + l)) (loc (off b + l)) = y b k * y b l
  simp only [(h.2 b hb).2 k hk, (h.2 b hb).2 l hl]

/-- Gram-Schmidt. -/
lemma gram_schmidt (B : BilinForm ℝ E) (hs : ∀ x y, B x y = B y x) (n : ℕ) (f : ℕ → E) (T : ℕ → ℕ → ℕ → ℝ) (S : ℕ → ℕ → ℝ)
    (hS : ∀ a < n, ∀ b < n, S a b = B (f a) (f b))
    (h0 : ∀ p q, q < p → T p 0 q = ∑ a ∈ range n, T q 3 a * S a p)
    (h1 : ∀ p a, T p 1 a = (if a = p then 1 else 0) - ∑ q ∈ range p, T p 0 q * T q 3 a)
    (h2 : ∀ p a, T p 2 a = ∑ b ∈ range n, T p 1 b * S a b)
    (h3 : ∀ p a, T p 3 a = T p 1 a / √(∑ b ∈ range n, T p 1 b * T p 2 b))
    (hp : ∀ p < n, 0 < ∑ b ∈ range n, T p 1 b * T p 2 b) :
    ∀ p < n, ∀ q < n, B (lc n (T p 3) f) (lc n (T q 3) f) = if p = q then 1 else 0 := by
  have key : ∀ m ≤ n, ∀ p < m, ∀ q < m, B (lc n (T p 3) f) (lc n (T q 3) f) = if p = q then 1 else 0 := by
    intro m
    --> m : ℕ  ⊢ m ≤ n → ∀ p < m, ∀ q < m, (B (lc n (T p 3) f)) (lc n (T q 3) f) = if p = q then 1 else 0
    induction m with
    --> ⊢ 0 ≤ n → ∀ p < 0, ∀ q < 0, (B (lc n (T p 3) f)) (lc n (T q 3) f) = if p = q then 1 else 0
    | zero => simp
    | succ m ih =>
      --> ih : m ≤ n → ∀ p < m, ∀ q < m, (B (lc n (T p 3) f)) (lc n (T q 3) f) = if p = q then 1 else 0
      --> ⊢ m + 1 ≤ n → ∀ p < m + 1, ∀ q < m + 1, (B (lc n (T p 3) f)) (lc n (T q 3) f) = if p = q then 1 else 0
      intro hm
      --> hm : m + 1 ≤ n
      have ih := ih (by omega)
      --> ih : ∀ p < m, ∀ q < m, (B (lc n (T p 3) f)) (lc n (T q 3) f) = if p = q then 1 else 0
      have e1 : lc n (T m 1) f = f m - lc m (T m 0) fun q => lc n (T q 3) f := by
        simp only [lc, h1 m, sub_smul, sum_sub_distrib, sum_smul, smul_sum, mul_smul]
        --> ⊢ ∑ x ∈ range n, (if x = m then 1 else 0) • f x - ∑ x ∈ range n, ∑ x_1 ∈ range m, T m 0 x_1 • T x_1 3 x • f x = f m - ∑ i ∈ range m, ∑ x ∈ range n, T m 0 i • T i 3 x • f x
        rw [sum_comm]; /-> ⊢ … - ∑ y ∈ range m, ∑ x ∈ range n, T m 0 y • T y 3 x • f x = … -/ simp [show m < n from hm]
      have e2 : B (lc n (T m 1) f) (lc n (T m 1) f) = ∑ b ∈ range n, T m 1 b * T m 2 b := by
        rw [lcl]; refine sc fun a ha => ?_
        --> a : ℕ;  ha : a < n  ⊢ T m 1 a * (B (f a)) (lc n (T m 1) f) = T m 1 a * T m 2 a
        rw [lcr, h2]; congr 1; /-> ⊢ ∑ i ∈ range n, T m 1 i * (B (f a)) (f i) = ∑ b ∈ range n, T m 1 b * S a b -/ exact sc fun b hb => by rw [hS a ha b hb]
      have e3 : lc n (T m 3) f = (√(∑ b ∈ range n, T m 1 b * T m 2 b))⁻¹ • lc n (T m 1) f := by
        simp only [lc, h3 m, smul_sum, div_eq_inv_mul, mul_smul]
      have o : ∀ q < m, B (lc n (T q 3) f) (lc n (T m 3) f) = 0 := fun q hq => by
        --> q : ℕ;  hq : q < m  ⊢ (B (lc n (T q 3) f)) (lc n (T m 3) f) = 0
        rw [e3, map_smul, e1, map_sub, lcr B m, sc (n := m) fun i hi => by rw [ih q hq i hi], lcl]
        --> ⊢ (√(∑ b ∈ range n, T m 1 b * T m 2 b))⁻¹ • (∑ i ∈ range n, T q 3 i * (B (f i)) (f m) - ∑ i ∈ range m, T m 0 i * if q = i then 1 else 0) = 0
        simp [hq, h0 m q hq]; right
        --> ⊢ ∑ i ∈ range n, T q 3 i * (B (f i)) (f m) - ∑ a ∈ range n, T q 3 a * S a m = 0
        rw [sub_eq_zero]; /-> ⊢ ∑ i ∈ range n, T q 3 i * (B (f i)) (f m) = ∑ a ∈ range n, T q 3 a * S a m -/ exact sc fun a ha => by rw [hS a ha m hm]
      intro p hp' q hq
      --> p : ℕ;  hp' : p < m + 1;  q : ℕ;  hq : q < m + 1
      rcases Nat.lt_succ_iff_lt_or_eq.1 hp' with a | a <;> rcases Nat.lt_succ_iff_lt_or_eq.1 hq with b | b
      --> a : p < m;  b : q < m
      · exact ih p a q b
      --> a : p < m;  b : q = m
      · rw [b, o p a, if_neg a.ne]
      --> a : p = m;  b : q < m
      · rw [a, hs, o q b, if_neg b.ne']
      --> a : p = m;  b : q = m
      · rw [a, b, e3]; simp only [map_smul, LinearMap.smul_apply, e2, smul_eq_mul, if_true]
        --> ⊢ (√(∑ b ∈ range n, T m 1 b * T m 2 b))⁻¹ * ((√(∑ b ∈ range n, T m 1 b * T m 2 b))⁻¹ * ∑ b ∈ range n, T m 1 b * T m 2 b) = 1
        rw [← mul_assoc, ← mul_inv, Real.mul_self_sqrt (hp m hm).le, inv_mul_cancel₀ (hp m hm).ne']
  exact key n le_rfl
end alg

/-! ### Functions dominated by a weight -/
class Wt (α : Type) [MeasureSpace α] where
  ρ : α → ℝ
  nn : ∀ x, 0 ≤ ρ x
  le : ∀ x, ρ x ≤ 1
  ms : Measurable ρ
  int : Integrable ρ

section dom
variable {α : Type} [MeasureSpace α] [Wt α]
open Wt

def Dom (f : α → ℝ) : Prop := Measurable f ∧ ∃ C, 0 ≤ C ∧ ∀ x, |f x| ≤ C * ρ x
def Bd (f : α → ℝ) : Prop := Measurable f ∧ ∃ C, ∀ x, |f x| ≤ C

lemma Dom.bd {f : α → ℝ} (h : Dom f) : Bd f := by
  obtain ⟨m, C, h0, h⟩ := h
  --> m : Measurable f;  C : ℝ;  h0 : 0 ≤ C;  h : ∀ (x : α), |f x| ≤ C * ρ x
  exact ⟨m, C, fun x => (h x).trans (mul_le_of_le_one_right h0 (le x))⟩
lemma Dom.int {f : α → ℝ} (h : Dom f) : Integrable f := by
  obtain ⟨m, C, h0, h⟩ := h
  --> m : Measurable f;  C : ℝ;  h0 : 0 ≤ C;  h : ∀ (x : α), |f x| ≤ C * ρ x
  exact (Wt.int.const_mul C).mono' m.aestronglyMeasurable (.of_forall h)
lemma Bd.mul {f g : α → ℝ} (hf : Bd f) (h : Dom g) : Dom fun x => f x * g x := by
  obtain ⟨m, C, h0, h⟩ := h
  --> m : Measurable g;  C : ℝ;  h0 : 0 ≤ C;  h : ∀ (x : α), |g x| ≤ C * ρ x
  obtain ⟨m', C', h'⟩ := hf
  --> m' : Measurable f;  C' : ℝ;  h' : ∀ (x : α), |f x| ≤ C'
  refine ⟨m'.mul m, |C'| * C, by positivity, fun x => ?_⟩
  --> x : α  ⊢ |(fun x => f x * g x) x| ≤ |C'| * C * ρ x
  rw [abs_mul, mul_assoc]; /-> ⊢ |f x| * |g x| ≤ |C'| * (C * ρ x) -/ exact mul_le_mul ((h' x).trans (le_abs_self _)) (h x) (abs_nonneg _) (abs_nonneg _)
omit [Wt α] in
lemma Bd.const (c : ℝ) : Bd fun _ : α => c := ⟨measurable_const, _, fun _ => le_rfl⟩
omit [Wt α] in
lemma Bd.comp {β : Type} [MeasureSpace β] {f : α → ℝ} (h : Bd f) {g : β → α} (hg : Measurable g) : Bd fun x => f (g x) :=
  ⟨h.1.comp hg, h.2.imp fun _ h _ => h _⟩

variable (α) in
def DmS : Submodule ℝ (α → ℝ) where
  carrier := {f | Dom f}
  zero_mem' := ⟨measurable_const, 0, le_rfl, by simp⟩
  add_mem' := by
    --> ⊢ ∀ {a b : α → ℝ}, a ∈ {f | Dom f} → b ∈ {f | Dom f} → a + b ∈ {f | Dom f}
    rintro f g ⟨m, C, h0, h⟩ ⟨m', C', h0', h'⟩
    --> f g : α → ℝ;  m : Measurable f;  C : ℝ;  h0 : 0 ≤ C;  h : ∀ (x : α), |f x| ≤ C * ρ x
    --> m' : Measurable g;  C' : ℝ;  h0' : 0 ≤ C';  h' : ∀ (x : α), |g x| ≤ C' * ρ x  ⊢ f + g ∈ {f | Dom f}
    exact ⟨m.add m', C + C', by positivity, fun x => (abs_add_le _ _).trans (by linarith [h x, h' x])⟩
  smul_mem' c f h := (Bd.const c).mul h

variable (α) in
def Dm : Type := DmS α
instance : AddCommGroup (Dm α) := inferInstanceAs (AddCommGroup (DmS α))
instance : Module ℝ (Dm α) := inferInstanceAs (Module ℝ (DmS α))
instance : FunLike (Dm α) α ℝ := ⟨fun f => (show DmS α from f).1, fun _ _ h => Subtype.ext h⟩
def Dm.mk (f : α → ℝ) (h : Dom f) : Dm α := (⟨f, h⟩ : DmS α)
lemma Dm.dom (f : Dm α) : Dom f := (show DmS α from f).2
@[ext] lemma Dm.ext {f g : Dm α} (h : ∀ x, f x = g x) : f = g := DFunLike.ext _ _ h
@[simp] lemma Dm.mk_ap (f : α → ℝ) (h x) : Dm.mk f h x = f x := rfl
@[simp] lemma Dm.add_ap (f g : Dm α) (x) : (f + g) x = f x + g x := rfl
@[simp] lemma Dm.sub_ap (f g : Dm α) (x) : (f - g) x = f x - g x := rfl
@[simp] lemma Dm.neg_ap (f : Dm α) (x) : (-f) x = -f x := rfl
@[simp] lemma Dm.zero_ap (x) : (0 : Dm α) x = 0 := rfl
@[simp] lemma Dm.smul_ap (c : ℝ) (f : Dm α) (x) : (c • f) x = c * f x := rfl
@[simp] lemma Dm.sum_ap {ι} (s : Finset ι) (f : ι → Dm α) (x) : (∑ i ∈ s, f i) x = ∑ i ∈ s, f i x :=
  map_sum (⟨⟨fun f : Dm α => f x, rfl⟩, fun _ _ => rfl⟩ : Dm α →+ ℝ) f s
lemma Dm.int (f g : Dm α) : Integrable fun x => f x * g x := (f.dom.bd.mul g.dom).int

instance core : PreInnerProductSpace.Core ℝ (Dm α) where
  inner f g := ∫ x, f x * g x
  conj_inner_symm f g := by simp [mul_comm]
  re_inner_nonneg f := integral_nonneg fun x => mul_self_nonneg _
  add_left f g h := by simp only [Dm.add_ap, add_mul]; /-> ⊢ ∫ (x : α), f x * h x + g x * h x = (∫ (x : α), f x * h x) + ∫ (x : α), g x * h x -/ exact integral_add (f.int h) (g.int h)
  smul_left f g c := by simp [mul_assoc, integral_const_mul]
instance : SeminormedAddCommGroup (Dm α) := InnerProductSpace.Core.toSeminormedAddCommGroup (𝕜 := ℝ)
instance : InnerProductSpace ℝ (Dm α) := InnerProductSpace.ofCore core
lemma Dm.inner (f g : Dm α) : ⟪f, g⟫ = ∫ x, f x * g x := rfl

def Mul (f : α → ℝ) (h : Bd f) : Dm α →ₗ[ℝ] Dm α where
  toFun g := Dm.mk _ (h.mul g.dom)
  map_add' a b := by ext; /-> x✝ : α  ⊢ (Dm.mk (fun x => f x * (a + b) x) ⋯) x✝ = (Dm.mk (fun x => f x * a x) ⋯ + Dm.mk (fun x => f x * b x) ⋯) x✝ -/ simp [mul_add]
  map_smul' a b := by ext; simp; /-> x✝ : α  ⊢ f x✝ * (a * b x✝) = a * (f x✝ * b x✝) -/ ring
@[simp] lemma Mul_ap (f : α → ℝ) (h g x) : Mul f h g x = f x * g x := rfl

variable [SigmaFinite (volume : Measure α)] {n : ℕ}
instance : Wt (Fin n → α) where
  ρ x := ∏ i, ρ (x i)
  nn x := prod_nonneg fun _ _ => nn _
  le x := prod_le_one (fun _ _ => nn _) fun _ _ => le _
  ms := Finset.measurable_prod _ fun i _ => ms.comp (measurable_pi_apply i)
  int := Integrable.fintype_prod fun _ => Wt.int

lemma rho_up (x : Fin n → α) (i y) : ρ (update x i y) = ρ y * ∏ k ∈ univ.erase i, ρ (x k) := by
  show ∏ k, _ = _
  --> ⊢ ∏ k, ρ (update x i y k) = ρ y * ∏ k ∈ univ.erase i, ρ (x k)
  rw [← mul_prod_erase _ _ (mem_univ i), update_self]; congr 1
  --> ⊢ ∏ x_1 ∈ univ.erase i, ρ (update x i y x_1) = ∏ k ∈ univ.erase i, ρ (x k)
  exact prod_congr rfl fun k hk => by rw [update_of_ne (ne_of_mem_erase hk)]

omit [Wt α] in
lemma mp_perm (σ : Equiv.Perm (Fin n)) : MeasurePreserving fun x : Fin n → α => x ∘ σ :=
  (volume_measurePreserving_piCongrLeft (fun _ => α) σ).symm
omit [Wt α] in
lemma int_perm (σ : Equiv.Perm (Fin n)) (F : (Fin n → α) → ℝ) : ∫ x : Fin n → α, F (x ∘ σ) = ∫ x, F x :=
  (volume_measurePreserving_piCongrLeft (fun _ => α) σ).symm.integral_comp' F

def exch (i : Fin n) : (α × (Fin n → α)) ≃ᵐ (α × (Fin n → α)) :=
  MeasurableEquiv.ofInvolutive (fun p => (p.2 i, update p.2 i p.1)) (fun p => by simp) (by fun_prop)
omit [Wt α] in
lemma exch_ap (i : Fin n) (p : α × (Fin n → α)) : exch i p = (p.2 i, update p.2 i p.1) := rfl

omit [Wt α] in
lemma mp_exch (i : Fin n) : MeasurePreserving (exch (α := α) i) (volume.prod volume) (volume.prod volume) := by
  have h := volume_preserving_piFinSuccAbove (fun _ : Fin (n + 1) => α) 0
  --> h : MeasurePreserving (⇑(MeasurableEquiv.piFinSuccAbove (fun x => α) 0)) volume volume
  have := h.comp ((mp_perm (Equiv.swap 0 i.succ)).comp h.symm)
  --> this : MeasurePreserving (⇑(MeasurableEquiv.piFinSuccAbove (fun x => α) 0) ∘ (fun x => x ∘ ⇑(Equiv.swap 0 i.succ)) ∘ ⇑(MeasurableEquiv.piFinSuccAbove (fun x => α) 0).symm) volume volume
  convert! this using 1
  --> ⊢ ⇑(exch i) = ⇑(MeasurableEquiv.piFinSuccAbove (fun x => α) 0) ∘ (fun x => x ∘ ⇑(Equiv.swap 0 i.succ)) ∘ ⇑(MeasurableEquiv.piFinSuccAbove (fun x => α) 0).symm
  funext p
  --> p : α × (Fin n → α)  ⊢ (exch i) p = (… ∘ …) p
  refine Prod.ext ?_ (funext fun k => ?_)
  --> ⊢ ((exch i) p).1 = (… p).1
  · simp [exch_ap]
  --> k : Fin n  ⊢ ((exch i) p).2 k = (… p).2 k
  · by_cases hk : k = i
    --> hk : k = i
    · simp [exch_ap, hk, Fin.tail]
    --> hk : ¬k = i
    · simp [exch_ap, hk, Fin.tail, Equiv.swap_apply_of_ne_of_ne]

omit [Wt α] in
/-- Integration one coordinate at a time. -/
lemma slice (i : Fin n) {m : α → ℝ} (hm : ∫ y, m y = 1) {F : (Fin n → α) → ℝ} (hF : Integrable F) :
    Integrable (fun x : Fin n → α => m (x i) * ∫ y, F (update x i y)) ∧ ∫ x, F x = ∫ x : Fin n → α, m (x i) * ∫ y, F (update x i y) := by
  have h1 := (integrable_of_integral_eq_one hm).mul_prod hF
  --> h1 : Integrable (fun z => m z.1 * F z.2) (volume.prod volume)
  have h2 : Integrable (fun p : α × (Fin n → α) => m (p.2 i) * F (update p.2 i p.1)) (volume.prod volume) :=
    (mp_exch i).integrable_comp_of_integrable h1
  refine ⟨by simpa only [integral_const_mul] using h2.integral_prod_right, ?_⟩
  --> ⊢ ∫ (x : Fin n → α), F x = ∫ (x : Fin n → α), m (x i) * ∫ (y : α), F (update x i y)
  have h3 := (mp_exch (α := α) i).integral_comp' fun p => m p.1 * F p.2
  --> h3 : ∫ (x : α × (Fin n → α)), m ((exch i) x).1 * F ((exch i) x).2 ∂volume.prod volume = ∫ (y : α × (Fin n → α)), m y.1 * F y.2 ∂volume.prod volume
  rw [integral_prod_mul, hm, one_mul] at h3
  --> h3 : ∫ (x : α × (Fin n → α)), m ((exch i) x).1 * F ((exch i) x).2 ∂volume.prod volume = ∫ (y : Fin n → α), F y
  rw [← h3]; refine (integral_prod_symm _ h2).trans ?_
  --> ⊢ ∫ (y : Fin n → α) (x : α), m ((x, y).2 i) * F (update (x, y).2 i (x, y).1) = …
  simp only [integral_const_mul]

lemma Dom.sl {F : (Fin n → α) → ℝ} (h : Dom F) (x i) : Dom fun y => F (update x i y) := by
  obtain ⟨m, C, h0, h⟩ := h
  --> m : Measurable F;  C : ℝ;  h0 : 0 ≤ C;  h : ∀ (x : Fin n → α), |F x| ≤ C * ρ x
  refine ⟨m.comp (measurable_update x), C * ∏ k ∈ univ.erase i, ρ (x k), mul_nonneg h0 (prod_nonneg fun _ _ => nn _), fun y => ?_⟩
  --> y : α  ⊢ |(fun y => F (update x i y)) y| ≤ (C * ∏ k ∈ univ.erase i, ρ (x k)) * ρ y
  have := h (update x i y); rw [rho_up] at this; /-> this : |F (update x i y)| ≤ C * (ρ y * ∏ k ∈ univ.erase i, ρ (x k)) -/ linarith
def sl (F : Dm (Fin n → α)) (x : Fin n → α) (i : Fin n) : Dm α := Dm.mk _ (F.dom.sl x i)

lemma R_dom (i : Fin n) (u v : Dm α) (F : Dm (Fin n → α)) : Dom fun x : Fin n → α => u (x i) * ∫ y, v y * F (update x i y) := by
  obtain ⟨m, C, h0, h⟩ := F.dom
  --> m : Measurable ⇑F;  C : ℝ;  h0 : 0 ≤ C;  h : ∀ (x : Fin n → α), |F x| ≤ C * ρ x
  obtain ⟨mu, Cu, hu0, hu⟩ := u.dom
  --> mu : Measurable ⇑u;  Cu : ℝ;  hu0 : 0 ≤ Cu;  hu : ∀ (x : α), |u x| ≤ Cu * ρ x
  obtain ⟨mv, Cv, hv⟩ := v.dom.bd
  --> mv : Measurable ⇑v;  Cv : ℝ;  hv : ∀ (x : α), |v x| ≤ Cv
  have hr : 0 ≤ ∫ y : α, ρ y := integral_nonneg nn
  refine ⟨(mu.comp (measurable_pi_apply i)).mul ?_, Cu * (|Cv| * C * ∫ y : α, ρ y), by positivity, fun x => ?_⟩
  --> ⊢ Measurable fun x => ∫ (y : α), v y * F (update x i y)
  · exact (StronglyMeasurable.integral_prod_right' (f := fun p : (Fin n → α) × α => v p.2 * F (update p.1 i p.2))
      ((mv.comp measurable_snd).mul (m.comp measurable_update')).stronglyMeasurable).measurable
  --> x : Fin n → α
  --> ⊢ |(fun x => u (x i) * ∫ (y : α), v y * F (update x i y)) x| ≤ Cu * (|Cv| * C * ∫ (y : α), ρ y) * ρ x
  · have : ‖∫ y, v y * F (update x i y)‖ ≤ ∫ y : α, |Cv| * (C * (ρ y * ∏ k ∈ univ.erase i, ρ (x k))) := by
      refine norm_integral_le_of_norm_le (((Wt.int.mul_const _).const_mul _).const_mul _) (.of_forall fun y => ?_)
      --> y : α  ⊢ ‖v y * F (update x i y)‖ ≤ |Cv| * (C * (ρ y * ∏ k ∈ univ.erase i, ρ (x k)))
      rw [norm_mul, ← rho_up]
      --> ⊢ ‖v y‖ * ‖F (update x i y)‖ ≤ |Cv| * (C * ρ (update x i y))
      exact mul_le_mul ((hv y).trans (le_abs_self _)) (h _) (abs_nonneg _) (abs_nonneg _)
    rw [integral_const_mul, integral_const_mul, integral_mul_const] at this
    --> this : ‖∫ (y : α), v y * F (update x i y)‖ ≤ |Cv| * (C * ((∫ (a : α), ρ a) * ∏ k ∈ univ.erase i, ρ (x k)))
    have e := rho_up x i (x i); rw [update_eq_self] at e
    --> e : ρ x = ρ (x i) * ∏ k ∈ univ.erase i, ρ (x k)
    rw [abs_mul, e]
    --> ⊢ |u (x i)| * |∫ (y : α), v y * F (update x i y)| ≤ Cu * (|Cv| * C * ∫ (y : α), ρ y) * (ρ (x i) * ∏ k ∈ univ.erase i, ρ (x k))
    refine (mul_le_mul (hu _) this (abs_nonneg _) (mul_nonneg hu0 (nn _))).trans (le_of_eq (by ring))

/-- The operator `|u⟩⟨v|` on particle `i`. -/
def R (i : Fin n) : Dm α →ₗ[ℝ] Dm α →ₗ[ℝ] Dm (Fin n → α) →ₗ[ℝ] Dm (Fin n → α) :=
  LinearMap.mk₂ ℝ (fun u v =>
    { toFun := fun F => Dm.mk _ (R_dom i u v F)
      map_add' := fun F G => by
        --> ⊢ Dm.mk (fun x => u (x i) * ∫ (y : α), v y * (F + G) (update x i y)) ⋯ = Dm.mk (fun x => u (x i) * ∫ (y : α), v y * F (update x i y)) ⋯ + Dm.mk (fun x => u (x i) * ∫ (y : α), v y * G (update x i y)) ⋯
        ext x; simp only [Dm.mk_ap, Dm.add_ap]; rw [← mul_add]; congr 1
        --> x : Fin n → α
        --> ⊢ ∫ (y : α), v y * (F (update x i y) + G (update x i y)) = (∫ (y : α), v y * F (update x i y)) + ∫ (y : α), v y * G (update x i y)
        exact inner_add_right (𝕜 := ℝ) v (sl F x i) (sl G x i)
      map_smul' := fun c F => by ext x; simp [mul_left_comm _ c, integral_const_mul] })
    (fun _ _ _ => by ext; simp [add_mul]) (fun _ _ _ => by ext; /-> x✝¹ : Dm (Fin n → α);  x✝ : Fin n → α  ⊢ ({ toFun := fun F => Dm.mk (fun x => (x✝⁴ • x✝³) (x i) * ∫ (y : α), x✝² y * F (update x i y)) ⋯, map_add' := ⋯, map_smul' := ⋯ } x✝¹) x✝ = ((x✝⁴ • { toFun := fun F => Dm.mk (fun x => x✝³ (x i) * ∫ (y : α), x✝² y * F (update x i y)) ⋯, map_add' := ⋯, map_smul' := ⋯ }) x✝¹) x✝ -/ simp [mul_assoc])
    (fun u v w => by
      --> ⊢ { toFun := fun F => Dm.mk (fun x => u (x i) * ∫ (y : α), (v + w) y * F (update x i y)) ⋯, map_add' := ⋯, map_smul' := ⋯ } = { toFun := fun F => Dm.mk (fun x => u (x i) * ∫ (y : α), v y * F (update x i y)) ⋯, map_add' := ⋯, map_smul' := ⋯ } + { toFun := fun F => Dm.mk (fun x => u (x i) * ∫ (y : α), w y * F (update x i y)) ⋯, map_add' := ⋯, map_smul' := ⋯ }
      ext F x; simp; rw [← mul_add]; congr 1
      --> F : Dm (Fin n → α);  x : Fin n → α
      --> ⊢ ∫ (y : α), (v y + w y) * F (update x i y) = (∫ (y : α), v y * F (update x i y)) + ∫ (y : α), w y * F (update x i y)
      exact inner_add_left (𝕜 := ℝ) v w (sl F x i))
    (fun c _ _ => by ext; /-> x✝¹ : Dm (Fin n → α);  x✝ : Fin n → α  ⊢ ({ toFun := fun F => Dm.mk (fun x => x✝³ (x i) * ∫ (y : α), (c • x✝²) y * F (update x i y)) ⋯, map_add' := ⋯, map_smul' := ⋯ } x✝¹) x✝ = ((c • { toFun := fun F => Dm.mk (fun x => x✝³ (x i) * ∫ (y : α), x✝² y * F (update x i y)) ⋯, map_add' := ⋯, map_smul' := ⋯ }) x✝¹) x✝ -/ simp [mul_assoc, mul_left_comm _ c, integral_const_mul])
lemma R_ap (i : Fin n) (u v : Dm α) (F x) : R i u v F x = u (x i) * ∫ y, v y * F (update x i y) := rfl

lemma R_R (i : Fin n) (u v u' v' : Dm α) (F) : R i u v (R i u' v' F) = ⟪v, u'⟫ • R i u v' F := by
  ext x; simp [R_ap, ← mul_assoc, integral_mul_const, Dm.inner]; left; /-> x : Fin n → α  ⊢ u (x i) * ∫ (a : α), v a * u' a = (∫ (x : α), v x * u' x) * u (x i) -/ ring

lemma R_comm {i j : Fin n} (hij : i ≠ j) (u v u' v' : Dm α) (F) : R i u v (R j u' v' F) = R j u' v' (R i u v F) := by
  ext x
  --> x : Fin n → α  ⊢ ((((R i) u) v) ((((R j) u') v') F)) x = ((((R j) u') v') ((((R i) u) v) F)) x
  simp only [R_ap, update_of_ne hij, update_of_ne hij.symm, mul_left_comm _ (u' (x j)), mul_left_comm (v' _) (u (x i)), integral_const_mul]
  --> ⊢ u' (x j) * (u (x i) * ∫ (a : α), v a * ∫ (y : α), v' y * F (update (update x i a) j y)) = u' (x j) * (u (x i) * ∫ (a : α), v' a * ∫ (y : α), v y * F (update (update x j a) i y))
  congr 2
  --> ⊢ ∫ (a : α), v a * ∫ (y : α), v' y * F (update (update x i a) j y) = ∫ (a : α), v' a * ∫ (y : α), v y * F (update (update x j a) i y)
  simp only [← integral_const_mul]
  --> ⊢ ∫ (a : α) (a_1 : α), v a * (v' a_1 * F (update (update x i a) j a_1)) = ∫ (a : α) (a_1 : α), v' a * (v a_1 * F (update (update x j a) i a_1))
  rw [integral_integral_swap]
  --> ⊢ ∫ (y : α) (x_1 : α), v x_1 * (v' y * F (update (update x i x_1) j y)) = …
  · simp only [update_comm hij, mul_left_comm (v _)]
  --> ⊢ Integrable (uncurry fun a a_1 => v a * (v' a_1 * F (update (update x i a) j a_1))) (volume.prod volume)
  obtain ⟨m, C, h⟩ := F.dom.bd
  --> m : Measurable ⇑F;  C : ℝ;  h : ∀ (x : Fin n → α), |F x| ≤ C
  simp only [← mul_assoc]
  --> ⊢ Integrable (uncurry fun a a_1 => v a * v' a_1 * F (update (update x i a) j a_1)) (volume.prod volume)
  exact (v.dom.int.mul_prod v'.dom.int).mul_bdd (c := C) (m.comp (by fun_prop)).aestronglyMeasurable (.of_forall fun _ => h _)

lemma R_adj (i : Fin n) (u v : Dm α) (F G) : ⟪R i u v F, G⟫ = ⟪F, R i v u G⟫ := by
  have key : ∀ (u v : Dm α) (F G : Dm (Fin n → α)), ⟪R i u v F, G⟫ =
      ∫ p : α × (Fin n → α), v p.1 * (u (p.2 i) * G p.2) * F (update p.2 i p.1) ∂volume.prod volume := by
    intro u v F G
    obtain ⟨m, C, h⟩ := F.dom.bd
    --> m : Measurable ⇑F;  C : ℝ;  h : ∀ (x : Fin n → α), |F x| ≤ C
    rw [integral_prod_symm, Dm.inner]
    --> ⊢ ∫ (x : Fin n → α), ((((R i) u) v) F) x * G x = ∫ (y : Fin n → α) (x : α), v (x, y).1 * (u ((x, y).2 i) * G (x, y).2) * F (update (x, y).2 i (x, y).1)
    · congr 1; funext x; rw [R_ap, ← integral_const_mul, ← integral_mul_const]; congr 1; funext y; /-> x : Fin n → α;  y : α  ⊢ u (x i) * (v y * F (update x i y)) * G x = v (y, x).1 * (u ((y, x).2 i) * G (y, x).2) * F (update (y, x).2 i (y, x).1) -/ ring
    --> ⊢ Integrable (fun p => v p.1 * (u (p.2 i) * G p.2) * F (update p.2 i p.1)) (volume.prod volume)
    exact (v.dom.int.mul_prod ((u.dom.bd.comp (measurable_pi_apply i)).mul G.dom).int).mul_bdd (c := C)
      (m.comp (by fun_prop)).aestronglyMeasurable (.of_forall fun _ => h _)
  rw [real_inner_comm _ F, key, key, ← (mp_exch i).integral_comp']
  --> ⊢ ∫ (x : α × (Fin n → α)), v ((exch i) x).1 * (u (((exch i) x).2 i) * G ((exch i) x).2) * F (update ((exch i) x).2 i ((exch i) x).1) ∂volume.prod volume = ∫ (p : α × (Fin n → α)), u p.1 * (v (p.2 i) * F p.2) * G (update p.2 i p.1) ∂volume.prod volume
  congr 1; funext p; simp [exch_ap]; /-> p : α × (Fin n → α)  ⊢ v (p.2 i) * (u p.1 * G (update p.2 i p.1)) * F p.2 = u p.1 * (v (p.2 i) * F p.2) * G (update p.2 i p.1) -/ ring

lemma inner_R (i : Fin n) (u v u' v' e : Dm α) (he : ⟪e, e⟫ = 1) (F G) :
    ⟪R i u v F, R i u' v' G⟫ = ⟪u, u'⟫ * ⟪R i e v F, R i e v' G⟫ := by
  simp only [R_adj, R_R, he, real_inner_smul_right, one_mul]

/-- Exchange of two particles. -/
def Sw (i j : Fin n) : Dm (Fin n → α) →ₗ[ℝ] Dm (Fin n → α) where
  toFun F := Dm.mk (fun x => F (x ∘ Equiv.swap i j)) (by
    --> ⊢ Dom fun x => F (x ∘ ⇑(Equiv.swap i j))
    obtain ⟨m, C, h0, h⟩ := F.dom
    --> m : Measurable ⇑F;  C : ℝ;  h0 : 0 ≤ C;  h : ∀ (x : Fin n → α), |F x| ≤ C * ρ x
    refine ⟨m.comp (mp_perm _).measurable, C, h0, fun x => (h _).trans (le_of_eq ?_)⟩
    --> x : Fin n → α  ⊢ C * ρ (x ∘ ⇑(Equiv.swap i j)) = C * ρ x
    congr 1; /-> ⊢ ρ (x ∘ ⇑(Equiv.swap i j)) = ρ x -/ exact Equiv.prod_comp (Equiv.swap i j) fun k => ρ (x k))
  map_add' _ _ := rfl
  map_smul' _ _ := rfl
lemma Sw_ap (i j : Fin n) (F : Dm (Fin n → α)) (x) : Sw i j F x = F (x ∘ Equiv.swap i j) := rfl
lemma Sw_inner (i j : Fin n) (F G : Dm (Fin n → α)) : ⟪Sw i j F, Sw i j G⟫ = ⟪F, G⟫ :=
  int_perm _ fun x => F x * G x
lemma Sw_Sw (i j : Fin n) (F : Dm (Fin n → α)) : Sw i j (Sw i j F) = F := by
  ext x; /-> x : Fin n → α  ⊢ ((Sw i j) ((Sw i j) F)) x = F x -/ simp [Sw_ap, comp_def]
lemma Sw_adj (i j : Fin n) (F G : Dm (Fin n → α)) : ⟪Sw i j F, G⟫ = ⟪F, Sw i j G⟫ := by
  rw [← Sw_inner i j, Sw_Sw]
lemma Sw_symm (i j : Fin n) (F : Dm (Fin n → α)) : Sw i j F = Sw j i F := by
  ext x; /-> x : Fin n → α  ⊢ ((Sw i j) F) x = ((Sw j i) F) x -/ simp [Sw_ap, Equiv.swap_comm]
lemma Sw_R (i j k : Fin n) (u v : Dm α) (F) : Sw i j (R k u v F) = R (Equiv.swap i j k) u v (Sw i j F) := by
  ext x; /-> x : Fin n → α  ⊢ ((Sw i j) ((((R k) u) v) F)) x = ((((R ((Equiv.swap i j) k)) u) v) ((Sw i j) F)) x -/ simp [Sw_ap, R_ap, update_comp_equiv]

/-- The integral of a slice-wise expression. -/
def HasI {β : Type} [MeasureSpace β] (m f : β → ℝ) (a : ℝ) : Prop := Integrable (fun x => m x * f x) ∧ a = ∫ x, m x * f x
section
variable {β : Type} [MeasureSpace β] {m f g : β → ℝ} {a b : ℝ}
lemma HasI.add (h : HasI m f a) (k : HasI m g b) : HasI m (fun x => f x + g x) (a + b) := by
  simp only [HasI, mul_add]; /-> ⊢ Integrable (fun x => m x * f x + m x * g x) volume ∧ a + b = ∫ (x : β), m x * f x + m x * g x -/ exact ⟨h.1.add k.1, by rw [integral_add h.1 k.1, h.2, k.2]⟩
lemma HasI.sub (h : HasI m f a) (k : HasI m g b) : HasI m (fun x => f x - g x) (a - b) := by
  simp only [HasI, mul_sub]; /-> ⊢ Integrable (fun x => m x * f x - m x * g x) volume ∧ a - b = ∫ (x : β), m x * f x - m x * g x -/ exact ⟨h.1.sub k.1, by rw [integral_sub h.1 k.1, h.2, k.2]⟩
lemma HasI.mul (c : ℝ) (h : HasI m f a) : HasI m (fun x => c * f x) (c * a) := by
  simp only [HasI, mul_left_comm _ c]; /-> ⊢ Integrable (fun x => c * (m x * f x)) volume ∧ c * a = ∫ (x : β), c * (m x * f x) -/ exact ⟨h.1.const_mul c, by rw [integral_const_mul, h.2]⟩
lemma HasI.sum {ι} (s : Finset ι) {f : ι → β → ℝ} {a : ι → ℝ} (h : ∀ i, HasI m (f i) (a i)) :
    HasI m (fun x => ∑ i ∈ s, f i x) (∑ i ∈ s, a i) := by
  simp only [HasI, mul_sum]
  --> ⊢ Integrable (fun x => ∑ i ∈ s, m x * f i x) volume ∧ ∑ i ∈ s, a i = ∫ (x : β), ∑ i ∈ s, m x * f i x
  exact ⟨integrable_finsetSum _ fun i _ => (h i).1, by
    --> ⊢ ∑ i ∈ s, a i = ∫ (x : β), ∑ i ∈ s, m x * f i x
    rw [integral_finsetSum _ fun i _ => (h i).1]; /-> ⊢ ∑ i ∈ s, a i = ∑ i ∈ s, ∫ (a : β), m a * f i a -/ exact sum_congr rfl fun i _ => (h i).2⟩
lemma HasI.le (h : HasI m f a) (k : HasI m g b) (hm : ∀ x, 0 ≤ m x) (H : ∀ x, f x ≤ g x) : a ≤ b := by
  rw [h.2, k.2]; /-> ⊢ ∫ (x : β), m x * f x ≤ ∫ (x : β), m x * g x -/ exact integral_mono h.1 k.1 fun x => mul_le_mul_of_nonneg_left (H x) (hm x)
end

lemma hasI_inner (i : Fin n) {e : Dm α} (he : ⟪e, e⟫ = 1) (F G : Dm (Fin n → α)) :
    HasI (fun x : Fin n → α => e (x i) * e (x i)) (fun x => ⟪sl F x i, sl G x i⟫) ⟪F, G⟫ :=
  slice i (m := fun y => e y * e y) he (F.int G)
lemma hasI_R (i : Fin n) (e u v : Dm α) (F G : Dm (Fin n → α)) :
    HasI (fun x : Fin n → α => e (x i) * e (x i)) (fun x => ⟪u, sl F x i⟫ * ⟪v, sl G x i⟫) ⟪R i e u F, R i e v G⟫ := by
  simp only [HasI, mul_mul_mul_comm (e _) (e _)]
  --> ⊢ Integrable (fun x => e (x i) * ⟪u, sl F x i⟫ * (e (x i) * ⟪v, sl G x i⟫)) volume ∧ ⟪(((R i) e) u) F, (((R i) e) v) G⟫ = ∫ (x : Fin n → α), e (x i) * ⟪u, sl F x i⟫ * (e (x i) * ⟪v, sl G x i⟫)
  exact ⟨(R i e u F).int (R i e v G), rfl⟩

/-- A product function. -/
def pf (f : Fin n → Dm α) : Dm (Fin n → α) := Dm.mk (fun x => ∏ i, f i (x i)) (by
  --> ⊢ Dom fun x => ∏ i, (f i) (x i)
  choose m C h0 h using fun i => (f i).dom
  --> m : ∀ (i : Fin n), Measurable ⇑(f i);  C : Fin n → ℝ;  h0 : ∀ (i : Fin n), 0 ≤ C i
  --> h : ∀ (i : Fin n) (x : α), |(f i) x| ≤ C i * ρ x
  refine ⟨Finset.measurable_prod _ fun i _ => (m i).comp (measurable_pi_apply i), ∏ i, C i, prod_nonneg fun i _ => h0 i, fun x => ?_⟩
  --> x : Fin n → α  ⊢ |(fun x => ∏ i, (f i) (x i)) x| ≤ (∏ i, C i) * ρ x
  show _ ≤ _ * ∏ i, _
  --> ⊢ |(fun x => ∏ i, (f i) (x i)) x| ≤ (∏ i, C i) * ∏ i, ρ (x i)
  rw [abs_prod, ← prod_mul_distrib]; /-> ⊢ ∏ x_1, |(f x_1) (x x_1)| ≤ ∏ x_1, C x_1 * ρ (x x_1) -/ exact prod_le_prod (fun _ _ => abs_nonneg _) fun i _ => h i _)
lemma pf_ap (f : Fin n → Dm α) (x) : pf f x = ∏ i, f i (x i) := rfl
lemma pf_inner (f g : Fin n → Dm α) : ⟪pf f, pf g⟫ = ∏ i, ⟪f i, g i⟫ := by
  simp only [Dm.inner, pf_ap, ← prod_mul_distrib]
  --> ⊢ ∫ (x : Fin n → α), ∏ x_1, (f x_1) (x x_1) * (g x_1) (x x_1) = ∏ x, ∫ (x_1 : α), (f x) x_1 * (g x) x_1
  exact integral_fintype_prod_eq_prod fun i y => f i y * g i y
end dom
end Sol
end
noncomputable section
namespace Sol
open Finset Function
open LinearMap (BilinForm)
local notation "⟪" x ", " y "⟫" => inner ℝ x y
local notation "π" => Real.pi
open Real (exp)
open Wt

abbrev X := Space

instance : Wt X where
  ρ x := ((1 + ‖x‖) ^ 4)⁻¹
  nn x := by positivity
  le x := inv_le_one_of_one_le₀ (one_le_pow₀ (by simp))
  ms := by fun_prop
  int := by
    --> ⊢ Integrable (fun x => ((1 + ‖x‖) ^ 4)⁻¹) volume
    have := integrable_one_add_norm (E := X) (μ := volume) (r := 4) (by simp; /-> ⊢ 3 < 4 -/ norm_num)
    --> this : Integrable (fun x => (1 + ‖x‖) ^ (-4)) volume
    refine this.congr (.of_forall fun x => ?_)
    --> x : X  ⊢ (fun x => (1 + ‖x‖) ^ (-4)) x = (fun x => ((1 + ‖x‖) ^ 4)⁻¹) x
    simp only []; rw [Real.rpow_neg (by positivity)]; /-> ⊢ ((1 + ‖x‖) ^ 4)⁻¹ = ((1 + ‖x‖) ^ 4)⁻¹ -/ norm_cast

instance : Wt ℝ where
  ρ x := (1 + x ^ 2)⁻¹
  nn x := by positivity
  le x := inv_le_one_of_one_le₀ (by nlinarith)
  ms := by fun_prop
  int := integrable_inv_one_add_sq

abbrev Sz := SchwartzMap X ℝ

lemma Sz.dom (f : Sz) : Dom f := by
  refine ⟨f.continuous.measurable, ?_⟩
  --> ⊢ ∃ C, 0 ≤ C ∧ ∀ (x : X), |f x| ≤ C * ρ x
  have := fun x => SchwartzMap.one_add_le_sup_seminorm_apply (𝕜 := ℝ) (m := (4, 0)) (k := 4) (n := 0) le_rfl le_rfl f x
  --> this : ∀ (x : X), (1 + ‖x‖) ^ 4 * ‖iteratedFDeriv ℝ 0 (⇑f) x‖ ≤ 2 ^ (4, 0).1 * ((Iic (4, 0)).sup fun m => SchwartzMap.seminorm ℝ m.1 m.2) f
  refine ⟨_, le_trans (by positivity) (this 0), fun x => ?_⟩
  --> x : X  ⊢ |f x| ≤ 2 ^ (4, 0).1 * ((Iic (4, 0)).sup fun m => SchwartzMap.seminorm ℝ m.1 m.2) f * ρ x
  show _ ≤ _ * _⁻¹
  --> ⊢ |f x| ≤ 2 ^ (4, 0).1 * ((Iic (4, 0)).sup fun m => SchwartzMap.seminorm ℝ m.1 m.2) f * ((1 + ‖x‖) ^ 4)⁻¹
  rw [le_mul_inv_iff₀ (by positivity), mul_comm]
  --> ⊢ (1 + ‖x‖) ^ 4 * |f x| ≤ 2 ^ (4, 0).1 * ((Iic (4, 0)).sup fun m => SchwartzMap.seminorm ℝ m.1 m.2) f
  exact le_trans (by simp) (this x)

def io : Sz →ₗ[ℝ] Dm X where
  toFun f := Dm.mk f (Sz.dom f)
  map_add' _ _ := rfl
  map_smul' _ _ := rfl
@[simp] lemma io_ap (f : Sz) (x) : io f x = f x := rfl

def ip : BilinForm ℝ Sz := (innerₗ (Dm X)).compl₁₂ io io
lemma ip_io (f g : Sz) : ⟪io f, io g⟫ = ip f g := rfl
lemma ip_def (f g : Sz) : ip f g = ∫ x, f x * g x := rfl
lemma ip_comm (f g : Sz) : ip f g = ip g f := real_inner_comm (io g) (io f)
lemma ip_nn (f : Sz) : 0 ≤ ip f f := real_inner_self_nonneg (x := io f)
attribute [irreducible] ip

def mu : Sz →ₗ[ℝ] Sz →ₗ[ℝ] Sz := (ContinuousLinearMap.coeLM ℝ).comp (SchwartzMap.pairing (ContinuousLinearMap.mul ℝ ℝ))
@[simp] lemma mu_ap (f g : Sz) (x) : mu f g x = f x * g x := rfl
attribute [irreducible] mu
lemma mu_comm (f g : Sz) : mu f g = mu g f := by ext; /-> x✝ : X  ⊢ ((mu f) g) x✝ = ((mu g) f) x✝ -/ simp [mul_comm]
lemma ip_mu (w f g : Sz) : ip (mu w f) g = ip f (mu w g) := by simp [ip_def, mul_assoc, mul_left_comm]
lemma ip_mu' (w f g : Sz) : ip (mu w f) g = ip w (mu f g) := by simp [ip_def, mul_assoc]

def fi (d : ℕ) : Fin 3 := ⟨d % 3, Nat.mod_lt _ (by norm_num)⟩
lemma sum_fi {M : Type*} [AddCommMonoid M] (f : Fin 3 → M) : ∑ d, f d = ∑ d ∈ range 3, f (fi d) := by
  simp [Fin.sum_univ_three, sum_range_succ, fi]
lemma fi_inj {d e : ℕ} (hd : d < 3) (he : e < 3) : fi d = fi e ↔ d = e := by simp [fi]; /-> ⊢ d % 3 = e % 3 ↔ d = e -/ omega
def ev (d : ℕ) : X := EuclideanSpace.single (fi d) 1
def dd (d : ℕ) : Sz →ₗ[ℝ] Sz := (LineDeriv.lineDerivOpCLM ℝ Sz (ev d)).toLinearMap
lemma dd_ap (d) (f : Sz) (x) : dd d f x = fderiv ℝ f x (ev d) := rfl
lemma ip_dd (d) (f g : Sz) : ip f (dd d g) = -ip (dd d f) g := by
  simp only [ip_def]; /-> ⊢ ∫ (x : X), f x * ((dd d) g) x = -∫ (x : X), ((dd d) f) x * g x -/ exact SchwartzMap.integral_mul_lineDerivOp_right_eq_neg_left f g (ev d)
lemma dd_line (d) (f : Sz) (x : X) (t : ℝ) : HasDerivAt (fun t : ℝ => f (x + t • ev d)) (dd d f (x + t • ev d)) t := by
  have := (f.hasFDerivAt (x + t • ev d)).comp_hasDerivAt t (((hasDerivAt_id t).smul_const (ev d)).const_add x)
  --> this : HasDerivAt (⇑f ∘ fun x_1 => x + id x_1 • ev d) ((fderiv ℝ (⇑f) (x + t • ev d)) (1 • ev d)) t
  rwa [one_smul] at this
lemma dd_eq {d} {f : Sz} {x : X} {a : ℝ} (h : HasDerivAt (fun t : ℝ => f (x + t • ev d)) a 0) : dd d f x = a := by
  simpa using (dd_line d f x 0).unique h
def lap : Sz →ₗ[ℝ] Sz := ∑ d ∈ range 3, dd d ∘ₗ dd d
lemma lap_eq (f : Sz) : lap f = ∑ d ∈ range 3, dd d (dd d f) := by simp [lap]
lemma ip_lap (f g : Sz) : ip (lap f) g = -∑ d ∈ range 3, ip (dd d f) (dd d g) := by
  simp [lap_eq, ip_dd]

/-! ### Gaussians -/
def gS (b : ℝ) (hb : 0 < b) : Sz where
  toFun x := exp (-b * ‖x‖ ^ 2)
  smooth' := (contDiff_const.mul (contDiff_norm_sq ℝ)).exp
  decay' k n := by
    --> ⊢ ∃ C, ∀ (x : X), ‖x‖ ^ k * ‖iteratedFDeriv ℝ n (fun x => exp (-b * ‖x‖ ^ 2)) x‖ ≤ C
    have ht : (fun x : X => -b * ‖x‖ ^ 2).HasTemperateGrowth := by fun_prop
    obtain ⟨m, C, hC, h⟩ := ht.norm_iteratedFDeriv_le_uniform n
    --> m : ℕ;  C : ℝ;  hC : 0 ≤ C
    --> h : ∀ N ≤ n, ∀ (x : X), ‖iteratedFDeriv ℝ N (fun x => -b * ‖x‖ ^ 2) x‖ ≤ C * (1 + ‖x‖) ^ m
    refine ⟨n.factorial * (1 + C) ^ n * exp ((k + m * n : ℕ) ^ 2 / (4 * b)), fun x => ?_⟩
    --> x : X  ⊢ … ≤ ↑n.factorial * (1 + C) ^ n * exp (↑(k + m * n) ^ 2 / (4 * b))
    have h1 : 1 ≤ (1 + ‖x‖) ^ m := one_le_pow₀ (by simp)
    have := norm_iteratedFDeriv_comp_le (g := exp) (n := n) Real.contDiff_exp ht.1 (mod_cast le_top) x
      (C := exp (-b * ‖x‖ ^ 2)) (D := (1 + C) * (1 + ‖x‖) ^ m)
      (fun i _ => by simp [norm_iteratedFDeriv_eq_norm_iteratedDeriv, iteratedDeriv_eq_iterate])
      (fun i h0 hi => (h i hi x).trans (le_trans (by nlinarith) (le_self_pow₀ (by nlinarith) (by omega))))
    --> this : ‖iteratedFDeriv ℝ n (exp ∘ fun x => -b * ‖x‖ ^ 2) x‖ ≤ ↑n.factorial * exp (-b * ‖x‖ ^ 2) * ((1 + C) * (1 + ‖x‖) ^ m) ^ n
    calc _ ≤ exp ‖x‖ ^ k * (n.factorial * exp (-b * ‖x‖ ^ 2) * ((1 + C) * exp ‖x‖ ^ m) ^ n) := by
          have e := Real.add_one_le_exp ‖x‖
          --> e : ‖x‖ + 1 ≤ exp ‖x‖
          refine mul_le_mul (by gcongr; linarith) (this.trans (by gcongr; linarith)) (by positivity) (by positivity)
      _ = n.factorial * (1 + C) ^ n * exp ((k + m * n : ℕ) * ‖x‖ + -b * ‖x‖ ^ 2) := by
          rw [Real.exp_add, Real.exp_nat_mul, mul_pow]; /-> ⊢ exp ‖x‖ ^ k * (↑n.factorial * exp (-b * ‖x‖ ^ 2) * ((1 + C) ^ n * (exp ‖x‖ ^ m) ^ n)) = ↑n.factorial * (1 + C) ^ n * (exp ‖x‖ ^ (k + m * n) * exp (-b * ‖x‖ ^ 2)) -/ ring
      _ ≤ _ := by
          gcongr; rw [le_div_iff₀ (by positivity)]; /-> ⊢ (↑(k + m * n) * ‖x‖ + -b * ‖x‖ ^ 2) * (4 * b) ≤ ↑(k + m * n) ^ 2 -/ nlinarith [sq_nonneg (((k + m * n : ℕ) : ℝ) - 2 * b * ‖x‖)]

def nd (s q : ℝ) : ℝ := exp (q / s) / (s * √s)
def qq (x z : X) : ℝ := -π * ‖x - z‖ ^ 2
lemma qq_comm (x z) : qq x z = qq z x := by rw [qq, qq, norm_sub_rev]
lemma nsq (x : X) : ‖x‖ ^ 2 = x 0 ^ 2 + x 1 ^ 2 + x 2 ^ 2 := by
  simp [EuclideanSpace.norm_sq_eq, Fin.sum_univ_three]
lemma nd_pos {s} (h : 0 < s) (q) : 0 < nd s q := by unfold nd; positivity
def NG (s : ℝ) (z : X) : Sz := if h : 0 < s then (s * √s)⁻¹ • SchwartzMap.compSubConstCLM ℝ z (gS (π / s) (by positivity)) else 0
lemma NG_ap {s} (h : 0 < s) (z x) : NG s z x = nd s (qq x z) := by
  rw [NG, dif_pos h, nd, qq, div_eq_inv_mul (exp _)]
  --> ⊢ ((s * √s)⁻¹ • (SchwartzMap.compSubConstCLM ℝ z) (gS (π / s) ⋯)) x = (s * √s)⁻¹ * exp (-π * ‖x - z‖ ^ 2 / s)
  show _ * exp _ = _
  --> ⊢ (s * √s)⁻¹ * exp (-(π / s) * ‖(fun x => x - z) x‖ ^ 2) = (s * √s)⁻¹ * exp (-π * ‖x - z‖ ^ 2 / s)
  congr 2; /-> ⊢ -(π / s) * ‖(fun x => x - z) x‖ ^ 2 = -π * ‖x - z‖ ^ 2 / s -/ ring
attribute [irreducible] NG

lemma sq32 {s : ℝ} (h : 0 < s) : s ^ (3 / 2 : ℝ) = s * √s := by
  rw [Real.sqrt_eq_rpow, ← Real.rpow_one_add' h.le (by norm_num)]; norm_num

lemma NG_int {s} (h : 0 < s) (z) : ∫ x, NG s z x = 1 := by
  simp only [NG_ap h, nd, qq, integral_div]
  --> ⊢ (∫ (a : X), exp (-π * ‖a - z‖ ^ 2 / s)) / (s * √s) = 1
  rw [integral_sub_right_eq_self (fun x : X => exp (-π * ‖x‖ ^ 2 / s))]
  --> ⊢ (∫ (x : X), exp (-π * ‖x‖ ^ 2 / s) ∂volume) / (s * √s) = 1
  simp only [mul_div_right_comm, neg_div]
  --> ⊢ (∫ (x : X), exp (-(π / s) * ‖x‖ ^ 2) ∂volume) / (s * √s) = 1
  rw [GaussianFourier.integral_rexp_neg_mul_sq_norm (by positivity), div_div_cancel₀ Real.pi_ne_zero]
  --> ⊢ s ^ (↑(Module.finrank ℝ X) / 2) / (s * √s) = 1
  simp [sq32 h]; /-> ⊢ ¬s = 0 ∧ ¬√s = 0 -/ exact ⟨h.ne', by positivity⟩

def cen (s t : ℝ) (z w : X) : X := (s + t)⁻¹ • (t • z + s • w)
lemma NG_mul {s t} (hs : 0 < s) (ht : 0 < t) (z w) :
    mu (NG s z) (NG t w) = nd (s + t) (qq z w) • NG (s * t / (s + t)) (cen s t z w) := by
  ext x
  --> x : X  ⊢ ((mu (NG s z)) (NG t w)) x = (nd (s + t) (qq z w) • NG (s * t / (s + t)) (cen s t z w)) x
  simp only [mu_ap, smul_apply, smul_eq_mul, NG_ap hs, NG_ap ht, NG_ap (show 0 < s * t / (s + t) by positivity), nd,
    div_mul_div_comm, ← Real.exp_add]
  --> ⊢ exp (qq x z / s + qq x w / t) / (s * √s * (t * √t)) = exp (qq z w / (s + t) + qq x (cen s t z w) / (s * t / (s + t))) / ((s + t) * √(s + t) * (s * t / (s + t) * √(s * t / (s + t))))
  congr 1
  --> ⊢ exp (qq x z / s + qq x w / t) = exp (qq z w / (s + t) + qq x (cen s t z w) / (s * t / (s + t)))
  · congr 1; simp [qq, nsq, cen]; field_simp; ring
  --> ⊢ s * √s * (t * √t) = (s + t) * √(s + t) * (s * t / (s + t) * √(s * t / (s + t)))
  · rw [Real.sqrt_div (by positivity), Real.sqrt_mul hs.le]
    --> ⊢ s * √s * (t * √t) = (s + t) * √(s + t) * (s * t / (s + t) * (√s * √t / √(s + t)))
    have : 0 < √(s + t) := by positivity
    field_simp
lemma NG_ip {s t} (hs : 0 < s) (ht : 0 < t) (z w) : ip (NG s z) (NG t w) = nd (s + t) (qq z w) := by
  simp only [ip_def, ← mu_ap, NG_mul hs ht, smul_apply, smul_eq_mul, integral_const_mul]
  --> ⊢ nd (s + t) (qq z w) * ∫ (a : X), (NG (s * t / (s + t)) (cen s t z w)) a = nd (s + t) (qq z w)
  rw [NG_int (by positivity), mul_one]

lemma qq_line (x z : X) (d) : HasDerivAt (fun t : ℝ => qq (x + t • ev d) z) (-2 * π * (x - z) (fi d)) 0 := by
  have : (fun t : ℝ => qq (x + t • ev d) z) = fun t => qq x z + (-2 * π * (x - z) (fi d)) * t - π * t ^ 2 := by
    funext t; simp only [qq, add_sub_right_comm x, norm_add_sq_real]
    --> t : ℝ
    --> ⊢ -π * (‖x - z‖ ^ 2 + 2 * ⟪x - z, t • ev d⟫ + ‖t • ev d‖ ^ 2) = -π * ‖x - z‖ ^ 2 + -2 * π * (x - z).ofLp (fi d) * t - π * t ^ 2
    simp [ev, norm_smul, real_inner_smul_right, EuclideanSpace.inner_single_right]; /-> ⊢ -(π * (‖x - z‖ ^ 2 + 2 * (t * (x.ofLp (fi d) - z.ofLp (fi d))) + t ^ 2)) = -(π * ‖x - z‖ ^ 2) + -(2 * π * (x.ofLp (fi d) - z.ofLp (fi d)) * t) - π * t ^ 2 -/ ring
  rw [this]
  --> ⊢ HasDerivAt (fun t => qq x z + -2 * π * (x - z).ofLp (fi d) * t - π * t ^ 2) (-2 * π * (x - z).ofLp (fi d)) 0
  exact ((((hasDerivAt_id (0 : ℝ)).const_mul _).const_add _).sub ((hasDerivAt_pow 2 (0 : ℝ)).const_mul π)).congr_deriv (by simp)

lemma dd_poly {s} (z : X) (e : ℕ) (a b c g : ℝ) (f : Sz)
    (h : ∀ x, f x = (a + b * qq x z) * (c + g * (x - z) (fi e)) * nd s (qq x z)) (d : ℕ) (x : X) :
    dd d f x = (-2 * π * (x - z) (fi d) * (b + (a + b * qq x z) / s) * (c + g * (x - z) (fi e))
      + (a + b * qq x z) * g * (if fi e = fi d then 1 else 0)) * nd s (qq x z) := by
  apply dd_eq
  --> ⊢ HasDerivAt (fun t => f (x + t • ev d)) (… * nd s (qq x z)) 0
  have h1 := qq_line x z d
  --> h1 : HasDerivAt (fun t => qq (x + t • ev d) z) (-2 * π * (x - z).ofLp (fi d)) 0
  have h2 : HasDerivAt (fun t : ℝ => (x + t • ev d - z) (fi e)) (if fi e = fi d then 1 else 0) 0 :=
    ((((hasDerivAt_id (0 : ℝ)).mul_const (ev d (fi e))).const_add (x (fi e))).sub_const (z (fi e))).congr_deriv (by simp [ev])
  simp only [h, nd]
  --> ⊢ HasDerivAt (fun t => (a + b * qq (x + t • ev d) z) * (c + g * (x + t • ev d - z).ofLp (fi e)) * (exp (qq (x + t • ev d) z / s) / (s * √s))) (… * (exp (qq x z / s) / (s * √s))) 0
  refine ((((h1.const_mul b).const_add a).fun_mul ((h2.const_mul g).const_add c)).fun_mul ((h1.div_const s).exp.div_const (s * √s))).congr_deriv ?_
  --> ⊢ (b * (-2 * π * (x - z).ofLp (fi d)) * (c + g * (x + 0 • ev d - z).ofLp (fi e)) + (a + b * qq (x + 0 • ev d) z) * (g * if fi e = fi d then 1 else 0)) * (exp (qq (x + 0 • ev d) z / s) / (s * √s)) + (a + b * qq (x + 0 • ev d) z) * (c + g * (x + 0 • ev d - z).ofLp (fi e)) * (exp (qq (x + 0 • ev d) z / s) * (-2 * π * (x - z).ofLp (fi d) / s) / (s * √s)) = … * (exp (qq x z / s) / (s * √s))
  simp only [zero_smul, add_zero]; /-> ⊢ (b * (-2 * π * (x - z).ofLp (fi d)) * (c + g * (x - z).ofLp (fi e)) + (a + b * qq x z) * (g * if fi e = fi d then 1 else 0)) * (exp (qq x z / s) / (s * √s)) + (a + b * qq x z) * (c + g * (x - z).ofLp (fi e)) * (exp (qq x z / s) * (-2 * π * (x - z).ofLp (fi d) / s) / (s * √s)) = … -/ ring

lemma dd_NG {s} (h : 0 < s) (z d x) : dd d (NG s z) x = -2 * π / s * (x - z) (fi d) * nd s (qq x z) := by
  rw [dd_poly (s := s) z 0 1 0 1 0 _ fun x => by simp [NG_ap h]]; /-> ⊢ (-2 * π * (x - z).ofLp (fi d) * (0 + (1 + 0 * qq x z) / s) * (1 + 0 * (x - z).ofLp (fi 0)) + (1 + 0 * qq x z) * 0 * if fi 0 = fi d then 1 else 0) * nd s (qq x z) = … -/ ring
lemma dd_dd_NG {s} (h : 0 < s) (z d e x) : dd d (dd e (NG s z)) x =
    2 * π / s * (2 * π / s * (x - z) (fi d) * (x - z) (fi e) - if fi e = fi d then 1 else 0) * nd s (qq x z) := by
  rw [dd_poly (s := s) z e 1 0 0 (-2 * π / s) _ fun x => by rw [dd_NG h]; ring]; /-> ⊢ (-2 * π * (x - z).ofLp (fi d) * (0 + (1 + 0 * qq x z) / s) * (0 + -2 * π / s * (x - z).ofLp (fi e)) + (1 + 0 * qq x z) * (-2 * π / s) * if fi e = fi d then 1 else 0) * nd s (qq x z) = … -/ ring
lemma qq_eq (x z : X) : qq x z = -π * ((x - z) (fi 0) ^ 2 + (x - z) (fi 1) ^ 2 + (x - z) (fi 2) ^ 2) := by rw [qq, nsq]; /-> ⊢ -π * ((x - z).ofLp 0 ^ 2 + (x - z).ofLp 1 ^ 2 + (x - z).ofLp 2 ^ 2) = … -/ rfl
lemma lap_ap (f : Sz) (x) : lap f x = dd 0 (dd 0 f) x + dd 1 (dd 1 f) x + dd 2 (dd 2 f) x := by
  simp [lap_eq, sum_range_succ]
lemma lap_NG {s} (h : 0 < s) (z x) : lap (NG s z) x = -2 * π / s * (3 + 2 * qq x z / s) * nd s (qq x z) := by
  simp only [lap_ap, dd_dd_NG h, if_true]; generalize nd s _ = n; rw [qq_eq]; /-> n : ℝ  ⊢ 2 * π / s * (2 * π / s * (x - z).ofLp (fi 0) * (x - z).ofLp (fi 0) - 1) * n + 2 * π / s * (2 * π / s * (x - z).ofLp (fi 1) * (x - z).ofLp (fi 1) - 1) * n + 2 * π / s * (2 * π / s * (x - z).ofLp (fi 2) * (x - z).ofLp (fi 2) - 1) * n = -2 * π / s * (3 + 2 * (-π * ((x - z).ofLp (fi 0) ^ 2 + (x - z).ofLp (fi 1) ^ 2 + (x - z).ofLp (fi 2) ^ 2)) / s) * n -/ ring
lemma dd_lap_NG {s} (h : 0 < s) (z d x) : dd d (lap (NG s z)) x = (2 * π / s) ^ 2 * (5 + 2 * qq x z / s) * (x - z) (fi d) * nd s (qq x z) := by
  rw [dd_poly (s := s) z 0 3 (2 / s) (-2 * π / s) 0 _ fun x => by rw [lap_NG h]; ring]; /-> ⊢ (-2 * π * (x - z).ofLp (fi d) * (2 / s + (3 + 2 / s * qq x z) / s) * (-2 * π / s + 0 * (x - z).ofLp (fi 0)) + (3 + 2 / s * qq x z) * 0 * if fi 0 = fi d then 1 else 0) * nd s (qq x z) = … -/ ring
lemma lap_lap_NG {s} (h : 0 < s) (z x) : lap (lap (NG s z)) x = (2 * π / s) ^ 2 * (15 + 20 * (qq x z / s) + 4 * (qq x z / s) ^ 2) * nd s (qq x z) := by
  have := fun d => dd_poly (s := s) z d 5 (2 / s) 0 ((2 * π / s) ^ 2) (dd d (lap (NG s z))) (fun x => by rw [dd_lap_NG h]; ring) d x
  --> this : ∀ (d : ℕ), ((dd d) ((dd d) (lap (NG s z)))) x = (-2 * π * (x - z).ofLp (fi d) * (2 / s + (5 + 2 / s * qq x z) / s) * (0 + (2 * π / s) ^ 2 * (x - z).ofLp (fi d)) + (5 + 2 / s * qq x z) * (2 * π / s) ^ 2 * if fi d = fi d then 1 else 0) * nd s (qq x z)
  simp only [lap_ap, this, if_true]; generalize nd s _ = n; rw [qq_eq]; /-> n : ℝ  ⊢ (long) -/ ring

/-! ### The Fourier transform -/
section
open FourierTransform
def cx : Sz →L[ℝ] SchwartzMap X ℂ := SchwartzMap.postcompCLM Complex.ofRealCLM
def FT : Sz →ₗ[ℝ] SchwartzMap X ℂ := ((SchwartzMap.fourierTransformCLM ℝ).comp cx).toLinearMap
lemma FT_eq (f) : FT f = 𝓕 (cx f) := rfl
lemma cx_ap (f x) : cx f x = (f x : ℂ) := rfl
lemma FT_dd (d f k) : FT (dd d f) k = 2 * π * Complex.I * (⟪k, ev d⟫ : ℝ) * FT f k := by
  have : cx (dd d f) = LineDeriv.lineDerivOp (ev d) (cx f) := by
    ext x
    --> x : X  ⊢ (cx ((dd d) f)) x = (LineDeriv.lineDerivOp (ev d) (cx f)) x
    rw [SchwartzMap.lineDerivOp_apply_eq_fderiv, ((cx f).hasFDerivAt x).unique (Complex.ofRealCLM.hasFDerivAt.comp x (f.hasFDerivAt x))]; /-> ⊢ (cx ((dd d) f)) x = (Complex.ofRealCLM ∘SL fderiv ℝ (⇑f) x) (ev d) -/ rfl
  have ht : (inner ℝ · (ev d)).HasTemperateGrowth := ((innerSL ℝ).flip (ev d)).hasTemperateGrowth
  rw [FT_eq, this, SchwartzMap.fourier_lineDerivOp_eq]
  --> ⊢ ((2 * ↑π * Complex.I) • (SchwartzMap.smulLeftCLM ℂ fun x => ⟪x, ev d⟫) (𝓕 (cx f))) k = …
  simp [ht, FT_eq, mul_assoc]
lemma FT_NG {s} (h : 0 < s) (z k) : FT (NG s z) k = exp (-π * s * ‖k‖ ^ 2) * Complex.exp ((-2 * π * ⟪z, k⟫ : ℝ) * Complex.I) := by
  rw [FT_eq, SchwartzMap.fourier_coe, Real.fourier_eq', ← integral_add_right_eq_self _ z]
  --> ⊢ ∫ (x : X), Complex.exp (↑(-2 * π * ⟪x + z, k⟫) * Complex.I) • (cx (NG s z)) (x + z) ∂volume = …
  have h1 := GaussianFourier.integral_cexp_neg_mul_sq_norm_add (b := (π / s : ℝ)) (by rw [Complex.ofReal_re]; positivity) (-2 * π * Complex.I) k
  --> h1 : ∫ (v : X), Complex.exp (-↑(π / s) * ↑‖v‖ ^ 2 + -2 * ↑π * Complex.I * ↑⟪k, v⟫) = (↑π / ↑(π / s)) ^ (↑(Module.finrank ℝ X) / 2) * Complex.exp ((-2 * ↑π * Complex.I) ^ 2 * ↑‖k‖ ^ 2 / (4 * ↑(π / s)))
  have hs : (s : ℂ) ≠ 0 := mod_cast h.ne'
  have hs' : ((√s : ℝ) : ℂ) ≠ 0 := mod_cast (Real.sqrt_pos.2 h).ne'
  have hp : ((π : ℝ) : ℂ) ≠ 0 := mod_cast Real.pi_ne_zero
  have h2 : (((π : ℝ) : ℂ) / (π / s : ℝ)) ^ (Module.finrank ℝ X / 2 : ℂ) = (s * √s : ℝ) := by
    rw [← sq32 h, Complex.ofReal_cpow h.le]; /-> ⊢ (↑π / ↑(π / s)) ^ (↑(Module.finrank ℝ X) / 2) = ↑s ^ ↑(3 / 2) -/ simp
  calc _ = ∫ v : X, Complex.exp (-(π / s : ℝ) * ‖v‖ ^ 2 + -2 * π * Complex.I * ⟪k, v⟫) * (Complex.exp ((-2 * π * ⟪z, k⟫ : ℝ) * Complex.I) / (s * √s : ℝ)) := by
        congr 1; funext v
        --> v : X  ⊢ Complex.exp (↑(-2 * π * ⟪v + z, k⟫) * Complex.I) • (cx (NG s z)) (v + z) = …
        simp only [cx_ap, NG_ap h, nd, qq, add_sub_cancel_right, inner_add_left, real_inner_comm v, smul_eq_mul]; push_cast
        --> ⊢ Complex.exp (-2 * ↑π * (↑⟪v, k⟫ + ↑⟪z, k⟫) * Complex.I) * (Complex.exp (-↑π * ↑‖v‖ ^ 2 / ↑s) / (↑s * ↑√s)) = Complex.exp (-(↑π / ↑s) * ↑‖v‖ ^ 2 + -2 * ↑π * Complex.I * ↑⟪v, k⟫) * (Complex.exp (-2 * ↑π * ↑⟪z, k⟫ * Complex.I) / (↑s * ↑√s))
        simp only [← mul_div_assoc, ← Complex.exp_add]; congr 2; /-> ⊢ -2 * ↑π * (↑⟪v, k⟫ + ↑⟪z, k⟫) * Complex.I + -↑π * ↑‖v‖ ^ 2 / ↑s = -(↑π / ↑s) * ↑‖v‖ ^ 2 + -2 * ↑π * Complex.I * ↑⟪v, k⟫ + -2 * ↑π * ↑⟪z, k⟫ * Complex.I -/ ring
    _ = _ := by
        rw [integral_mul_const, h1, h2, Complex.ofReal_exp]
        --> ⊢ ↑(s * √s) * Complex.exp ((-2 * ↑π * Complex.I) ^ 2 * ↑‖k‖ ^ 2 / (4 * ↑(π / s))) * … = Complex.exp ↑(-π * s * ‖k‖ ^ 2) * …
        have : (-2 * π * Complex.I) ^ 2 * ‖k‖ ^ 2 / (4 * (π / s : ℝ)) = ((-π * s * ‖k‖ ^ 2 : ℝ) : ℂ) := by
          push_cast; simp only [mul_pow, Complex.I_sq]; field_simp; /-> ⊢ -(2 ^ 2 * ↑‖k‖ ^ 2) = -(↑‖k‖ ^ 2 * 4) -/ ring
        rw [this]; push_cast; /-> ⊢ ↑s * ↑√s * Complex.exp (-↑π * ↑s * ↑‖k‖ ^ 2) * (Complex.exp (-2 * ↑π * ↑⟪z, k⟫ * Complex.I) / (↑s * ↑√s)) = Complex.exp (-↑π * ↑s * ↑‖k‖ ^ 2) * Complex.exp (-2 * ↑π * ↑⟪z, k⟫ * Complex.I) -/ field_simp
lemma FT_int (f g : Sz) : Integrable fun k => inner ℂ (FT f k) (FT g k) :=
  (SchwartzMap.pairing (ContinuousLinearMap.mul ℝ ℂ) (FT g) ((FT f).postcompCLM Complex.conjCLE.toContinuousLinearMap)).integrable
lemma planch (f g : Sz) : ∫ k, inner ℂ (FT f k) (FT g k) = (ip f g : ℝ) := by
  rw [FT_eq, FT_eq, SchwartzMap.integral_inner_fourier_fourier, ip_def, ← integral_complex_ofReal]
  --> ⊢ ∫ (x : X), inner ℂ ((cx f) x) ((cx g) x) = ∫ (x : X), ↑(f x * g x)
  simp [cx_ap, mul_comm]
lemma planch' (f g : Sz) : HasI (fun _ => 1) (fun k => ⟪FT f k, FT g k⟫) (ip f g) := by
  simp only [HasI, one_mul]
  --> ⊢ Integrable (fun x => ⟪(FT f) x, (FT g) x⟫) volume ∧ (ip f) g = ∫ (x : X), ⟪(FT f) x, (FT g) x⟫
  refine ⟨(FT_int f g).re, ((integral_re (FT_int f g)).trans ?_).symm⟩
  --> ⊢ RCLike.re (∫ (x : X), inner ℂ ((FT f) x) ((FT g) x)) = (ip f) g
  rw [planch]; /-> ⊢ RCLike.re ↑((ip f) g) = (ip f) g -/ rfl

def Heat (t : ℝ) (f g : Sz) : Prop := ∀ k, FT g k = exp (-π * t * ‖k‖ ^ 2) * FT f k
lemma Heat.val {s f g} (h : Heat s f g) (hs : 0 < s) (z) : ip (NG s z) f = g z := by
  apply Complex.ofReal_injective
  --> ⊢ ↑((ip (NG s z)) f) = ↑(g z)
  have : cx g = 𝓕⁻ (FT g) := by rw [FT_eq]; /-> ⊢ cx g = 𝓕⁻ (𝓕 (cx g)) -/ simp
  rw [← planch, ← cx_ap, this, SchwartzMap.fourierInv_coe, Real.fourierInv_eq']
  --> ⊢ ∫ (k : X), inner ℂ ((FT (NG s z)) k) ((FT f) k) = ∫ (v : X), Complex.exp (↑(2 * π * ⟪v, z⟫) * Complex.I) • (FT g) v
  congr 1; funext k
  --> k : X
  --> ⊢ inner ℂ ((FT (NG s z)) k) ((FT f) k) = Complex.exp (↑(2 * π * ⟪k, z⟫) * Complex.I) • (FT g) k
  simp only [h k, FT_NG hs, RCLike.inner_apply, map_mul, Complex.conj_ofReal, ← Complex.exp_conj, Complex.conj_I, smul_eq_mul, real_inner_comm z]
  --> ⊢ (FT f) k * (↑(exp (-π * s * ‖k‖ ^ 2)) * Complex.exp (↑(-2 * π * ⟪z, k⟫) * -Complex.I)) = Complex.exp (↑(2 * π * ⟪z, k⟫) * Complex.I) * (↑(exp (-π * s * ‖k‖ ^ 2)) * (FT f) k)
  push_cast; /-> ⊢ (FT f) k * (Complex.exp (-↑π * ↑s * ↑‖k‖ ^ 2) * Complex.exp (-2 * ↑π * ↑⟪z, k⟫ * -Complex.I)) = Complex.exp (2 * ↑π * ↑⟪z, k⟫ * Complex.I) * (Complex.exp (-↑π * ↑s * ↑‖k‖ ^ 2) * (FT f) k) -/ ring_nf
end
attribute [irreducible] FT dd

lemma Heat.dd {t f g} (h : Heat t f g) (d) : Heat t (dd d f) (dd d g) := fun k => by rw [FT_dd, FT_dd, h k]; /-> ⊢ 2 * ↑π * Complex.I * ↑⟪k, ev d⟫ * (↑(exp (-π * t * ‖k‖ ^ 2)) * (FT f) k) = ↑(exp (-π * t * ‖k‖ ^ 2)) * (2 * ↑π * Complex.I * ↑⟪k, ev d⟫ * (FT f) k) -/ ring
lemma Heat.smul {t f g} (h : Heat t f g) (c : ℝ) : Heat t (c • f) (c • g) := fun k => by
  --> ⊢ (FT (c • g)) k = ↑(exp (-π * t * ‖k‖ ^ 2)) * (FT (c • f)) k
  simp only [map_smul, smul_apply, h k, mul_smul_comm]
lemma Heat.sum {t n} {f g : ℕ → Sz} (h : ∀ i < n, Heat t (f i) (g i)) : Heat t (∑ i ∈ range n, f i) (∑ i ∈ range n, g i) := fun k => by
  --> ⊢ (FT (∑ i ∈ range n, g i)) k = ↑(exp (-π * t * ‖k‖ ^ 2)) * (FT (∑ i ∈ range n, f i)) k
  simp only [map_sum, _root_.sum_apply, mul_sum]; /-> ⊢ ∑ i ∈ range n, (FT (g i)) k = ∑ i ∈ range n, ↑(exp (-π * t * ‖k‖ ^ 2)) * (FT (f i)) k -/ exact sc fun i hi => h i hi k
lemma heat_NG {s t} (hs : 0 < s) (ht : 0 ≤ t) (z) : Heat t (NG s z) (NG (s + t) z) := fun k => by
  --> ⊢ (FT (NG (s + t) z)) k = ↑(exp (-π * t * ‖k‖ ^ 2)) * (FT (NG s z)) k
  rw [FT_NG hs, FT_NG (by positivity), ← mul_assoc, ← Complex.ofReal_mul, ← Real.exp_add]; congr 3; /-> ⊢ -π * (s + t) * ‖k‖ ^ 2 = -π * t * ‖k‖ ^ 2 + -π * s * ‖k‖ ^ 2 -/ ring

/-- 0, 1, 2: a derivative. 3: nothing. Otherwise the Laplacian. -/
def op (n : ℕ) (f : Sz) : Sz := if n = 3 then f else if n < 3 then dd n f else lap f
lemma Heat.lap {t f g} (h : Heat t f g) : Heat t (lap f) (lap g) := by
  simp only [lap_eq]; /-> ⊢ Heat t (∑ d ∈ range 3, (Sol.dd d) ((Sol.dd d) f)) (∑ d ∈ range 3, (Sol.dd d) ((Sol.dd d) g)) -/ exact Heat.sum fun d _ => (h.dd d).dd d
lemma Heat.op {t f g} (h : Heat t f g) (n) : Heat t (op n f) (op n g) := by
  unfold Sol.op; split_ifs; /-> h✝ : n = 3  ⊢ Heat t f g -/ exacts [h, h.dd n, h.lap]

def pol (n m : ℕ) (k u x y : ℝ) : ℝ :=
  if n = 3 then (if m < 3 then -k * y else -k * (3 + 2 * u))
  else if n < 3 then (if m = 3 then k * x else if m < 3 then k * ((if n = m then 1 else 0) - k * x * y) else -k * k * x * (5 + 2 * u))
  else (if m = 3 then -k * (3 + 2 * u) else if m < 3 then k * k * y * (5 + 2 * u) else k * k * (15 + u * (20 + 4 * u)))
def ova (n m : ℕ) (s q x y : ℝ) : ℝ := if n = 3 ∧ m = 3 then nd s q else pol n m (2 * π / s) (q / s) x y * nd s q

lemma op_ip {s t} (hs : 0 < s) (ht : 0 < t) (n m z w) :
    ip (op n (NG s z)) (op m (NG t w)) = ova n m (s + t) (qq z w) ((z - w) (fi n)) ((z - w) (fi m)) := by
  have H := (heat_NG ht hs.le w).op m
  --> H : Heat s (op m (NG t w)) (op m (NG (t + s) w))
  rw [add_comm] at H
  --> H : Heat s (op m (NG t w)) (op m (NG (s + t) w))
  have h : 0 < s + t := by positivity
  have e : ip (op n (NG s z)) (op m (NG t w)) = (if n < 3 then -1 else 1) * op n (op m (NG (s + t) w)) z := by
    rw [← (H.op n).val hs]; generalize op m _ = f
    --> f : Sz  ⊢ (ip (op n (NG s z))) f = (if n < 3 then -1 else 1) * (ip (NG s z)) (op n f)
    unfold op; /-> ⊢ (ip (if n = 3 then NG s z else if n < 3 then (dd n) (NG s z) else lap (NG s z))) f = (if n < 3 then -1 else 1) * (ip (NG s z)) (if n = 3 then f else if n < 3 then (dd n) f else lap f) -/ split_ifs <;> first | omega | simp [ip_dd, lap_eq]
  rw [e]; unfold op ova pol
  have c : ∀ n : ℕ, n = 3 ∨ (n ≠ 3 ∧ n < 3) ∨ (n ≠ 3 ∧ ¬ n < 3) := by omega
  rcases c n with a | ⟨a, a'⟩ | a <;> rcases c m with b | ⟨b, b'⟩ | b <;>
    simp only [*, if_true, if_false, lt_irrefl, and_self, and_true, true_and, NG_ap h, dd_NG h, dd_dd_NG h, lap_NG h, dd_lap_NG h, lap_lap_NG h]
  --> a : n = 3;  b : m = 3  ⊢ 1 * nd (s + t) (qq z w) = nd (s + t) (qq z w)
  all_goals try ring1
  --> a : n ≠ 3;  a' : n < 3;  b : m ≠ 3;  b' : m < 3
  --> ⊢ -1 * (2 * π / (s + t) * (2 * π / (s + t) * (z - w).ofLp (fi n) * (z - w).ofLp (fi m) - if fi m = fi n then 1 else 0) * nd (s + t) (qq z w)) = 2 * π / (s + t) * ((if n = m then 1 else 0) - 2 * π / (s + t) * (z - w).ofLp (fi n) * (z - w).ofLp (fi m)) * nd (s + t) (qq z w)
  · simp only [fi_inj b' a', eq_comm (a := m)]; /-> ⊢ -1 * (2 * π / (s + t) * (… - if n = m then 1 else 0) * nd (s + t) (qq z w)) = … -/ ring
  --> a : n ≠ 3 ∧ ¬n < 3;  b : m ≠ 3;  b' : m < 3
  --> ⊢ 1 * (lap ((dd m) (NG (s + t) w))) z = 2 * π / (s + t) * (2 * π / (s + t)) * (z - w).ofLp (fi m) * (5 + 2 * (qq z w / (s + t))) * nd (s + t) (qq z w)
  · have := (((heat_NG ht hs.le w).dd m).lap).val hs z
    --> this : (ip (NG s z)) (lap ((dd m) (NG t w))) = (lap ((dd m) (NG (t + s) w))) z
    rw [add_comm] at this
    --> this : (ip (NG s z)) (lap ((dd m) (NG t w))) = (lap ((dd m) (NG (s + t) w))) z
    have e2 : ip (NG s z) (lap (dd m (NG t w))) = -ip (NG t w) (dd m (lap (NG s z))) := by
      rw [ip_comm (NG t w)]; /-> ⊢ (ip (NG s z)) (lap ((dd m) (NG t w))) = -(ip ((dd m) (lap (NG s z)))) (NG t w) -/ simp [lap_eq, ip_dd]
    rw [← this, e2, ((heat_NG hs ht.le z).lap.dd m).val ht, dd_lap_NG h, qq_comm]; simp; /-> ⊢ -((2 * π / (s + t)) ^ 2 * (5 + 2 * qq z w / (s + t)) * (w.ofLp (fi m) - z.ofLp (fi m)) * nd (s + t) (qq z w)) = 2 * π / (s + t) * (2 * π / (s + t)) * (z.ofLp (fi m) - w.ofLp (fi m)) * (5 + 2 * (qq z w / (s + t))) * nd (s + t) (qq z w) -/ ring

lemma heat_bound {n : ℕ} {c t : ℕ → ℝ} {b g : ℝ} (h : ∀ r : ℝ, 0 ≤ r → 1 ≤ (b / 2 * r ^ 2 + g) * ∑ m ∈ range n, c m * exp (-(t m / (4 * π)) * r ^ 2))
    (hb : 0 ≤ b) (hg : 0 < g) {e : Sz} {E : ℕ → Sz} (H : ∀ m < n, Heat (t m) e (E m)) (f : Sz) :
    2 * ip e f - ∑ m ∈ range n, c m * ip e (E m) ≤ b / 2 * ∑ d ∈ range 3, ip (dd d f) (dd d f) + g * ip f f := by
  refine (((planch' e f).mul 2).sub (HasI.sum _ fun m => (planch' e (E m)).mul (c m))).le
    (((HasI.sum _ fun d => planch' (dd d f) (dd d f)).mul _).add ((planch' f f).mul g)) (fun _ => zero_le_one) fun k => ?_
  --> k : X
  --> ⊢ 2 * ⟪(FT e) k, (FT f) k⟫ - ∑ i ∈ range n, c i * ⟪(FT e) k, (FT (E i)) k⟫ ≤ b / 2 * ∑ i ∈ range 3, ⟪(FT ((dd i) f)) k, (FT ((dd i) f)) k⟫ + g * ⟪(FT f) k, (FT f) k⟫
  have e1 : ∑ m ∈ range n, c m * ⟪FT e k, FT (E m) k⟫ = (∑ m ∈ range n, c m * exp (-(t m / (4 * π)) * (2 * π * ‖k‖) ^ 2)) * ‖FT e k‖ ^ 2 := by
    rw [sum_mul]; refine sc fun m hm => ?_
    --> m : ℕ;  hm : m < n
    --> ⊢ c m * ⟪(FT e) k, (FT (E m)) k⟫ = c m * exp (-(t m / (4 * π)) * (2 * π * ‖k‖) ^ 2) * ‖(FT e) k‖ ^ 2
    rw [H m hm k, ← Complex.real_smul, real_inner_smul_right, real_inner_self_eq_norm_sq, ← mul_assoc]; congr 3; field_simp; /-> ⊢ -(t m * ‖k‖ ^ 2 * 4) = -(t m * ‖k‖ ^ 2 * 2 ^ 2) -/ ring
  have e2 : ∑ d ∈ range 3, ⟪FT (dd d f) k, FT (dd d f) k⟫ = (2 * π * ‖k‖) ^ 2 * ‖FT f k‖ ^ 2 := by
    simp [FT_dd, mul_pow, nsq, sum_range_succ, ev, EuclideanSpace.inner_single_right, fi]; /-> ⊢ 2 ^ 2 * π ^ 2 * k.ofLp 0 ^ 2 * ‖(FT f) k‖ ^ 2 + 2 ^ 2 * π ^ 2 * k.ofLp 1 ^ 2 * ‖(FT f) k‖ ^ 2 + 2 ^ 2 * π ^ 2 * k.ofLp 2 ^ 2 * ‖(FT f) k‖ ^ 2 = 2 ^ 2 * π ^ 2 * (k.ofLp 0 ^ 2 + k.ofLp 1 ^ 2 + k.ofLp 2 ^ 2) * ‖(FT f) k‖ ^ 2 -/ ring
  have h1 := h (2 * π * ‖k‖) (by positivity)
  --> h1 : 1 ≤ (b / 2 * (2 * π * ‖k‖) ^ 2 + g) * ∑ m ∈ range n, c m * exp (-(t m / (4 * π)) * (2 * π * ‖k‖) ^ 2)
  have h2 := real_inner_le_norm (FT e k) (FT f k)
  --> h2 : ⟪(FT e) k, (FT f) k⟫ ≤ ‖(FT e) k‖ * ‖(FT f) k‖
  rw [e1, e2, real_inner_self_eq_norm_sq, ← mul_assoc, ← add_mul]
  --> ⊢ 2 * ⟪(FT e) k, (FT f) k⟫ - (∑ m ∈ range n, c m * exp (-(t m / (4 * π)) * (2 * π * ‖k‖) ^ 2)) * ‖(FT e) k‖ ^ 2 ≤ (b / 2 * (2 * π * ‖k‖) ^ 2 + g) * ‖(FT f) k‖ ^ 2
  have h3 : 0 < b / 2 * (2 * π * ‖k‖) ^ 2 + g := by positivity
  generalize b / 2 * (2 * π * ‖k‖) ^ 2 + g = A at *
  --> A : ℝ;  h1 : 1 ≤ A * ∑ m ∈ range n, c m * exp (-(t m / (4 * π)) * (2 * π * ‖k‖) ^ 2);  h3 : 0 < A
  --> ⊢ … ≤ A * ‖(FT f) k‖ ^ 2
  refine le_of_mul_le_mul_left ?_ h3
  --> ⊢ A * (2 * ⟪(FT e) k, (FT f) k⟫ - …) ≤ A * (A * ‖(FT f) k‖ ^ 2)
  nlinarith [sq_nonneg (A * ‖FT f k‖ - ‖FT e k‖), mul_le_mul_of_nonneg_left h1 (sq_nonneg ‖FT e k‖), mul_le_mul_of_nonneg_left h2 h3.le]

/-! ### The Gaussian Poincaré inequality -/
lemma gauss_dom {b : ℝ} (hb : 0 < b) : Dom fun x : ℝ => exp (-b * x ^ 2) := by
  refine ⟨by fun_prop, 1 + b⁻¹, by positivity, fun x => ?_⟩
  --> x : ℝ  ⊢ |(fun x => exp (-b * x ^ 2)) x| ≤ (1 + b⁻¹) * ρ x
  show _ ≤ _ * _⁻¹
  --> ⊢ |(fun x => exp (-b * x ^ 2)) x| ≤ (1 + b⁻¹) * (1 + x ^ 2)⁻¹
  rw [Real.abs_exp, le_mul_inv_iff₀ (by positivity), neg_mul, Real.exp_neg, inv_mul_le_iff₀ (by positivity)]
  --> ⊢ 1 + x ^ 2 ≤ exp (b * x ^ 2) * (1 + b⁻¹)
  refine le_trans ?_ (mul_le_mul_of_nonneg_right (Real.add_one_le_exp _) (by positivity))
  --> ⊢ 1 + x ^ 2 ≤ (b * x ^ 2 + 1) * (1 + b⁻¹)
  have : (b * x ^ 2 + 1) * (1 + b⁻¹) = 1 + x ^ 2 + (b * x ^ 2 + b⁻¹) := by field_simp; /-> ⊢ (b * x ^ 2 + 1) * (b + 1) = b * (1 + x ^ 2) + (b ^ 2 * x ^ 2 + 1) -/ ring
  rw [this]; /-> ⊢ 1 + x ^ 2 ≤ 1 + x ^ 2 + (b * x ^ 2 + b⁻¹) -/ exact le_add_of_nonneg_right (by positivity)

lemma poinc1 {b : ℝ} (hb : 0 < b) {f f' : ℝ → ℝ} (hd : ∀ x, HasDerivAt f (f' x) x) (h0 : f 0 = 0) (hf : Bd f) (hf' : Bd f') :
    2 * b * ∫ x, f x * (f x * exp (-b * x ^ 2)) ≤ ∫ x, f' x * (f' x * exp (-b * x ^ 2)) := by
  let h := dslope f 0
  have e : ∀ x, f x = x * h x := fun x => by simpa [h0] using (sub_smul_dslope f 0 x).symm
  have hc : Continuous h := continuousOn_univ.1 <| (continuousOn_dslope Filter.univ_mem).2
    ⟨fun x _ => (hd x).continuousAt.continuousWithinAt, (hd 0).differentiableAt⟩
  have e0 : h 0 = f' 0 := by simp [h, (hd 0).deriv]
  have hh : Bd h := by
    obtain ⟨_, C, hC⟩ := hf'
    --> left✝ : Measurable f';  C : ℝ;  hC : ∀ (x : ℝ), |f' x| ≤ C
    refine ⟨hc.measurable, C, fun x => ?_⟩
    --> x : ℝ  ⊢ |h x| ≤ C
    by_cases hx : x = 0
    --> hx : x = 0
    · rw [hx, e0]; /-> ⊢ |f' 0| ≤ C -/ exact hC 0
    --> hx : ¬x = 0
    have := convex_univ.norm_image_sub_le_of_norm_hasDerivWithin_le (fun x _ => (hd x).hasDerivWithinAt) (fun x _ => hC x) (Set.mem_univ 0) (Set.mem_univ x)
    --> this : ‖f x - f 0‖ ≤ C * ‖x - 0‖
    rw [h0, e x, sub_zero, sub_zero, norm_mul, mul_comm] at this
    --> this : ‖h x‖ * ‖x‖ ≤ C * ‖x‖
    exact le_of_mul_le_mul_right this (norm_pos_iff.2 hx)
  have d1 : ∀ x, HasDerivAt (fun x => f x ^ 2 / x) (2 * h x * f' x - h x ^ 2) x := fun x => by
    --> x : ℝ  ⊢ HasDerivAt (fun x => f x ^ 2 / x) (2 * h x * f' x - h x ^ 2) x
    by_cases hx : x = 0
    --> hx : x = 0
    · rw [hx, hasDerivAt_iff_tendsto_slope_zero, ← e0, show 2 * h 0 * h 0 - h 0 ^ 2 = h 0 ^ 2 by ring]
      --> ⊢ Filter.Tendsto (fun t => t⁻¹ • (f (0 + t) ^ 2 / (0 + t) - f 0 ^ 2 / 0)) (nhdsWithin 0 {0}ᶜ) (nhds (h 0 ^ 2))
      refine (((hc.tendsto 0).pow 2).mono_left nhdsWithin_le_nhds).congr' ?_
      --> ⊢ (fun x => h x ^ 2) =ᶠ[nhdsWithin 0 {0}ᶜ] fun t => t⁻¹ • (f (0 + t) ^ 2 / (0 + t) - f 0 ^ 2 / 0)
      filter_upwards [self_mem_nhdsWithin] with t (ht : t ≠ 0)
      --> t : ℝ;  ht : t ≠ 0  ⊢ h t ^ 2 = t⁻¹ • (f (0 + t) ^ 2 / (0 + t) - f 0 ^ 2 / 0)
      simp [e t]; /-> ⊢ h t ^ 2 = t⁻¹ * ((t * h t) ^ 2 / t) -/ field_simp
    --> hx : ¬x = 0
    · refine (((hd x).fun_pow 2).fun_div (hasDerivAt_id' x) hx).congr_deriv ?_
      --> ⊢ (↑2 * f x ^ (2 - 1) * f' x * x - f x ^ 2 * 1) / x ^ 2 = 2 * h x * f' x - h x ^ 2
      rw [e x]; norm_num; /-> ⊢ (2 * (x * h x) * f' x * x - (x * h x) ^ 2) / x ^ 2 = 2 * h x * f' x - h x ^ 2 -/ field_simp
  have G := gauss_dom hb
  --> G : Dom fun x => exp (-b * x ^ 2)
  have i1 := (hf.mul (hf.mul G)).int
  --> i1 : Integrable (fun x => f x * (f x * exp (-b * x ^ 2))) volume
  have i2 := (hf'.mul (hf'.mul G)).int
  --> i2 : Integrable (fun x => f' x * (f' x * exp (-b * x ^ 2))) volume
  have i3 := (((hh.mul (hf'.mul G)).int.const_mul 2).sub' (hh.mul (hh.mul G)).int).sub' (i1.const_mul (2 * b))
  --> i3 : Integrable (fun a => 2 * (h a * (f' a * exp (-b * a ^ 2))) - h a * (h a * exp (-b * a ^ 2)) - 2 * b * (f a * (f a * exp (-b * a ^ 2)))) volume
  have z := integral_eq_zero_of_hasDerivAt_of_integrable (f := fun x => f x ^ 2 / x * exp (-b * x ^ 2))
    (fun x => ((d1 x).fun_mul ((hasDerivAt_pow 2 x).const_mul (-b)).exp).congr_deriv (by
      --> x : ℝ
      --> ⊢ (2 * h x * f' x - h x ^ 2) * exp (-b * x ^ 2) + f x ^ 2 / x * (exp (-b * x ^ 2) * (-b * (↑2 * x ^ (2 - 1)))) = 2 * (h x * (f' x * exp (-b * x ^ 2))) - h x * (h x * exp (-b * x ^ 2)) - 2 * b * (f x * (f x * exp (-b * x ^ 2)))
      by_cases hx : x = 0
      --> hx : x = 0
      · simp [hx, h0]; /-> ⊢ 2 * h 0 * f' 0 - h 0 ^ 2 = 2 * (h 0 * f' 0) - h 0 * h 0 -/ ring
      --> hx : ¬x = 0
      · norm_num; field_simp; ring)) i3 ((hf.mul (hh.mul G)).int.congr (.of_forall fun x => by
      --> x : ℝ  ⊢ (fun x => f x * (h x * exp (-b * x ^ 2))) x = (fun x => f x ^ 2 / x * exp (-b * x ^ 2)) x
      by_cases hx : x = 0
      --> hx : x = 0
      · simp [hx, h0]
      --> hx : ¬x = 0
      · simp only [e x]; /-> ⊢ x * h x * (h x * exp (-b * x ^ 2)) = (x * h x) ^ 2 / x * exp (-b * x ^ 2) -/ field_simp))
  --> z : ∫ (x : ℝ), 2 * (h x * (f' x * exp (-b * x ^ 2))) - h x * (h x * exp (-b * x ^ 2)) - 2 * b * (f x * (f x * exp (-b * x ^ 2))) = 0
  rw [← sub_nonneg, ← integral_const_mul, ← integral_sub i2 (i1.const_mul _), ← z]
  --> ⊢ ∫ (x : ℝ), 2 * (h x * (f' x * exp (-b * x ^ 2))) - h x * (h x * exp (-b * x ^ 2)) - 2 * b * (f x * (f x * exp (-b * x ^ 2))) ≤ ∫ (a : ℝ), f' a * (f' a * exp (-b * a ^ 2)) - 2 * b * (f a * (f a * exp (-b * a ^ 2)))
  refine integral_mono i3 (i2.sub (i1.const_mul _)) fun x => ?_
  --> x : ℝ  ⊢ … ≤ f' x * (f' x * exp (-b * x ^ 2)) - 2 * b * (f x * (f x * exp (-b * x ^ 2)))
  nlinarith [mul_nonneg (sq_nonneg (f' x - h x)) (Real.exp_nonneg (-b * x ^ 2))]

lemma efron {V : Type} [SeminormedAddCommGroup V] [InnerProductSpace ℝ V] (P : Fin 3 → V →ₗ[ℝ] V)
    (ha : ∀ i x y, ⟪P i x, y⟫ = ⟪x, P i y⟫) (hi : ∀ i x, P i (P i x) = P i x) (hc : ∀ i j, i ≠ j → ∀ x, P i (P j x) = P j (P i x)) (x : V) :
    ⟪x, x⟫ - ⟪x, P 0 (P 1 (P 2 x))⟫ ≤ ∑ i, (⟪x, x⟫ - ⟪P i x, P i x⟫) := by
  have k : ∀ y : V, 0 ≤ ⟪y, y⟫ := fun _ => real_inner_self_nonneg
  have h1 := k (x - P 1 x - P 2 x + P 1 (P 2 x))
  --> h1 : 0 ≤ ⟪x - (P 1) x - (P 2) x + (P 1) ((P 2) x), x - (P 1) x - (P 2) x + (P 1) ((P 2) x)⟫
  have h2 := k (x - P 0 x - P 1 (P 2 x) + P 0 (P 1 (P 2 x)))
  --> h2 : 0 ≤ ⟪x - (P 0) x - (P 1) ((P 2) x) + (P 0) ((P 1) ((P 2) x)), x - (P 0) x - (P 1) ((P 2) x) + (P 0) ((P 1) ((P 2) x))⟫
  simp only [inner_add_left, inner_add_right, inner_sub_left, inner_sub_right, ha, hi, hc 1 0 (by decide), hc 2 0 (by decide),
    hc 2 1 (by decide), Fin.sum_univ_three] at h1 h2 ⊢
  --> h1 : 0 ≤ ⟪x, x⟫ - ⟪x, (P 1) x⟫ - ⟪x, (P 2) x⟫ + ⟪x, (P 1) ((P 2) x)⟫ - (⟪x, (P 1) x⟫ - ⟪x, (P 1) x⟫ - ⟪x, (P 1) ((P 2) x)⟫ + ⟪x, (P 1) ((P 2) x)⟫) - (⟪x, (P 2) x⟫ - ⟪x, (P 1) ((P 2) x)⟫ - ⟪x, (P 2) x⟫ + ⟪x, (P 1) ((P 2) x)⟫) + (⟪x, (P 1) ((P 2) x)⟫ - ⟪x, (P 1) ((P 2) x)⟫ - ⟪x, (P 1) ((P 2) x)⟫ + ⟪x, (P 1) ((P 2) x)⟫)
  --> h2 : 0 ≤ ⟪x, x⟫ - ⟪x, (P 0) x⟫ - ⟪x, (P 1) ((P 2) x)⟫ + ⟪x, (P 0) ((P 1) ((P 2) x))⟫ - (⟪x, (P 0) x⟫ - ⟪x, (P 0) x⟫ - ⟪x, (P 0) ((P 1) ((P 2) x))⟫ + ⟪x, (P 0) ((P 1) ((P 2) x))⟫) - (⟪x, (P 1) ((P 2) x)⟫ - ⟪x, (P 0) ((P 1) ((P 2) x))⟫ - ⟪x, (P 1) ((P 2) x)⟫ + ⟪x, (P 0) ((P 1) ((P 2) x))⟫) + (⟪x, (P 0) ((P 1) ((P 2) x))⟫ - ⟪x, (P 0) ((P 1) ((P 2) x))⟫ - ⟪x, (P 0) ((P 1) ((P 2) x))⟫ + ⟪x, (P 0) ((P 1) ((P 2) x))⟫)
  --> ⊢ … ≤ ⟪x, x⟫ - ⟪x, (P 0) x⟫ + (⟪x, x⟫ - ⟪x, (P 1) x⟫) + (⟪x, x⟫ - ⟪x, (P 2) x⟫)
  linarith

lemma poinc {s} (hs : 0 < s) (z : X) (f : Sz) :
    ip (NG s z) (mu f f) ≤ ip (NG s z) f ^ 2 + s / (2 * π) * ∑ d ∈ range 3, ip (NG s z) (mu (dd d f) (dd d f)) := by
  have hb : 0 < π / s := by positivity
  have hq : 0 < √s := by positivity
  obtain ⟨e, e2⟩ : ∃ e : Dm ℝ, ∀ x, e x * e x = exp (-(π / s) * x ^ 2) / √s :=
    ⟨(√√s)⁻¹ • Dm.mk _ (gauss_dom (half_pos hb)), fun x => by
      --> x : ℝ
      --> ⊢ ((√√s)⁻¹ • Dm.mk (fun x => exp (-(π / s / 2) * x ^ 2)) ⋯) x * ((√√s)⁻¹ • Dm.mk (fun x => exp (-(π / s / 2) * x ^ 2)) ⋯) x = exp (-(π / s) * x ^ 2) / √s
      simp only [Dm.smul_ap, Dm.mk_ap]
      --> ⊢ (√√s)⁻¹ * exp (-(π / s / 2) * x ^ 2) * ((√√s)⁻¹ * exp (-(π / s / 2) * x ^ 2)) = exp (-(π / s) * x ^ 2) / √s
      rw [mul_mul_mul_comm, ← mul_inv, Real.mul_self_sqrt hq.le, ← Real.exp_add]; /-> ⊢ (√s)⁻¹ * exp (-(π / s / 2) * x ^ 2 + -(π / s / 2) * x ^ 2) = exp (-(π / s) * x ^ 2) / √s -/ ring_nf⟩
  have he : ⟪e, e⟫ = 1 := by
    simp only [Dm.inner, e2, integral_div, integral_gaussian]
    --> ⊢ √(π / (π / s)) / √s = 1
    rw [div_div_cancel₀ Real.pi_ne_zero, div_self hq.ne']
  let E : Dm (Fin 3 → ℝ) := pf fun _ => e
  let L : Sz → Dm (Fin 3 → ℝ) := fun g => Mul (fun x : Fin 3 → ℝ => g (z + WithLp.toLp 2 x)) (g.dom.bd.comp (by fun_prop)) E
  have hE : ∀ x, E x * E x = NG s z (z + WithLp.toLp 2 x) := fun x => by
    --> x : Fin 3 → ℝ  ⊢ E x * E x = (NG s z) (z + WithLp.toLp 2 x)
    simp only [E, pf_ap, ← prod_mul_distrib, e2]
    --> ⊢ ∏ x_1, exp (-(π / s) * x x_1 ^ 2) / √s = (NG s z) (z + WithLp.toLp 2 x)
    simp only [NG_ap hs, nd, qq, add_sub_cancel_left, nsq, Fin.prod_univ_three, div_mul_div_comm, ← Real.exp_add, Real.mul_self_sqrt hs.le]
    --> ⊢ exp (-(π / s) * x 0 ^ 2 + -(π / s) * x 1 ^ 2 + -(π / s) * x 2 ^ 2) / (s * √s) = exp (-π * (x 0 ^ 2 + x 1 ^ 2 + x 2 ^ 2) / s) / (s * √s)
    congr 2; /-> ⊢ -(π / s) * x 0 ^ 2 + -(π / s) * x 1 ^ 2 + -(π / s) * x 2 ^ 2 = -π * (x 0 ^ 2 + x 1 ^ 2 + x 2 ^ 2) / s -/ ring
  have cv : ∀ g : Sz, ip (NG s z) g = ∫ x, E x * E x * g (z + WithLp.toLp 2 x) := fun g => by
    --> g : Sz  ⊢ (ip (NG s z)) g = ∫ (x : Fin 3 → ℝ), E x * E x * g (z + WithLp.toLp 2 x)
    simp only [hE]
    --> ⊢ (ip (NG s z)) g = ∫ (x : Fin 3 → ℝ), (NG s z) (z + WithLp.toLp 2 x) * g (z + WithLp.toLp 2 x)
    rw [ip_def, ← integral_add_left_eq_self _ z]
    --> ⊢ ∫ (x : X), (NG s z) (z + x) * g (z + x) ∂volume = …
    exact ((PiLp.volume_preserving_toLp (Fin 3)).integral_comp (MeasurableEquiv.toLp 2 _).measurableEmbedding _).symm
  have c1 : ∀ g, ip (NG s z) (mu g g) = ⟪L g, L g⟫ := fun g => by
    --> g : Sz  ⊢ (ip (NG s z)) ((mu g) g) = ⟪L g, L g⟫
    rw [cv, Dm.inner]; congr 1; funext x; simp [L]; /-> x : Fin 3 → ℝ  ⊢ E x * E x * (g (z + WithLp.toLp 2 x) * g (z + WithLp.toLp 2 x)) = g (z + WithLp.toLp 2 x) * E x * (g (z + WithLp.toLp 2 x) * E x) -/ ring
  have c2 : ip (NG s z) f = ⟪L f, E⟫ := by
    rw [cv, Dm.inner]; congr 1; funext x; simp [L]; /-> x : Fin 3 → ℝ  ⊢ E x * E x * f (z + WithLp.toLp 2 x) = f (z + WithLp.toLp 2 x) * E x * E x -/ ring
  have up : ∀ x i y, E (update x i y) = e y * ∏ k ∈ univ.erase i, e (x k) := fun x i y => by
    --> x : Fin 3 → ℝ;  i : Fin 3;  y : ℝ  ⊢ E (update x i y) = e y * ∏ k ∈ univ.erase i, e (x k)
    simp only [E, pf_ap]
    --> ⊢ ∏ i_1, e (update x i y i_1) = e y * ∏ k ∈ univ.erase i, e (x k)
    rw [← mul_prod_erase _ _ (mem_univ i), update_self]; congr 1
    --> ⊢ ∏ x_1 ∈ univ.erase i, e (update x i y x_1) = ∏ k ∈ univ.erase i, e (x k)
    exact prod_congr rfl fun k hk => by rw [update_of_ne (ne_of_mem_erase hk)]
  have PE : ∀ i, R i e e E = E := fun i => by
    --> i : Fin 3  ⊢ (((R i) e) e) E = E
    ext x
    --> x : Fin 3 → ℝ  ⊢ ((((R i) e) e) E) x = E x
    conv_rhs => rw [← update_eq_self i x, up]
    --> ⊢ ((((R i) e) e) E) x = e (x i) * ∏ k ∈ univ.erase i, e (x k)
    simp only [R_ap, up, ← mul_assoc, integral_mul_const, ← Dm.inner, he, mul_one]
  obtain ⟨c, hc⟩ : ∃ c : ℝ, R 0 e e (R 1 e e (R 2 e e (L f))) = c • E := by
    refine ⟨∫ a, e a * ∫ b, e b * ∫ c, e c * L f ![a, b, c], ?_⟩
    --> ⊢ … = (∫ (a : ℝ), e a * ∫ (b : ℝ), e b * ∫ (c : ℝ), e c * (L f) ![a, b, c]) • E
    ext x
    --> x : Fin 3 → ℝ  ⊢ ((((R 0) e) e) …) x = (… • E) x
    have : ∀ a b c, update (update (update x 0 a) 1 b) 2 c = ![a, b, c] := fun a b c => by
      --> a b c : ℝ  ⊢ update (update (update x 0 a) 1 b) 2 c = ![a, b, c]
      funext i; /-> i : Fin 3  ⊢ update (update (update x 0 a) 1 b) 2 c i = ![a, b, c] i -/ fin_cases i <;> simp
    simp [R_ap, this, mul_left_comm _ (e (x 2)), integral_const_mul, E, pf_ap, Fin.prod_univ_three]
    --> ⊢ e (x 2) * (e (x 0) * ∫ (a : ℝ), e a * (e (x 1) * ∫ (a_1 : ℝ), e a_1 * ∫ (y : ℝ), e y * (L f) ![a, a_1, y])) = … * (e (x 0) * e (x 1) * e (x 2))
    simp only [mul_left_comm _ (e (x 1)), integral_const_mul]; /-> ⊢ e (x 1) * (e (x 2) * (e (x 0) * ∫ (a : ℝ), e a * …)) = … -/ ring
  have hc' : ⟪L f, E⟫ = c := by
    have := congrArg (fun v => ⟪v, E⟫) hc
    --> this : ⟪(((R 0) e) e) ((((R 1) e) e) ((((R 2) e) e) (L f))), E⟫ = ⟪c • E, E⟫
    simp only [R_adj, PE, real_inner_smul_left] at this
    --> this : ⟪L f, E⟫ = c * ⟪E, E⟫
    rw [this, pf_inner]; /-> ⊢ c * ∏ i, ⟪e, e⟫ = c -/ simp only [he, prod_const_one, mul_one]
  have ef := efron (fun i => R i e e) (fun i => R_adj i e e) (fun i x => by rw [R_R, he, one_smul]) (fun i j h => R_comm h _ _ _ _) (L f)
  --> ef : ⟪L f, L f⟫ - ⟪L f, (((R 0) e) e) ((((R 1) e) e) ((((R 2) e) e) (L f)))⟫ ≤ ∑ i, (⟪L f, L f⟫ - ⟪(((R i) e) e) (L f), (((R i) e) e) (L f)⟫)
  rw [hc, real_inner_smul_right, hc', sum_fi] at ef
  --> ef : ⟪L f, L f⟫ - c * c ≤ ∑ d ∈ range 3, (⟪L f, L f⟫ - ⟪(((R (fi d)) e) e) (L f), (((R (fi d)) e) e) (L f)⟫)
  simp only [c1, c2, hc']
  --> ⊢ ⟪L f, L f⟫ ≤ c ^ 2 + s / (2 * π) * ∑ x ∈ range 3, ⟪L ((dd x) f), L ((dd x) f)⟫
  suffices ∀ d < 3, ⟪L f, L f⟫ - ⟪R (fi d) e e (L f), R (fi d) e e (L f)⟫ ≤ s / (2 * π) * ⟪L (dd d f), L (dd d f)⟫ by
    --> this : ∀ d < 3, ⟪L f, L f⟫ - ⟪(((R (fi d)) e) e) (L f), (((R (fi d)) e) e) (L f)⟫ ≤ s / (2 * π) * ⟪L ((dd d) f), L ((dd d) f)⟫
    rw [mul_sum]; /-> ⊢ ⟪L f, L f⟫ ≤ c ^ 2 + ∑ i ∈ range 3, s / (2 * π) * ⟪L ((dd i) f), L ((dd i) f)⟫ -/ linarith [sle this]
  intro d _
  --> d : ℕ;  a✝ : d < 3
  refine ((hasI_inner (fi d) he _ _).sub (hasI_R _ e e e _ _)).le ((hasI_inner (fi d) he _ _).mul _) (fun _ => mul_self_nonneg _) fun x => ?_
  --> x : Fin 3 → ℝ
  --> ⊢ ⟪sl (L f) x (fi d), sl (L f) x (fi d)⟫ - ⟪e, sl (L f) x (fi d)⟫ * ⟪e, sl (L f) x (fi d)⟫ ≤ s / (2 * π) * ⟪sl (L ((dd d) f)) x (fi d), sl (L ((dd d) f)) x (fi d)⟫
  set y : X := z + WithLp.toLp 2 (update x (fi d) 0)
  set r := ∏ k ∈ univ.erase (fi d), e (x k)
  have s1 : ∀ g t, sl (L g) x (fi d) t = g (y + t • ev d) * (e t * r) := fun g t => by
    --> g : Sz;  t : ℝ  ⊢ (sl (L g) x (fi d)) t = g (y + t • ev d) * (e t * r)
    show g _ * E _ = _
    --> ⊢ g (z + WithLp.toLp 2 (update x (fi d) t)) * E (update x (fi d) t) = g (y + t • ev d) * (e t * r)
    rw [up]; congr 2; ext k; /-> k : Fin 3  ⊢ (z + WithLp.toLp 2 (update x (fi d) t)).ofLp k = (y + t • ev d).ofLp k -/ by_cases hk : k = fi d <;> simp [y, ev, hk]
  have p1 := poinc1 hb (fun t => (dd_line d f y t).sub_const (f y)) (by simp) (by
    --> ⊢ Bd fun x => f (y + x • ev d) - f y
    obtain ⟨m, C, h⟩ := f.dom.bd
    --> m : Measurable ⇑f;  C : ℝ;  h : ∀ (x : X), |f x| ≤ C
    exact ⟨(m.comp (f := fun t : ℝ => y + t • ev d) (by fun_prop)).sub_const _, C + C, fun t => (abs_sub _ _).trans (add_le_add (h _) (h _))⟩) ((dd d f).dom.bd.comp (by fun_prop))
  --> p1 : 2 * (π / s) * ∫ (x : ℝ), (f (y + x • ev d) - f y) * ((f (y + x • ev d) - f y) * exp (-(π / s) * x ^ 2)) ≤ ∫ (x : ℝ), ((dd d) f) (y + x • ev d) * (((dd d) f) (y + x • ev d) * exp (-(π / s) * x ^ 2))
  have q1 : ⟪sl (L f) x (fi d) - (f y * r) • e, sl (L f) x (fi d) - (f y * r) • e⟫ =
      r ^ 2 / √s * ∫ t : ℝ, (f (y + t • ev d) - f y) * ((f (y + t • ev d) - f y) * exp (-(π / s) * t ^ 2)) := by
    rw [Dm.inner, ← integral_const_mul]; congr 1; funext t
    --> t : ℝ
    --> ⊢ (sl (L f) x (fi d) - (f y * r) • e) t * (sl (L f) x (fi d) - (f y * r) • e) t = r ^ 2 / √s * ((f (y + t • ev d) - f y) * …)
    simp only [Dm.sub_ap, Dm.smul_ap, s1]; /-> ⊢ (f (y + t • ev d) * (e t * r) - f y * r * e t) * (f (y + t • ev d) * (e t * r) - f y * r * e t) = … -/ linear_combination (r * (f (y + t • ev d) - f y)) ^ 2 * e2 t
  have q2 : ⟪sl (L (dd d f)) x (fi d), sl (L (dd d f)) x (fi d)⟫ =
      r ^ 2 / √s * ∫ t : ℝ, dd d f (y + t • ev d) * (dd d f (y + t • ev d) * exp (-(π / s) * t ^ 2)) := by
    rw [Dm.inner, ← integral_const_mul]; congr 1; funext t
    --> t : ℝ
    --> ⊢ (sl (L ((dd d) f)) x (fi d)) t * (sl (L ((dd d) f)) x (fi d)) t = r ^ 2 / √s * (((dd d) f) (y + t • ev d) * …)
    simp only [s1]; /-> ⊢ ((dd d) f) (y + t • ev d) * (e t * r) * (((dd d) f) (y + t • ev d) * (e t * r)) = … -/ linear_combination (r * dd d f (y + t • ev d)) ^ 2 * e2 t
  refine le_trans ?_ (q1.le.trans ?_)
  --> ⊢ … ≤ ⟪sl (L f) x (fi d) - (f y * r) • e, sl (L f) x (fi d) - (f y * r) • e⟫
  · simp only [inner_sub_left, inner_sub_right, real_inner_smul_left, real_inner_smul_right, he, real_inner_comm e]
    --> ⊢ … ≤ ⟪sl (L f) x (fi d), sl (L f) x (fi d)⟫ - f y * r * ⟪e, sl (L f) x (fi d)⟫ - (f y * r * ⟪e, sl (L f) x (fi d)⟫ - f y * r * (f y * r * 1))
    nlinarith [sq_nonneg (⟪e, sl (L f) x (fi d)⟫ - f y * r)]
  --> ⊢ r ^ 2 / √s * ∫ (t : ℝ), (f (y + t • ev d) - f y) * ((f (y + t • ev d) - f y) * exp (-(π / s) * t ^ 2)) ≤ …
  · rw [q2]
    --> ⊢ … ≤ s / (2 * π) * (r ^ 2 / √s * ∫ (t : ℝ), ((dd d) f) (y + t • ev d) * (((dd d) f) (y + t • ev d) * exp (-(π / s) * t ^ 2)))
    refine le_trans (le_of_eq ?_) (mul_le_mul_of_nonneg_left (mul_le_mul_of_nonneg_left p1 (by positivity)) (by positivity))
    --> ⊢ … = s / (2 * π) * (r ^ 2 / √s * (2 * (π / s) * ∫ (x : ℝ), (f (y + x • ev d) - f y) * ((f (y + x • ev d) - f y) * exp (-(π / s) * x ^ 2))))
    generalize (∫ t : ℝ, (_ : ℝ)) = I; /-> I : ℝ  ⊢ r ^ 2 / √s * I = s / (2 * π) * (r ^ 2 / √s * (2 * (π / s) * I)) -/ field_simp
end Sol
end
noncomputable section
namespace Sol
open Finset Function
open LinearMap (BilinForm)
local notation "⟪" x ", " y "⟫" => inner ℝ x y
local notation "π" => Real.pi
open Real (exp log)

/-! ### Inequalities in one variable, by Taylor models -/
lemma locate (t : ℕ → ℝ) (n : ℕ) (x : ℝ) (h : t 0 ≤ x) : t n ≤ x ∨ ∃ i < n, t i ≤ x ∧ x < t (i + 1) := by
  induction n with
  | zero => exact .inl h
  | succ n ih =>
    rcases ih with a | ⟨i, a, b⟩
    · exact (le_or_gt (t (n + 1)) x).imp id fun b => ⟨n, by omega, a, b⟩
    · exact .inr ⟨i, by omega, b⟩

def GS (n : ℕ) (c b : ℕ → ℝ) (r : ℝ) : ℝ := ∑ k ∈ range n, c k * exp (-b k * r ^ 2)
def GS1 (n : ℕ) (c b : ℕ → ℝ) (r : ℝ) : ℝ := ∑ k ∈ range n, -2 * b k * r * c k * exp (-b k * r ^ 2)
def GS2 (n : ℕ) (c b : ℕ → ℝ) (r h : ℝ) : ℝ := ∑ k ∈ range n, |c k| * exp (-b k * r ^ 2) * (b k * h ^ 2 + (b k * h * (2 * r + h)) ^ 2)

lemma GS_tm {n c b} (hb : ∀ k < n, 0 ≤ b k) {r h d : ℝ} (hr : 0 ≤ r) (h0 : 0 ≤ d) (h1 : d ≤ h) :
    |GS n c b (r + d) - GS n c b r - GS1 n c b r * d| ≤ GS2 n c b r h := by
  simp only [GS, GS1, sum_mul, ← sum_sub_distrib]
  --> ⊢ |∑ x ∈ range n, (c x * exp (-b x * (r + d) ^ 2) - c x * exp (-b x * r ^ 2) - -2 * b x * r * c x * exp (-b x * r ^ 2) * d)| ≤ GS2 n c b r h
  refine (abs_sum_le_sum_abs _ _).trans (sle fun k hk => ?_)
  --> k : ℕ;  hk : k < n
  --> ⊢ |c k * exp (-b k * (r + d) ^ 2) - c k * exp (-b k * r ^ 2) - -2 * b k * r * c k * exp (-b k * r ^ 2) * d| ≤ |c k| * exp (-b k * r ^ 2) * (b k * h ^ 2 + (b k * h * (2 * r + h)) ^ 2)
  have hb := hb k hk
  --> hb : 0 ≤ b k
  have t0 : 0 ≤ b k * d * (2 * r + d) := by positivity
  have t1 : (b k * d * (2 * r + d)) ^ 2 ≤ (b k * h * (2 * r + h)) ^ 2 := by have := h0.trans h1; /-> this : 0 ≤ h -/ gcongr
  have t2 : b k * d ^ 2 ≤ b k * h ^ 2 := by gcongr
  have t3 : 0 ≤ b k * d ^ 2 := by positivity
  have : c k * exp (-b k * (r + d) ^ 2) - c k * exp (-b k * r ^ 2) - -2 * b k * r * c k * exp (-b k * r ^ 2) * d =
      c k * exp (-b k * r ^ 2) * (exp (-(b k * d * (2 * r + d))) - 1 + b k * d * (2 * r + d) - b k * d ^ 2) := by
    rw [show -b k * (r + d) ^ 2 = -b k * r ^ 2 + -(b k * d * (2 * r + d)) by ring, Real.exp_add]; /-> ⊢ c k * (exp (-b k * r ^ 2) * exp (-(b k * d * (2 * r + d)))) - c k * exp (-b k * r ^ 2) - … = … -/ ring
  rw [this, abs_mul, abs_mul, Real.abs_exp]; gcongr
  --> ⊢ |exp (-(b k * d * (2 * r + d))) - 1 + b k * d * (2 * r + d) - b k * d ^ 2| ≤ b k * h ^ 2 + (b k * h * (2 * r + h)) ^ 2
  generalize b k * d * (2 * r + d) = t at *
  --> t : ℝ;  t0 : 0 ≤ t;  t1 : t ^ 2 ≤ (b k * h * (2 * r + h)) ^ 2
  --> this : … = c k * exp (-b k * r ^ 2) * (exp (-t) - 1 + t - b k * d ^ 2)
  --> ⊢ |exp (-t) - 1 + t - b k * d ^ 2| ≤ b k * h ^ 2 + (b k * h * (2 * r + h)) ^ 2
  have e1 := Real.add_one_le_exp (-t)
  --> e1 : -t + 1 ≤ exp (-t)
  have e2 : exp (-t) ≤ 1 - t + t ^ 2 := by
    rw [Real.exp_neg]; refine (inv_anti₀ (by linarith) (Real.add_one_le_exp t)).trans ?_
    --> ⊢ (t + 1)⁻¹ ≤ 1 - t + t ^ 2
    rw [inv_le_iff_one_le_mul₀ (by linarith)]; /-> ⊢ 1 ≤ (1 - t + t ^ 2) * (t + 1) -/ nlinarith [pow_nonneg t0 3]
  rw [abs_le]; /-> ⊢ -(b k * h ^ 2 + (b k * h * (2 * r + h)) ^ 2) ≤ exp (-t) - 1 + t - b k * d ^ 2 ∧ exp (-t) - 1 + t - b k * d ^ 2 ≤ … -/ constructor <;> nlinarith [sq_nonneg t]

def tm (v s e w t f h : ℝ) : ℝ := |s * t| * h ^ 2 + e * (|w| + |t| * h + f) + f * (|v| + |s| * h)

lemma tm_mul {x v s e y w t f h d : ℝ} (h0 : 0 ≤ d) (h1 : d ≤ h) (hx : |x - v - s * d| ≤ e) (hy : |y - w - t * d| ≤ f) :
    |x * y - v * w - (v * t + s * w) * d| ≤ tm v s e w t f h := by
  have he := (abs_nonneg _).trans hx
  --> he : 0 ≤ e
  have hf := (abs_nonneg _).trans hy
  --> hf : 0 ≤ f
  have k : ∀ a b : ℝ, |a + b * d| ≤ |a| + |b| * h := fun a b => (abs_add_le _ _).trans (by rw [abs_mul, abs_of_nonneg h0]; /-> a b : ℝ  ⊢ |a| + |b| * d ≤ |a| + |b| * h -/ gcongr)
  rw [show x * y - v * w - (v * t + s * w) * d = s * t * d ^ 2 + (x - v - s * d) * (w + t * d + (y - w - t * d)) + (y - w - t * d) * (v + s * d) by ring]
  --> ⊢ |s * t * d ^ 2 + (x - v - s * d) * (w + t * d + (y - w - t * d)) + (y - w - t * d) * (v + s * d)| ≤ tm v s e w t f h
  refine (abs_add_three _ _ _).trans (add_le_add_three ?_ ?_ ?_) <;> rw [abs_mul]
  --> ⊢ |s * t| * |d ^ 2| ≤ |s * t| * h ^ 2
  · rw [abs_sq]; /-> ⊢ |s * t| * d ^ 2 ≤ |s * t| * h ^ 2 -/ gcongr
  --> ⊢ |x - v - s * d| * |w + t * d + (y - w - t * d)| ≤ e * (|w| + |t| * h + f)
  · exact mul_le_mul hx ((abs_add_le _ _).trans (add_le_add (k _ _) hy)) (abs_nonneg _) he
  --> ⊢ |y - w - t * d| * |v + s * d| ≤ f * (|v| + |s| * h)
  · exact mul_le_mul hy (k _ _) (abs_nonneg _) hf

/-- A lower bound for a product of two Taylor models, less `k` times the offset. -/
def tlow (v s e w t f h k : ℝ) : ℝ := v * w - |v * t + s * w - k| * h - tm v s e w t f h
lemma tm_low {x v s e y w t f h d : ℝ} (k : ℝ) (h0 : 0 ≤ d) (h1 : d ≤ h) (hx : |x - v - s * d| ≤ e) (hy : |y - w - t * d| ≤ f) :
    tlow v s e w t f h k ≤ x * y - k * d := by
  have := (abs_le.1 (tm_mul h0 h1 hx hy)).1
  --> this : -tm v s e w t f h ≤ x * y - v * w - (v * t + s * w) * d
  unfold tlow
  --> ⊢ v * w - |v * t + s * w - k| * h - tm v s e w t f h ≤ x * y - k * d
  nlinarith [mul_le_mul_of_nonneg_left h1 (abs_nonneg (v * t + s * w - k)), mul_le_mul_of_nonneg_right (neg_abs_le (v * t + s * w - k)) h0]

def GT (n : ℕ) (c b : ℕ → ℝ) (r : ℝ) : ℝ := ∑ k ∈ range n, if b k = 0 then c k else -|c k| * exp (-b k * r ^ 2)
lemma GS_tail {n c b} (hb : ∀ k < n, 0 ≤ b k) {r x : ℝ} (hr : 0 ≤ r) (h : r ≤ x) : GT n c b r ≤ GS n c b x := by
  refine sle fun k hk => ?_
  --> k : ℕ;  hk : k < n
  --> ⊢ (if b k = 0 then c k else -|c k| * exp (-b k * r ^ 2)) ≤ c k * exp (-b k * x ^ 2)
  split_ifs with e
  --> e : b k = 0  ⊢ c k ≤ c k * exp (-b k * x ^ 2)
  · simp [e]
  --> e : ¬b k = 0  ⊢ -|c k| * exp (-b k * r ^ 2) ≤ c k * exp (-b k * x ^ 2)
  have : exp (-b k * x ^ 2) ≤ exp (-b k * r ^ 2) := by have := hb k hk; simp only [neg_mul]; /-> this : 0 ≤ b k  ⊢ exp (-(b k * x ^ 2)) ≤ exp (-(b k * r ^ 2)) -/ gcongr
  nlinarith [neg_abs_le (c k), abs_nonneg (c k), Real.exp_pos (-b k * x ^ 2)]

def Grid (N : ℕ) (t : ℕ → ℝ) : Prop := t 0 = 0 ∧ ∀ i < N + 1, 0 ≤ t i

/-- `l + k r ≤ (a r² + g) F(r)`. -/
lemma quad_ineq {n c b N t} {a g k l : ℝ} (hb : ∀ k < n, 0 ≤ b k) (ht : Grid N t) (ha : 0 ≤ a) (hg : 0 ≤ g)
    (h : ∀ i < N, l + k * t i ≤ tlow (a * t i ^ 2 + g) (2 * a * t i) (a * (t (i + 1) - t i) ^ 2) (GS n c b (t i)) (GS1 n c b (t i))
      (GS2 n c b (t i) (t (i + 1) - t i)) (t (i + 1) - t i) k)
    (h0 : 0 ≤ GT n c b (t N)) (h1 : k ≤ a * t N * GT n c b (t N)) (h2 : l ≤ t N * (a * t N * GT n c b (t N) - k))
    (r : ℝ) (hr : 0 ≤ r) : l + k * r ≤ (a * r ^ 2 + g) * GS n c b r := by
  rcases locate t N r (ht.1 ▸ hr) with e | ⟨i, hi, e1, e2⟩
  --> e : t N ≤ r
  · have t0 := ht.2 N (by omega)
    --> t0 : 0 ≤ t N
    refine le_trans ?_ (mul_le_mul_of_nonneg_left (GS_tail hb t0 e) (by positivity))
    --> ⊢ l + k * r ≤ (a * r ^ 2 + g) * GT n c b (t N)
    have : t N * (a * t N * GT n c b (t N) - k) ≤ r * (a * r * GT n c b (t N) - k) := by have := sub_nonneg.2 h1; /-> this : 0 ≤ a * t N * GT n c b (t N) - k -/ gcongr
    nlinarith [mul_nonneg hg h0]
  --> i : ℕ;  hi : i < N;  e1 : t i ≤ r;  e2 : r < t (i + 1)
  obtain ⟨d, rfl⟩ : ∃ d, r = t i + d := ⟨r - t i, by ring⟩
  --> ⊢ l + k * (t i + d) ≤ (a * (t i + d) ^ 2 + g) * GS n c b (t i + d)
  have d0 : 0 ≤ d := by linarith
  have d1 : d ≤ t (i + 1) - t i := by linarith
  have := (h i hi).trans (tm_low (x := a * (t i + d) ^ 2 + g) k d0 d1 (by
    --> ⊢ |a * (t i + d) ^ 2 + g - (a * t i ^ 2 + g) - 2 * a * t i * d| ≤ a * (t (i + 1) - t i) ^ 2
    rw [show a * (t i + d) ^ 2 + g - (a * t i ^ 2 + g) - 2 * a * t i * d = a * d ^ 2 by ring, abs_of_nonneg (by positivity)]; /-> ⊢ a * d ^ 2 ≤ a * (t (i + 1) - t i) ^ 2 -/ gcongr)
    (GS_tm hb (ht.2 i (by omega)) d0 d1))
  --> this : l + k * t i ≤ (a * (t i + d) ^ 2 + g) * GS n c b (t i + d) - k * d
  linarith

/-- `1 / u ≤ 1 / r + w`. -/
lemma inv_ineq {n c b n' c' b' N t} (hb : ∀ k < n, 0 ≤ b k) (hb' : ∀ k < n', 0 ≤ b' k) (ht : Grid N t)
    (h : ∀ i < N, let r := t i; let h := t (i + 1) - t i
      0 < tlow 1 0 0 (GS n c b r) (GS1 n c b r) (GS2 n c b r h) h 0 ∧
      r ≤ tlow (1 + r * GS n' c' b' r) (r * GS1 n' c' b' r + GS n' c' b' r) (tm r 1 0 (GS n' c' b' r) (GS1 n' c' b' r) (GS2 n' c' b' r h) h)
        (GS n c b r) (GS1 n c b r) (GS2 n c b r h) h 1)
    (h0 : 0 < GT n c b (t N)) (h1 : 1 ≤ GT n' c' b' (t N) * GT n c b (t N))
    (r : ℝ) (hr : 0 < r) : 0 < GS n c b r ∧ 1 ≤ (1 / r + GS n' c' b' r) * GS n c b r := by
  rcases locate t N r (ht.1 ▸ hr.le) with e | ⟨i, hi, e1, e2⟩
  --> e : t N ≤ r
  · have t0 := ht.2 N (by omega)
    --> t0 : 0 ≤ t N
    have a1 := GS_tail (c := c) hb t0 e
    --> a1 : GT n c b (t N) ≤ GS n c b r
    have a2 := GS_tail (c := c') hb' t0 e
    --> a2 : GT n' c' b' (t N) ≤ GS n' c' b' r
    have a3 : 0 < GT n' c' b' (t N) := by by_contra; /-> this : ¬0 < GT n' c' b' (t N)  ⊢ False -/ nlinarith
    have : 0 < 1 / r := by positivity
    exact ⟨by linarith, h1.trans (mul_le_mul (by linarith) a1 h0.le (by linarith))⟩
  --> i : ℕ;  hi : i < N;  e1 : t i ≤ r;  e2 : r < t (i + 1)
  obtain ⟨d, rfl⟩ : ∃ d, r = t i + d := ⟨r - t i, by ring⟩
  --> ⊢ 0 < GS n c b (t i + d) ∧ 1 ≤ (1 / (t i + d) + GS n' c' b' (t i + d)) * GS n c b (t i + d)
  have d0 : 0 ≤ d := by linarith
  have d1 : d ≤ t (i + 1) - t i := by linarith
  have u := GS_tm (c := c) hb (ht.2 i (by omega)) d0 d1
  --> u : |GS n c b (t i + d) - GS n c b (t i) - GS1 n c b (t i) * d| ≤ GS2 n c b (t i) (t (i + 1) - t i)
  have w := tm_mul (x := t i + d) (v := t i) (s := 1) (e := 0) d0 d1 (by simp) (GS_tm (c := c') hb' (ht.2 i (by omega)) d0 d1)
  --> w : |(t i + d) * GS n' c' b' (t i + d) - t i * GS n' c' b' (t i) - (t i * GS1 n' c' b' (t i) + 1 * GS n' c' b' (t i)) * d| ≤ tm (t i) 1 0 (GS n' c' b' (t i)) (GS1 n' c' b' (t i)) (GS2 n' c' b' (t i) (t (i + 1) - t i)) (t (i + 1) - t i)
  have p1 := (h i hi).1.trans_le (tm_low (x := 1) 0 d0 d1 (by simp) u)
  --> p1 : 0 < 1 * GS n c b (t i + d) - 0 * d
  have p2 := (h i hi).2.trans (tm_low (x := 1 + (t i + d) * GS n' c' b' (t i + d)) 1 d0 d1 (by convert w using 2; ring) u)
  --> p2 : t i ≤ (1 + (t i + d) * GS n' c' b' (t i + d)) * GS n c b (t i + d) - 1 * d
  refine ⟨by linarith, le_of_mul_le_mul_left ?_ hr⟩
  --> ⊢ (t i + d) * 1 ≤ (t i + d) * ((1 / (t i + d) + GS n' c' b' (t i + d)) * GS n c b (t i + d))
  rw [← mul_assoc, mul_add, mul_one_div_cancel hr.ne']; /-> ⊢ (t i + d) * 1 ≤ (1 + (t i + d) * GS n' c' b' (t i + d)) * GS n c b (t i + d) -/ linarith

/-! ### Pointwise bounds on sums of Gaussians in space -/
def ex1 (s x : ℝ) : ℝ := -π * x ^ 2 / s
/-- The value at `a` of an affine upper bound between `a` and `b`. -/
def up1 (s a b : ℝ) : ℝ := if π * (a - b) ^ 2 < s then exp (ex1 s a - ex1 s (a - b) / 4)
  else exp (ex1 s (max 0 (max (min a b) (-max a b))))
def lm1 (u v : ℝ) : ℝ := min ((u + v) / 2) (min u v + 1)
def lo1 (s a b : ℝ) : ℝ := exp (lm1 (ex1 s a) (ex1 s b)) * (1 + ex1 s a - lm1 (ex1 s a) (ex1 s b))

lemma ex1_mix (s a b l : ℝ) : ex1 s ((1 - l) * a + l * b) = (1 - l) * ex1 s a + l * ex1 s b - l * (1 - l) * ex1 s (a - b) := by
  unfold ex1; /-> ⊢ -π * ((1 - l) * a + l * b) ^ 2 / s = (1 - l) * (-π * a ^ 2 / s) + l * (-π * b ^ 2 / s) - l * (1 - l) * (-π * (a - b) ^ 2 / s) -/ ring
lemma ex1_np {s} (hs : 0 < s) (x) : ex1 s x ≤ 0 := by
  rw [ex1, neg_mul, neg_div, neg_nonpos]; /-> ⊢ 0 ≤ π * x ^ 2 / s -/ positivity
lemma up1_ok {s l : ℝ} (hs : 0 < s) (a b : ℝ) (h0 : 0 ≤ l) (h1 : l ≤ 1) :
    exp (ex1 s ((1 - l) * a + l * b)) ≤ (1 - l) * up1 s a b + l * up1 s b a := by
  have e : ex1 s (b - a) = ex1 s (a - b) := by unfold ex1; /-> ⊢ -π * (b - a) ^ 2 / s = -π * (a - b) ^ 2 / s -/ ring
  unfold up1; rw [e, sub_sq_comm b a, min_comm b a, max_comm b a]
  --> ⊢ exp (ex1 s ((1 - l) * a + l * b)) ≤ ((1 - l) * if π * (a - b) ^ 2 < s then exp (ex1 s a - ex1 s (a - b) / 4) else exp (ex1 s (max 0 (max (min a b) (-max a b))))) + l * if π * (a - b) ^ 2 < s then exp (ex1 s b - ex1 s (a - b) / 4) else exp (ex1 s (max 0 (max (min a b) (-max a b))))
  split_ifs
  --> h✝ : π * (a - b) ^ 2 < s
  --> ⊢ exp (ex1 s ((1 - l) * a + l * b)) ≤ (1 - l) * exp (ex1 s a - ex1 s (a - b) / 4) + l * exp (ex1 s b - ex1 s (a - b) / 4)
  · refine le_trans ?_ (convexOn_exp.2 (Set.mem_univ _) (Set.mem_univ _) (sub_nonneg.2 h1) h0 (by ring))
    --> ⊢ exp (ex1 s ((1 - l) * a + l * b)) ≤ exp ((1 - l) • (ex1 s a - ex1 s (a - b) / 4) + l • (ex1 s b - ex1 s (a - b) / 4))
    rw [Real.exp_le_exp, ex1_mix]; simp only [smul_eq_mul]
    --> ⊢ (1 - l) * ex1 s a + l * ex1 s b - l * (1 - l) * ex1 s (a - b) ≤ (1 - l) * (ex1 s a - ex1 s (a - b) / 4) + l * (ex1 s b - ex1 s (a - b) / 4)
    nlinarith [mul_nonneg (sq_nonneg (l - 1 / 2)) (neg_nonneg.2 (ex1_np hs (a - b)))]
  --> h✝ : ¬π * (a - b) ^ 2 < s  ⊢ exp (ex1 s ((1 - l) * a + l * b)) ≤ (1 - l) * … + l * …
  · rw [← add_mul, sub_add_cancel, one_mul, ex1, ex1, ← sq_abs (_ + _)]; simp only [neg_mul]; gcongr
    --> ⊢ max 0 (max (min a b) (-max a b)) ≤ |(1 - l) * a + l * b|
    refine max_le (abs_nonneg _) (max_le (le_trans ?_ (le_abs_self _)) (le_trans ?_ (neg_le_abs _)))
    --> ⊢ min a b ≤ (1 - l) * a + l * b
    · nlinarith [min_le_left a b, min_le_right a b]
    --> ⊢ -max a b ≤ -((1 - l) * a + l * b)
    · nlinarith [le_max_left a b, le_max_right a b]
lemma lo1_ok {s l : ℝ} (hs : 0 < s) (a b : ℝ) (h0 : 0 ≤ l) (h1 : l ≤ 1) :
    (1 - l) * lo1 s a b + l * lo1 s b a ≤ exp (ex1 s ((1 - l) * a + l * b)) := by
  have e : lm1 (ex1 s b) (ex1 s a) = lm1 (ex1 s a) (ex1 s b) := by rw [lm1, lm1, add_comm (ex1 s b), min_comm (ex1 s b)]
  unfold lo1; rw [e]; generalize lm1 _ _ = m
  --> m : ℝ
  --> ⊢ (1 - l) * (exp m * (1 + ex1 s a - m)) + l * (exp m * (1 + ex1 s b - m)) ≤ exp (ex1 s ((1 - l) * a + l * b))
  rw [← add_sub_cancel m (ex1 s (_ + _)), Real.exp_add]
  --> ⊢ … ≤ exp m * exp (ex1 s ((1 - l) * a + l * b) - m)
  refine le_trans ?_ (mul_le_mul_of_nonneg_left (Real.add_one_le_exp _) (Real.exp_nonneg m))
  --> ⊢ … ≤ exp m * (ex1 s ((1 - l) * a + l * b) - m + 1)
  rw [ex1_mix]
  --> ⊢ … ≤ exp m * ((1 - l) * ex1 s a + l * ex1 s b - l * (1 - l) * ex1 s (a - b) - m + 1)
  nlinarith [mul_nonneg (Real.exp_nonneg m) (mul_nonneg (mul_nonneg h0 (sub_nonneg.2 h1)) (neg_nonneg.2 (ex1_np hs (a - b))))]
lemma lo1_nn (s a b) : 0 ≤ lo1 s a b :=
  mul_nonneg (Real.exp_nonneg _) (by
    --> ⊢ 0 ≤ 1 + ex1 s a - lm1 (ex1 s a) (ex1 s b)
    have : lm1 (ex1 s a) (ex1 s b) ≤ _ := min_le_right _ _
    --> this : lm1 (ex1 s a) (ex1 s b) ≤ min (ex1 s a) (ex1 s b) + 1
    linarith [min_le_left (ex1 s a) (ex1 s b)])

def upN (n : ℕ) (t : ℕ → ℝ) (s z : ℝ) (i : ℕ) : ℝ := max (up1 s (t i - z) (t (i - 1) - z)) (up1 s (t i - z) (t (min (i + 1) n) - z))
def loN (n : ℕ) (t : ℕ → ℝ) (s z : ℝ) (i : ℕ) : ℝ :=
  if i = 0 ∨ i = n then 0 else min (lo1 s (t i - z) (t (i - 1) - z)) (lo1 s (t i - z) (t (i + 1) - z))
lemma loN_nn (n t s z i) : 0 ≤ loN n t s z i := by
  unfold loN; split_ifs; /-> h✝ : i = 0 ∨ i = n  ⊢ 0 ≤ 0 -/ exacts [le_rfl, le_min (lo1_nn _ _ _) (lo1_nn _ _ _)]

lemma nodes (n : ℕ) (t : ℕ → ℝ) (x : ℝ) : ∃ i < n + 1, ∃ j < n + 1, ∃ l : ℝ, 0 ≤ l ∧ l ≤ 1 ∧ ∀ s z, 0 < s → t 0 ≤ z → z ≤ t n →
    (1 - l) * loN n t s z i + l * loN n t s z j ≤ exp (ex1 s (x - z)) ∧ exp (ex1 s (x - z)) ≤ (1 - l) * upN n t s z i + l * upN n t s z j := by
  have k : ∀ s a y, 0 < s → a ^ 2 ≤ y ^ 2 → exp (ex1 s y) ≤ up1 s a a := fun s a y hs h => by
    --> s a y : ℝ;  hs : 0 < s;  h : a ^ 2 ≤ y ^ 2  ⊢ exp (ex1 s y) ≤ up1 s a a
    simp [up1, hs, ex1]; gcongr ?_ / _; /-> ⊢ -(π * y ^ 2) ≤ -(π * a ^ 2) -/ exact neg_le_neg (mul_le_mul_of_nonneg_left h Real.pi_pos.le)
  rcases le_total x (t 0) with h | h
  --> h : x ≤ t 0
  · refine ⟨0, by omega, 0, by omega, 0, le_rfl, zero_le_one, fun s z hs a b => ⟨by simp [loN, Real.exp_nonneg], ?_⟩⟩
    --> s z : ℝ;  hs : 0 < s;  a : t 0 ≤ z;  b : z ≤ t n
    --> ⊢ exp (ex1 s (x - z)) ≤ (1 - 0) * upN n t s z 0 + 0 * upN n t s z 0
    simp [upN]; left; /-> ⊢ exp (ex1 s (x - z)) ≤ up1 s (t 0 - z) (t 0 - z) -/ exact k _ _ _ hs (by nlinarith)
  --> h : t 0 ≤ x
  rcases locate t n x h with h | ⟨i, hi, h1, h2⟩
  --> h : t n ≤ x
  · refine ⟨n, by omega, 0, by omega, 0, le_rfl, zero_le_one, fun s z hs a b => ⟨by simp [loN, Real.exp_nonneg], ?_⟩⟩
    --> s z : ℝ;  hs : 0 < s;  a : t 0 ≤ z;  b : z ≤ t n
    --> ⊢ exp (ex1 s (x - z)) ≤ (1 - 0) * upN n t s z n + 0 * upN n t s z 0
    simp [upN]; right; /-> ⊢ exp (ex1 s (x - z)) ≤ up1 s (t n - z) (t n - z) -/ exact k _ _ _ hs (by nlinarith)
  --> i : ℕ;  hi : i < n;  h1 : t i ≤ x;  h2 : x < t (i + 1)
  obtain ⟨m, l, m0, l0, e, hx⟩ := Icc_subset_segment ⟨h1, h2.le⟩
  --> m l : ℝ;  m0 : 0 ≤ m;  l0 : 0 ≤ l;  e : m + l = 1;  hx : m • t i + l • t (i + 1) = x
  obtain rfl : m = 1 - l := by linarith
  refine ⟨i, by omega, i + 1, by omega, l, l0, by linarith, fun s z hs _ _ => ?_⟩
  --> s z : ℝ;  hs : 0 < s;  x✝¹ : t 0 ≤ z;  x✝ : z ≤ t n
  --> ⊢ (1 - l) * loN n t s z i + l * loN n t s z (i + 1) ≤ exp (ex1 s (x - z)) ∧ exp (ex1 s (x - z)) ≤ (1 - l) * upN n t s z i + l * upN n t s z (i + 1)
  rw [show x - z = (1 - l) * (t i - z) + l * (t (i + 1) - z) by rw [← hx]; simp only [smul_eq_mul]; /-> ⊢ (1 - l) * t i + l * t (i + 1) - z = (1 - l) * (t i - z) + l * (t (i + 1) - z) -/ ring]
  --> ⊢ … ≤ exp (ex1 s ((1 - l) * (t i - z) + l * (t (i + 1) - z))) ∧ exp (ex1 s ((1 - l) * (t i - z) + l * (t (i + 1) - z))) ≤ …
  refine ⟨le_trans ?_ (lo1_ok hs _ _ l0 (by linarith)), (up1_ok hs _ _ l0 (by linarith)).trans ?_⟩ <;> gcongr
  --> ⊢ loN n t s z i ≤ lo1 s (t i - z) (t (i + 1) - z)
  · unfold loN; split_ifs; /-> h✝ : i = 0 ∨ i = n  ⊢ 0 ≤ lo1 s (t i - z) (t (i + 1) - z) -/ exacts [lo1_nn _ _ _, min_le_right _ _]
  --> ⊢ loN n t s z (i + 1) ≤ lo1 s (t (i + 1) - z) (t i - z)
  · unfold loN; /-> ⊢ (if i + 1 = 0 ∨ i + 1 = n then 0 else min (lo1 s (t (i + 1) - z) (t (i + 1 - 1) - z)) (lo1 s (t (i + 1) - z) (t (i + 1 + 1) - z))) ≤ lo1 s (t (i + 1) - z) (t i - z) -/ split_ifs <;> first | exact lo1_nn _ _ _ | exact min_le_left _ _
  --> ⊢ up1 s (t i - z) (t (i + 1) - z) ≤ upN n t s z i
  · rw [upN, min_eq_left hi]; /-> ⊢ up1 s (t i - z) (t (i + 1) - z) ≤ max (up1 s (t i - z) (t (i - 1) - z)) (up1 s (t i - z) (t (i + 1) - z)) -/ exact le_max_right _ _
  --> ⊢ up1 s (t (i + 1) - z) (t i - z) ≤ upN n t s z (i + 1)
  · exact le_max_left _ _

def nodeV (n : ℕ) (t : ℕ → ℝ) (c s z : ℝ) (i : ℕ) : ℝ := if 0 ≤ c then upN n t s z i else loN n t s z i

lemma grid_bound {m : ℕ} {c s : ℕ → ℝ} {z : ℕ → X} {n : ℕ → ℕ} {t : ℕ → ℕ → ℝ} {B : ℝ}
    (hs : ∀ j < m, 0 < s j) (hz : ∀ j < m, ∀ d < 3, t d 0 ≤ z j (fi d) ∧ z j (fi d) ≤ t d (n d))
    (h : ∀ a < n 0 + 1, ∀ b < n 1 + 1, ∀ e < n 2 + 1, ∑ j ∈ range m, c j / (s j * √(s j)) * nodeV (n 0) (t 0) (c j) (s j) (z j 0) a
      * nodeV (n 1) (t 1) (c j) (s j) (z j 1) b * nodeV (n 2) (t 2) (c j) (s j) (z j 2) e ≤ B) (x : X) :
    ∑ j ∈ range m, c j * NG (s j) (z j) x ≤ B := by
  choose i hi k hk l l0 l1 H using fun d => nodes (n d) (t d) (x (fi d))
  --> i : ℕ → ℕ;  hi : ∀ (d : ℕ), i d < n d + 1;  k : ℕ → ℕ;  hk : ∀ (d : ℕ), k d < n d + 1;  l : ℕ → ℝ
  --> l0 : ∀ (d : ℕ), 0 ≤ l d;  l1 : ∀ (d : ℕ), l d ≤ 1
  --> H : ∀ (d : ℕ) (s z : ℝ), 0 < s → t d 0 ≤ z → z ≤ t d (n d) → (1 - l d) * loN (n d) (t d) s z (i d) + l d * loN (n d) (t d) s z (k d) ≤ exp (ex1 s (x.ofLp (fi d) - z)) ∧ exp (ex1 s (x.ofLp (fi d) - z)) ≤ (1 - l d) * upN (n d) (t d) s z (i d) + l d * upN (n d) (t d) s z (k d)
  let V := fun d j a => nodeV (n d) (t d) (c j) (s j) (z j (fi d)) a
  let W := fun d j => (1 - l d) * V d j (i d) + l d * V d j (k d)
  have mix : ∀ d (f : ℕ → ℝ), (∀ a < n d + 1, ∑ j ∈ range m, f j * V d j a ≤ B) → ∑ j ∈ range m, f j * W d j ≤ B := fun d f h => by
    --> d : ℕ;  f : ℕ → ℝ;  h : ∀ a < n d + 1, ∑ j ∈ range m, f j * V d j a ≤ B
    --> ⊢ ∑ j ∈ range m, f j * W d j ≤ B
    simp only [W, mul_add, mul_left_comm (f _), sum_add_distrib, ← mul_sum]
    --> ⊢ (1 - l d) * ∑ i_1 ∈ range m, f i_1 * V d i_1 (i d) + l d * ∑ i ∈ range m, f i * V d i (k d) ≤ B
    nlinarith [h _ (hi d), h _ (hk d), l0 d, l1 d]
  have : ∑ j ∈ range m, c j / (s j * √(s j)) * W 0 j * W 1 j * W 2 j ≤ B := by
    refine mix 2 _ fun e he => ?_
    --> e : ℕ;  he : e < n 2 + 1  ⊢ ∑ j ∈ range m, c j / (s j * √(s j)) * W 0 j * W 1 j * V 2 j e ≤ B
    simp only [mul_right_comm _ _ (V 2 _ _)]
    --> ⊢ ∑ x ∈ range m, c x / (s x * √(s x)) * V 2 x e * W 0 x * W 1 x ≤ B
    refine mix 1 _ fun b hb => ?_
    --> b : ℕ;  hb : b < n 1 + 1  ⊢ ∑ j ∈ range m, c j / (s j * √(s j)) * V 2 j e * W 0 j * V 1 j b ≤ B
    simp only [mul_right_comm _ _ (V 1 _ _)]
    --> ⊢ ∑ x ∈ range m, c x / (s x * √(s x)) * V 1 x b * V 2 x e * W 0 x ≤ B
    refine mix 0 _ fun a ha => ?_
    --> a : ℕ;  ha : a < n 0 + 1  ⊢ ∑ j ∈ range m, c j / (s j * √(s j)) * V 1 j b * V 2 j e * V 0 j a ≤ B
    simp only [mul_right_comm _ _ (V 0 _ _)]
    --> ⊢ ∑ x ∈ range m, c x / (s x * √(s x)) * V 0 x a * V 1 x b * V 2 x e ≤ B
    exact h a ha b hb e he
  refine le_trans (sle fun j hj => ?_) this
  --> j : ℕ;  hj : j < m  ⊢ c j * (NG (s j) (z j)) x ≤ c j / (s j * √(s j)) * W 0 j * W 1 j * W 2 j
  have hs := hs j hj
  --> hs : 0 < s j
  have H := fun d hd => H d (s j) (z j (fi d)) hs (hz j hj d hd).1 (hz j hj d hd).2
  --> H : ∀ d < 3, (1 - l d) * loN (n d) (t d) (s j) ((z j).ofLp (fi d)) (i d) + l d * loN (n d) (t d) (s j) ((z j).ofLp (fi d)) (k d) ≤ exp (ex1 (s j) (x.ofLp (fi d) - (z j).ofLp (fi d))) ∧ exp (ex1 (s j) (x.ofLp (fi d) - (z j).ofLp (fi d))) ≤ (1 - l d) * upN (n d) (t d) (s j) ((z j).ofLp (fi d)) (i d) + l d * upN (n d) (t d) (s j) ((z j).ofLp (fi d)) (k d)
  have e : c j * NG (s j) (z j) x = c j / (s j * √(s j)) * ∏ d ∈ range 3, exp (ex1 (s j) (x (fi d) - z j (fi d))) := by
    rw [← Real.exp_sum, NG_ap hs, nd, qq_eq]; simp [sum_range_succ, ex1]; /-> ⊢ c j * (exp (-(π * ((x.ofLp (fi 0) - (z j).ofLp (fi 0)) ^ 2 + (x.ofLp (fi 1) - (z j).ofLp (fi 1)) ^ 2 + (x.ofLp (fi 2) - (z j).ofLp (fi 2)) ^ 2)) / s j) / (s j * √(s j))) = c j / (s j * √(s j)) * exp (-(π * (x.ofLp (fi 0) - (z j).ofLp (fi 0)) ^ 2) / s j + -(π * (x.ofLp (fi 1) - (z j).ofLp (fi 1)) ^ 2) / s j + -(π * (x.ofLp (fi 2) - (z j).ofLp (fi 2)) ^ 2) / s j) -/ ring_nf
  rw [e, show c j / (s j * √(s j)) * W 0 j * W 1 j * W 2 j = c j / (s j * √(s j)) * ∏ d ∈ range 3, W d j by simp only [prod_range_succ, prod_range_zero]; /-> ⊢ c j / (s j * √(s j)) * W 0 j * W 1 j * W 2 j = c j / (s j * √(s j)) * (1 * W 0 j * W 1 j * W 2 j) -/ ring]
  --> ⊢ c j / (s j * √(s j)) * ∏ d ∈ range 3, exp (ex1 (s j) (x.ofLp (fi d) - (z j).ofLp (fi d))) ≤ c j / (s j * √(s j)) * ∏ d ∈ range 3, W d j
  by_cases hc : 0 ≤ c j <;> simp only [W, V, nodeV, hc, if_true, if_false]
  --> hc : 0 ≤ c j
  --> ⊢ c j / (s j * √(s j)) * ∏ x_1 ∈ range 3, exp (ex1 (s j) (x.ofLp (fi x_1) - (z j).ofLp (fi x_1))) ≤ c j / (s j * √(s j)) * ∏ x ∈ range 3, ((1 - l x) * upN (n x) (t x) (s j) ((z j).ofLp (fi x)) (i x) + l x * upN (n x) (t x) (s j) ((z j).ofLp (fi x)) (k x))
  · exact mul_le_mul_of_nonneg_left (prod_le_prod (fun _ _ => Real.exp_nonneg _) fun d hd => (H d (mem_range.1 hd)).2) (by positivity)
  --> hc : ¬0 ≤ c j
  --> ⊢ c j / (s j * √(s j)) * ∏ x_1 ∈ range 3, exp (ex1 (s j) (x.ofLp (fi x_1) - (z j).ofLp (fi x_1))) ≤ c j / (s j * √(s j)) * ∏ x ∈ range 3, ((1 - l x) * loN (n x) (t x) (s j) ((z j).ofLp (fi x)) (i x) + l x * loN (n x) (t x) (s j) ((z j).ofLp (fi x)) (k x))
  · exact mul_le_mul_of_nonpos_left (prod_le_prod (fun d _ => add_nonneg (mul_nonneg (sub_nonneg.2 (l1 d)) (loN_nn _ _ _ _ _))
      (mul_nonneg (l0 d) (loN_nn _ _ _ _ _))) fun d hd => (H d (mem_range.1 hd)).1) (div_nonpos_of_nonpos_of_nonneg (by linarith) (by positivity))
end Sol
end
noncomputable section
namespace Sol
open Finset Function
open LinearMap (BilinForm)
local notation "⟪" x ", " y "⟫" => inner ℝ x y
local notation "π" => Real.pi
open Real (exp log)
open Wt Filter Topology

abbrev Cfg := Fin 10 → X
abbrev V := Dm Cfg

/-! ### Kernels -/
def Ker (k : X → ℝ) : Prop := Measurable k ∧ ∃ C, ∀ y, Integrable (fun x => k (x - y) * ρ x) ∧ ∫ x, |k (x - y) * ρ x| ≤ C

lemma ker_of {k g : X → ℝ} (m : Measurable k) (hg : Integrable g) (C : ℝ) (h : ∀ x, |k x| ≤ |g x| + C) : Ker k := by
  refine ⟨m, (∫ x, |g x|) + ∫ x : X, C * ρ x, fun y => ?_⟩
  --> y : X
  --> ⊢ Integrable (fun x => k (x - y) * ρ x) volume ∧ ∫ (x : X), |k (x - y) * ρ x| ≤ (∫ (x : X), |g x|) + ∫ (x : X), C * ρ x
  have i := (hg.comp_sub_right y).abs.fun_add ((Wt.int (α := X)).const_mul C)
  --> i : Integrable (fun i => |g (i - y)| + C * ρ i) volume
  have b : ∀ x, |k (x - y) * ρ x| ≤ |g (x - y)| + C * ρ x := fun x => by
    --> x : X  ⊢ |k (x - y) * ρ x| ≤ |g (x - y)| + C * ρ x
    rw [abs_mul, abs_of_nonneg (nn x)]; /-> ⊢ |k (x - y)| * ρ x ≤ |g (x - y)| + C * ρ x -/ nlinarith [h (x - y), nn x, le x, abs_nonneg (g (x - y))]
  have j : Integrable fun x => k (x - y) * ρ x := i.mono' ((m.comp (by fun_prop)).mul ms).aestronglyMeasurable (.of_forall b)
  refine ⟨j, (integral_mono j.abs i b).trans_eq ?_⟩
  --> ⊢ ∫ (x : X), |g (x - y)| + C * ρ x = (∫ (x : X), |g x|) + ∫ (x : X), C * ρ x
  rw [integral_add (hg.comp_sub_right y).abs (Wt.int.const_mul C), integral_sub_right_eq_self fun x => |g x|]
lemma Bd.ker {k : X → ℝ} (h : Bd k) : Ker k := by
  obtain ⟨m, C, h⟩ := h; /-> m : Measurable k;  C : ℝ;  h : ∀ (x : X), |k x| ≤ C -/ exact ker_of m (integrable_zero _ _ _) C (by simpa)
lemma ker_pow (n : ℕ) (hn : n < 3) : Ker fun x : X => 1 / ‖x‖ ^ n := by
  have : IntegrableOn (fun x : X => 1 / ‖x‖ ^ n) (Metric.ball 0 1) :=
    integrableOn_ball_of_norm_le_rpow (C := 1) (α := n) (by simp) (by simpa) (.of_forall fun x => by simp) (Measurable.aestronglyMeasurable (by fun_prop))
  refine ker_of (by fun_prop) (this.integrable_indicator measurableSet_ball) 1 fun x => ?_
  --> x : X  ⊢ |1 / ‖x‖ ^ n| ≤ |(Metric.ball 0 1).indicator (fun x => 1 / ‖x‖ ^ n) x| + 1
  by_cases h : ‖x‖ < 1 <;> simp [h]
  --> h : ¬‖x‖ < 1  ⊢ (‖x‖ ^ n)⁻¹ ≤ 1
  exact inv_le_one_of_one_le₀ (one_le_pow₀ (not_lt.1 h))
def cou (x : X) : ℝ := 1 / ‖x‖
lemma ker_cou : Ker cou := by unfold cou; /-> ⊢ Ker fun x => 1 / ‖x‖ -/ simpa only [pow_one] using ker_pow 1 (by norm_num)

lemma Ker.prod {k} (h : Ker k) {β : Type} [MeasureSpace β] [SigmaFinite (volume : Measure β)] {c : β → X} (hc : Measurable c)
    {w : β → ℝ} (hw : Integrable w) {F : X × β → ℝ} (hF : Measurable F) (hb : ∀ p, |F p| ≤ ρ p.1 * w p.2) :
    Integrable (fun p : X × β => k (p.1 - c p.2) * F p) (volume.prod volume) := by
  obtain ⟨m, C, h⟩ := h
  --> m : Measurable k;  C : ℝ
  --> h : ∀ (y : X), Integrable (fun x => k (x - y) * ρ x) volume ∧ ∫ (x : X), |k (x - y) * ρ x| ≤ C
  have m0 : Measurable fun p : X × β => k (p.1 - c p.2) := m.comp (by fun_prop)
  have m1 : AEStronglyMeasurable (fun p : X × β => k (p.1 - c p.2) * ρ p.1 * w p.2) (volume.prod volume) :=
    (m0.mul (ms.comp measurable_fst)).aestronglyMeasurable.mul hw.1.comp_snd
  have := (integrable_prod_iff' m1).2 ⟨.of_forall fun y => (h (c y)).1.mul_const (w y),
    (hw.abs.const_mul C).mono' m1.prod_swap.norm.integral_prod_right' (.of_forall fun y => by
      --> y : β  ⊢ ‖∫ (x : X), ‖k ((x, y).1 - c (x, y).2) * ρ (x, y).1 * w (x, y).2‖‖ ≤ C * |w y|
      rw [Real.norm_of_nonneg (integral_nonneg fun _ => norm_nonneg _)]
      --> ⊢ ∫ (x : X), ‖k ((x, y).1 - c (x, y).2) * ρ (x, y).1 * w (x, y).2‖ ≤ C * |w y|
      simp only [norm_mul _ (w y), integral_mul_const]
      --> ⊢ (∫ (a : X), ‖k (a - c y) * ρ a‖) * ‖w y‖ ≤ C * |w y|
      exact mul_le_mul_of_nonneg_right (h _).2 (abs_nonneg _))⟩
  --> this : Integrable (fun p => k (p.1 - c p.2) * ρ p.1 * w p.2) (volume.prod volume)
  refine this.mono (m0.mul hF).aestronglyMeasurable (.of_forall fun p => ?_)
  --> p : X × β  ⊢ ‖k (p.1 - c p.2) * F p‖ ≤ ‖k (p.1 - c p.2) * ρ p.1 * w p.2‖
  rw [mul_assoc, norm_mul, norm_mul]; /-> ⊢ ‖k (p.1 - c p.2)‖ * ‖F p‖ ≤ ‖k (p.1 - c p.2)‖ * ‖ρ p.1 * w p.2‖ -/ exact mul_le_mul_of_nonneg_left ((hb p).trans (le_abs_self _)) (abs_nonneg _)

lemma Ker.one {k} (h : Ker k) (y : X) {f : X → ℝ} (hf : Dom f) : Integrable fun x => k (x - y) * f x := by
  obtain ⟨m, C, h⟩ := h
  --> m : Measurable k;  C : ℝ
  --> h : ∀ (y : X), Integrable (fun x => k (x - y) * ρ x) volume ∧ ∫ (x : X), |k (x - y) * ρ x| ≤ C
  obtain ⟨m', C', _, h'⟩ := hf
  --> m' : Measurable f;  C' : ℝ;  left✝ : 0 ≤ C';  h' : ∀ (x : X), |f x| ≤ C' * ρ x
  refine ((h y).1.const_mul C').mono ((m.comp (by fun_prop)).mul m').aestronglyMeasurable (.of_forall fun x => ?_)
  --> x : X  ⊢ ‖k (x - y) * f x‖ ≤ ‖C' * (k (x - y) * ρ x)‖
  rw [mul_left_comm, norm_mul, norm_mul]; /-> ⊢ ‖k (x - y)‖ * ‖f x‖ ≤ ‖k (x - y)‖ * ‖C' * ρ x‖ -/ exact mul_le_mul_of_nonneg_left ((h' x).trans (le_abs_self _)) (abs_nonneg _)

lemma Ker.two {k} (h : Ker k) (f g : Sz) : Integrable (fun p : X × X => k (p.1 - p.2) * (f p.1 * g p.2)) (volume.prod volume) := by
  obtain ⟨m, C, _, hC⟩ := f.dom
  --> m : Measurable ⇑f;  C : ℝ;  left✝ : 0 ≤ C;  hC : ∀ (x : X), |f x| ≤ C * ρ x
  refine h.prod measurable_id (g.dom.int.abs.const_mul C) (by fun_prop) fun p => ?_
  --> p : X × X  ⊢ |f p.1 * g p.2| ≤ ρ p.1 * (C * |g p.2|)
  rw [abs_mul]; /-> ⊢ |f p.1| * |g p.2| ≤ ρ p.1 * (C * |g p.2|) -/ nlinarith [hC p.1, abs_nonneg (g p.2)]

lemma Ker.many {k} (h : Ker k) (i : Fin 10) {c : Cfg → X} (hc : Measurable c) (hi : ∀ x y, c (update x i y) = c x) {F : Cfg → ℝ} (hF : Dom F) :
    Integrable fun x : Cfg => k (x i - c x) * F x := by
  obtain ⟨m, C, _, hC⟩ := hF
  --> m : Measurable F;  C : ℝ;  left✝ : 0 ≤ C;  hC : ∀ (x : Cfg), |F x| ≤ C * ρ x
  have e := (volume_preserving_piFinSuccAbove (fun _ : Fin 10 => X) i).symm
  --> e : MeasurePreserving (⇑(MeasurableEquiv.piFinSuccAbove (fun x => X) i).symm) volume volume
  rw [← e.integrable_comp_emb (MeasurableEquiv.measurableEmbedding _)]
  --> ⊢ Integrable ((fun x => k (x i - c x) * F x) ∘ ⇑(MeasurableEquiv.piFinSuccAbove (fun x => X) i).symm) volume
  have := h.prod (β := Fin 9 → X) (c := fun w => c (i.insertNth 0 w)) (hc.comp (e.measurable.comp (measurable_const.prodMk measurable_id)))
    (Wt.int.const_mul C) (m.comp e.measurable) fun p => (hC _).trans_eq (by
      --> p : X × (Fin 9 → X)
      --> ⊢ C * ρ ((MeasurableEquiv.piFinSuccAbove (fun x => X) i).symm p) = ρ p.1 * (C * ρ p.2)
      show C * ∏ j, _ = _ * (C * ∏ j, _)
      --> ⊢ C * ∏ j, ρ ((MeasurableEquiv.piFinSuccAbove (fun x => X) i).symm p j) = ρ p.1 * (C * ∏ j, ρ (p.2 j))
      rw [Fin.prod_univ_succAbove _ i]; /-> ⊢ C * (ρ (… p i) * ∏ i_1, ρ ((MeasurableEquiv.piFinSuccAbove (fun x => X) i).symm p (i.succAbove i_1))) = ρ p.1 * (C * ∏ j, ρ (p.2 j)) -/ simp [mul_left_comm])
  --> this : Integrable (fun p => k (p.1 - c (i.insertNth 0 p.2)) * (F ∘ ⇑(MeasurableEquiv.piFinSuccAbove (fun x => X) i).symm) p) (volume.prod volume)
  refine this.congr (.of_forall fun p => ?_)
  --> p : X × (Fin 9 → X)
  --> ⊢ (fun p => k (p.1 - c (i.insertNth 0 p.2)) * (F ∘ …) p) p = ((fun x => k (x i - c x) * F x) ∘ ⇑(MeasurableEquiv.piFinSuccAbove (fun x => X) i).symm) p
  simp only []; rw [← hi _ p.1]; simp; left; /-> ⊢ k (p.1 - c (i.insertNth p.1 p.2)) = k (p.1 - c ((Fin.insertNthEquiv (fun x => X) i) p)) -/ rfl

def pot (k : X → ℝ) (h : Ker k) (y : X) : Sz →ₗ[ℝ] ℝ where
  toFun f := ∫ x, k (x - y) * f x
  map_add' f g := by simp only [add_apply, mul_add]; /-> ⊢ ∫ (x : X), k (x - y) * f x + k (x - y) * g x = (∫ (x : X), k (x - y) * f x) + ∫ (x : X), k (x - y) * g x -/ exact integral_add (h.one y f.dom) (h.one y g.dom)
  map_smul' c f := by simp [mul_left_comm _ c, integral_const_mul]
def eri (k : X → ℝ) (h : Ker k) : BilinForm ℝ Sz :=
  LinearMap.mk₂ ℝ (fun f g => ∫ p : X × X, k (p.1 - p.2) * (f p.1 * g p.2) ∂volume.prod volume)
    (fun f f' g => by simp only [add_apply, mul_add, add_mul]; /-> ⊢ ∫ (p : X × X), k (p.1 - p.2) * (f p.1 * g p.2) + k (p.1 - p.2) * (f' p.1 * g p.2) ∂volume.prod volume = ∫ (p : X × X), k (p.1 - p.2) * (f p.1 * g p.2) ∂volume.prod volume + ∫ (p : X × X), k (p.1 - p.2) * (f' p.1 * g p.2) ∂volume.prod volume -/ exact integral_add (h.two _ _) (h.two _ _))
    (fun c f g => by simp [mul_assoc, mul_left_comm _ c, integral_const_mul])
    (fun f f' g => by simp only [add_apply, mul_add, add_mul]; /-> ⊢ ∫ (p : X × X), k (p.1 - p.2) * (f p.1 * f' p.2) + k (p.1 - p.2) * (f p.1 * g p.2) ∂volume.prod volume = ∫ (p : X × X), k (p.1 - p.2) * (f p.1 * f' p.2) ∂volume.prod volume + ∫ (p : X × X), k (p.1 - p.2) * (f p.1 * g p.2) ∂volume.prod volume -/ exact integral_add (h.two _ _) (h.two _ _))
    (fun c f g => by simp [mul_left_comm _ c, integral_const_mul])
lemma pot_def {k} (h : Ker k) (y f) : pot k h y f = ∫ x, k (x - y) * f x := rfl
lemma eri_def {k} (h : Ker k) (f g) : eri k h f g = ∫ p : X × X, k (p.1 - p.2) * (f p.1 * g p.2) ∂volume.prod volume := rfl
attribute [irreducible] pot eri
lemma eri_pot {k} (h : Ker k) (f g) : eri k h f g = ∫ y, pot k h y f * g y := by
  rw [eri_def, integral_prod_symm _ (h.two f g)]; /-> ⊢ ∫ (y : X) (x : X), k ((x, y).1 - (x, y).2) * (f (x, y).1 * g (x, y).2) = ∫ (y : X), (pot k h y) f * g y -/ simp only [← mul_assoc, integral_mul_const, pot_def]
lemma eri_comm {k} (h : Ker k) (hs : ∀ x, k (-x) = k x) (f g) : eri k h f g = eri k h g f := by
  rw [eri_def, eri_def, ← integral_prod_swap]; congr 1; funext p; rw [← hs]; /-> p : X × X  ⊢ k (-(p.swap.1 - p.swap.2)) * (f p.swap.1 * g p.swap.2) = k (p.1 - p.2) * (g p.1 * f p.2) -/ simp [mul_comm (f _)]

lemma eri_NG {k} (h : Ker k) {s t} (hs : 0 < s) (ht : 0 < t) (z w) : eri k h (NG s z) (NG t w) = pot k h w (NG (s + t) z) := by
  have e := measurePreserving_add_prod (volume : Measure X) volume
  --> e : MeasurePreserving (fun z => (z.1 + z.2, z.2)) (volume.prod volume) (volume.prod volume)
  have i := h.two (NG s z) (NG t w)
  --> i : Integrable (fun p => k (p.1 - p.2) * ((NG s z) p.1 * (NG t w) p.2)) (volume.prod volume)
  rw [eri_def, ← e.map_eq, integral_map e.measurable.aemeasurable (by rw [e.map_eq]; exact i.1), pot_def, ← integral_add_right_eq_self _ w]
  --> ⊢ ∫ (x : X × X), k ((x.1 + x.2, x.2).1 - (x.1 + x.2, x.2).2) * ((NG s z) (x.1 + x.2, x.2).1 * (NG t w) (x.1 + x.2, x.2).2) ∂volume.prod volume = ∫ (x : X), k (x + w - w) * (NG (s + t) z) (x + w) ∂volume
  refine (integral_prod _ (e.integrable_comp_of_integrable i)).trans ?_
  --> ⊢ ∫ (x : X) (y : X), ((fun p => k (p.1 - p.2) * ((NG s z) p.1 * (NG t w) p.2)) ∘ fun z => (z.1 + z.2, z.2)) (x, y) = …
  congr 1; funext x
  --> x : X  ⊢ ∫ (y : X), … = …
  simp only [comp_apply, add_sub_cancel_right, integral_const_mul]; congr 1
  --> ⊢ ∫ (a : X), (NG s z) (x + a) * (NG t w) a = (NG (s + t) z) (x + w)
  have : ∀ y, qq (x + y) z = qq y (z - x) := fun y => by unfold qq; congr 3; /-> y : X  ⊢ x + y - z = y - (z - x) -/ abel
  rw [NG_ap (by positivity), this, qq_comm, ← NG_ip hs ht, ip_def]; /-> ⊢ ∫ (a : X), (NG s z) (x + a) * (NG t w) a = ∫ (x_1 : X), (NG s (z - x)) x_1 * (NG t w) x_1 -/ simp only [NG_ap hs, this]

lemma gk_bd {b : ℝ} (hb : 0 ≤ b) : Bd fun x : X => exp (-b * ‖x‖ ^ 2) :=
  ⟨by fun_prop, 1, fun x => by simp; /-> ⊢ 0 ≤ b * ‖x‖ ^ 2 -/ positivity⟩
lemma gk_NG {b s} (hb : 0 < b) (hs : 0 < s) (z y) :
    ∫ x : X, exp (-b * ‖x - y‖ ^ 2) * NG s z x = π / b * √(π / b) * nd (s + π / b) (qq z y) := by
  have h : 0 < π / b := by positivity
  rw [← NG_ip hs h, ip_def, ← integral_const_mul]; congr 1; funext x
  --> x : X  ⊢ exp (-b * ‖x - y‖ ^ 2) * (NG s z) x = π / b * √(π / b) * ((NG s z) x * (NG (π / b) y) x)
  rw [NG_ap h, nd, qq]; have := Real.sqrt_pos.2 h; /-> this : 0 < √(π / b)  ⊢ exp (-b * ‖x - y‖ ^ 2) * (NG s z) x = π / b * √(π / b) * ((NG s z) x * (exp (-π * ‖x - y‖ ^ 2 / (π / b)) / (π / b * √(π / b)))) -/ field_simp

def boy (x : ℝ) : ℝ := … (left out)

lemma cou_NG {s} (hs : 0 < s) (z y) : pot cou ker_cou y (NG s z) = 2 / √s * boy (-qq z y / s) := by
  have hq := Real.sqrt_pos.2 hs
  --> hq : 0 < √s
  have h1 : ∀ x : X, ∫ t in Set.Ioi (0 : ℝ), exp (-(π / s * ‖x‖ ^ 2) * t ^ 2) = √s / 2 * cou x := fun x => by
    --> x : X  ⊢ ∫ (t : ℝ) in Set.Ioi 0, exp (-(π / s * ‖x‖ ^ 2) * t ^ 2) = √s / 2 * cou x
    rw [integral_gaussian_Ioi, ← div_div, div_div_cancel₀ Real.pi_ne_zero, Real.sqrt_div hs.le, Real.sqrt_sq (norm_nonneg _), cou]; /-> ⊢ √s / ‖x‖ / 2 = √s / 2 * (1 / ‖x‖) -/ ring
  have i : Integrable (uncurry fun (x : X) (t : ℝ) => exp (-(π / s * ‖x - y‖ ^ 2) * t ^ 2) * NG s z x) (volume.prod (volume.restrict (Set.Ioi 0))) := by
    refine (integrable_prod_iff (Continuous.aestronglyMeasurable (by fun_prop))).2 ⟨?_, ?_⟩
    --> ⊢ ∀ᵐ (x : X), Integrable (fun y_1 => uncurry (fun x t => …) (x, y_1)) (volume.restrict (Set.Ioi 0))
    · filter_upwards [volume.ae_ne y] with x hx
      --> x : X;  hx : x ≠ y
      have := norm_pos_iff.2 (sub_ne_zero.2 hx)
      --> this : 0 < ‖x - y‖
      exact (integrable_exp_neg_mul_sq (b := π / s * ‖x - y‖ ^ 2) (by positivity)).integrableOn.mul_const (NG s z x)
    --> ⊢ Integrable (fun x => ∫ (y_1 : ℝ) in Set.Ioi 0, ‖uncurry (fun x t => …) (x, y_1)‖) volume
    · simp only [uncurry, norm_mul, Real.norm_eq_abs, Real.abs_exp, integral_mul_const, h1]
      --> ⊢ Integrable (fun x => √s / 2 * cou (x - y) * |(NG s z) x|) volume
      refine ((ker_cou.one y (NG s z).dom).const_mul (√s / 2)).congr (.of_forall fun x => ?_)
      --> x : X
      --> ⊢ (fun x => √s / 2 * (cou (x - y) * (NG s z) x)) x = (fun x => √s / 2 * cou (x - y) * |(NG s z) x|) x
      simp only [NG_ap hs, abs_of_pos (nd_pos hs _), mul_assoc]
  have h2 := integral_integral_swap i
  --> h2 : ∫ (x : X), ∫ (y_1 : ℝ) in Set.Ioi 0, exp (-(π / s * ‖x - y‖ ^ 2) * y_1 ^ 2) * (NG s z) x = ∫ (y_1 : ℝ) in Set.Ioi 0, ∫ (x : X), exp (-(π / s * ‖x - y‖ ^ 2) * y_1 ^ 2) * (NG s z) x
  simp only [integral_mul_const, h1] at h2
  --> h2 : ∫ (x : X), √s / 2 * cou (x - y) * (NG s z) x = …
  simp only [mul_assoc (√s / 2), integral_const_mul, ← pot_def ker_cou] at h2
  --> h2 : √s / 2 * (pot cou ker_cou y) (NG s z) = …
  let G := fun u : ℝ => ∫ t in (0 : ℝ)..u, t ^ (2 * 0) * exp (-(-qq z y / s) * t ^ 2)
  have dG : ∀ u, HasDerivAt G _ u := fun u => (Continuous.integral_hasStrictDerivAt (by fun_prop) 0 u).hasDerivAt
  --> dG : ∀ (u : ℝ), HasDerivAt G (u ^ (2 * 0) * exp (-(-qq z y / s) * u ^ 2)) u
  have dd : ∀ t : ℝ, HasDerivAt (fun t => G (t / √(1 + t ^ 2))) _ t := fun t =>
    (dG _).comp t ((hasDerivAt_id' t).fun_div (((hasDerivAt_pow 2 t).const_add 1).sqrt (by positivity)) (by positivity))
  --> dd : ∀ (t : ℝ), HasDerivAt (fun t => G (t / √(1 + t ^ 2))) ((t / √(1 + t ^ 2)) ^ (2 * 0) * exp (-(-qq z y / s) * (t / √(1 + t ^ 2)) ^ 2) * ((1 * √(1 + t ^ 2) - t * (↑2 * t ^ (2 - 1) / (2 * √(1 + t ^ 2)))) / √(1 + t ^ 2) ^ 2)) t
  rw [integral_Ioi_of_hasDerivAt_of_tendsto (m := G 1) (dd 0).continuousAt.continuousWithinAt (fun t (ht : 0 < t) => (dd t).congr_deriv ?_) (by exact i.integral_prod_right) ?_] at h2
  on_goal 2 => skip
  pick_goal 3; swap
  --> h2 : √s / 2 * (pot cou ker_cou y) (NG s z) = G 1 - G (0 / √(1 + 0 ^ 2))
  · simp only [zero_div, show G 0 = 0 from intervalIntegral.integral_same, sub_zero] at h2
    --> h2 : √s / 2 * (pot cou ker_cou y) (NG s z) = G 1
    rw [show boy _ = G 1 from rfl, ← h2]; /-> ⊢ (pot cou ker_cou y) (NG s z) = 2 / √s * (√s / 2 * (pot cou ker_cou y) (NG s z)) -/ field_simp
  --> t : ℝ;  ht : 0 < t
  --> ⊢ (t / √(1 + t ^ 2)) ^ (2 * 0) * exp (-(-qq z y / s) * (t / √(1 + t ^ 2)) ^ 2) * ((1 * √(1 + t ^ 2) - t * (↑2 * t ^ (2 - 1) / (2 * √(1 + t ^ 2)))) / √(1 + t ^ 2) ^ 2) = ∫ (x : X), exp (-(π / s * ‖x - y‖ ^ 2) * t ^ 2) * (NG s z) x
  · simp only [show ∀ x : X, -(π / s * ‖x - y‖ ^ 2) * t ^ 2 = -(π / s * t ^ 2) * ‖x - y‖ ^ 2 from fun _ => by ring]
    --> ⊢ … = ∫ (x : X), exp (-(π / s * t ^ 2) * ‖x - y‖ ^ 2) * (NG s z) x
    have p : 0 < 1 + t ^ 2 := by positivity
    rw [gk_NG (by positivity) hs, show π / (π / s * t ^ 2) = s / t ^ 2 by field_simp, show s + s / t ^ 2 = s / t ^ 2 * (1 + t ^ 2) by field_simp; /-> ⊢ t ^ 2 + 1 = 1 + t ^ 2 -/ ring,
      nd, Real.sqrt_mul (by positivity), div_pow _ _ 2, Real.sq_sqrt p.le,
      show qq z y / (s / t ^ 2 * (1 + t ^ 2)) = -(-qq z y / s) * (t ^ 2 / (1 + t ^ 2)) by field_simp]
    --> ⊢ (t / √(1 + t ^ 2)) ^ (2 * 0) * exp (-(-qq z y / s) * (t ^ 2 / (1 + t ^ 2))) * (… / (1 + t ^ 2)) = s / t ^ 2 * √(s / t ^ 2) * (exp (-(-qq z y / s) * (t ^ 2 / (1 + t ^ 2))) / (s / t ^ 2 * (1 + t ^ 2) * (√(s / t ^ 2) * √(1 + t ^ 2))))
    have := Real.sqrt_pos.2 p
    --> this : 0 < √(1 + t ^ 2)
    have : 0 < √(s / t ^ 2) := by positivity
    generalize exp _ = E
    --> E : ℝ  ⊢ (t / √(1 + t ^ 2)) ^ (2 * 0) * E * … = s / t ^ 2 * √(s / t ^ 2) * (E / …)
    field_simp; rw [Real.sq_sqrt p.le]; norm_num; left; /-> ⊢ (1 + t ^ 2) * 2 - t * 2 * t = 2 -/ ring
  --> ⊢ Tendsto (fun t => G (t / √(1 + t ^ 2))) atTop (𝓝 (G 1))
  · refine (dG 1).continuousAt.tendsto.comp ?_
    --> ⊢ Tendsto (fun t => t / √(1 + t ^ 2)) atTop (𝓝 1)
    have := (((tendsto_inv_atTop_zero (𝕜 := ℝ)).pow 2).add_const 1).sqrt.inv₀ (by simp)
    --> this : Tendsto (fun x => (√(x⁻¹ ^ 2 + 1))⁻¹) atTop (𝓝 (√(0 ^ 2 + 1))⁻¹)
    simp only [ne_eq, OfNat.ofNat_ne_zero, not_false_eq_true, zero_pow, zero_add, Real.sqrt_one, inv_one] at this
    --> this : Tendsto (fun x => (√(x⁻¹ ^ 2 + 1))⁻¹) atTop (𝓝 1)
    refine this.congr' ?_
    --> ⊢ (fun x => (√(x⁻¹ ^ 2 + 1))⁻¹) =ᶠ[atTop] fun t => t / √(1 + t ^ 2)
    filter_upwards [eventually_gt_atTop 0] with t ht
    --> t : ℝ;  ht : 0 < t  ⊢ (√(t⁻¹ ^ 2 + 1))⁻¹ = t / √(1 + t ^ 2)
    rw [show t⁻¹ ^ 2 + 1 = (1 + t ^ 2) / t ^ 2 by field_simp, Real.sqrt_div (by positivity), Real.sqrt_sq ht.le, inv_div]

lemma boy_erf {x : ℝ} (h : 0 < x) : boy x = √π / 2 * (2 / √π * ∫ t in (0 : ℝ)..√x, exp (-t ^ 2)) / √x := by
  have hq := Real.sqrt_pos.2 h
  --> hq : 0 < √x
  have := intervalIntegral.integral_comp_mul_left (a := 0) (b := 1) (fun t => exp (-t ^ 2)) hq.ne'
  --> this : ∫ (x_1 : ℝ) in 0..1, exp (-(√x * x_1) ^ 2) = (√x)⁻¹ • ∫ (x : ℝ) in √x * 0..√x * 1, exp (-x ^ 2)
  simp only [mul_pow, Real.sq_sqrt h.le] at this
  --> this : ∫ (x_1 : ℝ) in 0..1, exp (-(x * x_1 ^ 2)) = (√x)⁻¹ • ∫ (x : ℝ) in √x * 0..√x * 1, exp (-x ^ 2)
  have := Real.sqrt_pos.2 Real.pi_pos
  --> this : 0 < √π
  simp [boy, *]; field_simp

/-! ### Potentials on many particles -/
def Pot (w : Cfg → ℝ) : Prop := ∀ F, Dom F → Integrable fun x => w x * F x
lemma Pot.int {w} (h : Pot w) (F G : V) : Integrable fun x => w x * (F x * G x) := h _ (F.dom.bd.mul G.dom)
lemma Ker.pot1 {k} (h : Ker k) (i y) : Pot fun x => k (x i - y) := fun _ => h.many i measurable_const fun _ _ => rfl
lemma Ker.pot2 {k} (h : Ker k) {i j} (hij : i ≠ j) : Pot fun x => k (x i - x j) :=
  fun _ => h.many i (measurable_pi_apply j) fun _ _ => update_of_ne hij.symm _ _
def wf (w : Cfg → ℝ) (F G : V) : ℝ := ∫ x, w x * (F x * G x)
def wB {w} (h : Pot w) : BilinForm ℝ V :=
  LinearMap.mk₂ ℝ (wf w)
    (fun f f' g => by simp only [wf, Dm.add_ap, mul_add, add_mul]; /-> ⊢ ∫ (x : Cfg), w x * (f x * g x) + w x * (f' x * g x) = (∫ (x : Cfg), w x * (f x * g x)) + ∫ (x : Cfg), w x * (f' x * g x) -/ exact integral_add (h.int _ _) (h.int _ _))
    (fun c f g => by simp [wf, mul_assoc, mul_left_comm _ c, integral_const_mul])
    (fun f f' g => by simp only [wf, Dm.add_ap, mul_add, add_mul]; /-> ⊢ ∫ (x : Cfg), w x * (f x * f' x) + w x * (f x * g x) = (∫ (x : Cfg), w x * (f x * f' x)) + ∫ (x : Cfg), w x * (f x * g x) -/ exact integral_add (h.int _ _) (h.int _ _))
    (fun c f g => by simp [wf, mul_left_comm _ c, integral_const_mul])
lemma wB_eq {w} (h : Pot w) (F G) : wB h F G = wf w F G := rfl
lemma wf_comm (w F G) : wf w F G = wf w G F := by simp only [wf, mul_comm (F _)]
lemma Pot.hasI {w} (h : Pot w) (F G : V) : HasI (fun _ => 1) (fun x => w x * (F x * G x)) (wf w F G) := by
  simp only [HasI, one_mul]; /-> ⊢ Integrable (fun x => w x * (F x * G x)) volume ∧ wf w F G = ∫ (x : Cfg), w x * (F x * G x) -/ exact ⟨h.int F G, rfl⟩
lemma hasI1 (F G : V) : HasI (fun _ => 1) (fun x => F x * G x) ⟪F, G⟫ := by
  simp only [HasI, one_mul]; /-> ⊢ Integrable (fun x => F x * G x) volume ∧ ⟪F, G⟫ = ∫ (x : Cfg), F x * G x -/ exact ⟨F.int G, rfl⟩

lemma ex_e0 : ∃ e : Sz, ip e e = 1 := by
  have h : 0 < ip (NG 1 0) (NG 1 0) := by rw [NG_ip one_pos one_pos]; /-> ⊢ 0 < nd (1 + 1) (qq 0 0) -/ exact nd_pos (by norm_num) _
  refine ⟨(√(ip (NG 1 0) (NG 1 0)))⁻¹ • NG 1 0, ?_⟩
  --> ⊢ (ip ((√((ip (NG 1 0)) (NG 1 0)))⁻¹ • NG 1 0)) ((√((ip (NG 1 0)) (NG 1 0)))⁻¹ • NG 1 0) = 1
  simp only [map_smul, LinearMap.smul_apply, smul_eq_mul]
  --> ⊢ (√((ip (NG 1 0)) (NG 1 0)))⁻¹ * ((√((ip (NG 1 0)) (NG 1 0)))⁻¹ * (ip (NG 1 0)) (NG 1 0)) = 1
  rw [← mul_assoc, ← mul_inv, Real.mul_self_sqrt h.le, inv_mul_cancel₀ h.ne']
def e0 : Sz := ex_e0.choose
lemma e0_ip : ip e0 e0 = 1 := ex_e0.choose_spec

def O (i : Fin 10) : Sz →ₗ[ℝ] Sz →ₗ[ℝ] V →ₗ[ℝ] V := (R i).compl₁₂ io io
lemma O_def (i u v F) : O i u v F = R i (io u) (io v) F := rfl
lemma O_ap (i u v F x) : O i u v F x = u (x i) * ∫ y, v y * F (update x i y) := rfl
attribute [irreducible] O
lemma O_O (i u v u' v' F) : O i u v (O i u' v' F) = ip v u' • O i u v' F := by simp only [O_def, R_R, ip_io]
lemma O_comm {i j} (h : i ≠ j) (u v u' v' F) : O i u v (O j u' v' F) = O j u' v' (O i u v F) := by simp only [O_def, R_comm h]
lemma O_adj (i u v F G) : ⟪O i u v F, G⟫ = ⟪F, O i v u G⟫ := by simp only [O_def, R_adj]
lemma O_inner (i u v u' v' F G) : ⟪O i u v F, O i u' v' G⟫ = ip u u' * ⟪O i e0 v F, O i e0 v' G⟫ := by
  simp only [O_adj, O_O, e0_ip, real_inner_smul_right, one_mul]
lemma Sw_O (i j k u v F) : Sw i j (O k u v F) = O (Equiv.swap i j k) u v (Sw i j F) := by simp only [O_def, Sw_R]

lemma wf_one {k} (h : Ker k) (i y u v u' v' F G) :
    wf (fun x => k (x i - y)) (O i u v F) (O i u' v' G) = pot k h y (mu u u') * ⟪O i e0 v F, O i e0 v' G⟫ := by
  rw [wf, (slice i ((ip_def _ _).symm.trans e0_ip) ((h.pot1 i y).int _ _)).2, Dm.inner, ← integral_const_mul]
  --> ⊢ ∫ (x : Fin 10 → X), e0 (x i) * e0 (x i) * ∫ (y_1 : X), k (update x i y_1 i - y) * (((((O i) u) v) F) (update x i y_1) * ((((O i) u') v') G) (update x i y_1)) = ∫ (a : Cfg), (pot k h y) ((mu u) u') * (((((O i) e0) v) F) a * ((((O i) e0) v') G) a)
  congr 1; funext x
  --> x : Fin 10 → X  ⊢ … = (pot k h y) ((mu u) u') * (((((O i) e0) v) F) x * ((((O i) e0) v') G) x)
  simp only [O_ap, update_self, update_idem, mul_mul_mul_comm (u _), ← mul_assoc (k _), integral_mul_const, pot_def, mu_ap]; /-> ⊢ e0 (x i) * e0 (x i) * ((∫ (a : X), k (a - y) * u a * u' a) * ((∫ (y : X), v y * F (update x i y)) * ∫ (y : X), v' y * G (update x i y))) = (∫ (a : X), k (a - y) * u a * u' a) * ((e0 (x i) * ∫ (y : X), v y * F (update x i y)) * (e0 (x i) * ∫ (y : X), v' y * G (update x i y))) -/ ring

lemma wf_two {k} (h : Ker k) {i j} (hij : i ≠ j) (u v u' v' a b a' b' F G) :
    wf (fun x => k (x i - x j)) (O i u a (O j v b F)) (O i u' a' (O j v' b' G)) =
      eri k h (mu u u') (mu v v') * ⟪O i e0 a (O j e0 b F), O i e0 a' (O j e0 b' G)⟫ := by
  have he := (ip_def _ _).symm.trans e0_ip
  --> he : ∫ (x : X), e0 x * e0 x = 1
  have s1 := slice i he ((h.pot2 hij).int (O i u a (O j v b F)) (O i u' a' (O j v' b' G)))
  rw [wf, s1.2, (slice j he s1.1).2, Dm.inner, ← integral_const_mul]
  --> ⊢ ∫ (x : Fin 10 → X), e0 (x j) * e0 (x j) * ∫ (y : X), e0 (update x j y i) * e0 (update x j y i) * ∫ (y_1 : X), k (update (update x j y) i y_1 i - update (update x j y) i y_1 j) * (((((O i) u) a) ((((O j) v) b) F)) (update (update x j y) i y_1) * … (update (update x j y) i y_1)) = ∫ (a_1 : Cfg), ((eri k h) ((mu u) u')) ((mu v) v') * (((((O i) e0) a) ((((O j) e0) b) F)) a_1 * ((((O i) e0) a') ((((O j) e0) b') G)) a_1)
  congr 1; funext x
  --> x : Fin 10 → X
  --> ⊢ … = ((eri k h) ((mu u) u')) ((mu v) v') * (((((O i) e0) a) ((((O j) e0) b) F)) x * … x)
  have key : ∀ (a b : Sz) (F : V), ∃ c : ℝ, ∀ (u v : Sz) y z, O i u a (O j v b F) (update (update x j z) i y) = u y * v z * c := fun a b F =>
    ⟨∫ y, a y * ∫ z, b z * F (update (update x i y) j z), fun u v y z => by
      --> y z : X
      --> ⊢ ((((O i) u) a) ((((O j) v) b) F)) (update (update x j z) i y) = u y * v z * ∫ (y : X), a y * ∫ (z : X), b z * F (update (update x i y) j z)
      simp only [O_ap, update_self, update_idem, update_of_ne hij.symm, update_comm hij.symm, update_of_ne hij, mul_left_comm _ (v z), integral_const_mul]; /-> ⊢ v z * (u y * ∫ (a_1 : X), a a_1 * ∫ (y : X), b y * F (update (update x i a_1) j y)) = … -/ ring⟩
  obtain ⟨c, hc⟩ := key a b F
  --> c : ℝ
  --> hc : ∀ (u v : Sz) (y z : X), ((((O i) u) a) ((((O j) v) b) F)) (update (update x j z) i y) = u y * v z * c
  obtain ⟨c', hc'⟩ := key a' b' G
  --> c' : ℝ
  --> hc' : ∀ (u v : Sz) (y z : X), ((((O i) u) a') ((((O j) v) b') G)) (update (update x j z) i y) = u y * v z * c'
  have e1 := hc e0 e0 (x i) (x j)
  --> e1 : ((((O i) e0) a) ((((O j) e0) b) F)) (update (update x j (x j)) i (x i)) = e0 (x i) * e0 (x j) * c
  have e2 := hc' e0 e0 (x i) (x j)
  --> e2 : ((((O i) e0) a') ((((O j) e0) b') G)) (update (update x j (x j)) i (x i)) = e0 (x i) * e0 (x j) * c'
  simp only [update_eq_self] at e1 e2
  --> e1 : ((((O i) e0) a) ((((O j) e0) b) F)) x = e0 (x i) * e0 (x j) * c
  --> e2 : ((((O i) e0) a') ((((O j) e0) b') G)) x = e0 (x i) * e0 (x j) * c'
  simp only [hc, hc', e1, e2, update_self, update_of_ne hij, update_of_ne hij.symm, eri_pot, pot_def, mu_ap, ← integral_const_mul, ← integral_mul_const]
  --> ⊢ ∫ (a : X) (a_1 : X), e0 (x j) * e0 (x j) * (e0 (x i) * e0 (x i) * (k (a_1 - a) * (u a_1 * v a * c * (u' a_1 * v' a * c')))) = ∫ (a : X) (a_1 : X), k (a_1 - a) * (u a_1 * u' a_1) * (v a * v' a) * (e0 (x i) * e0 (x j) * c * (e0 (x i) * e0 (x j) * c'))
  congr 1; funext z; congr 1; funext y; /-> z y : X  ⊢ e0 (x j) * e0 (x j) * (e0 (x i) * e0 (x i) * (k (y - z) * (u y * v z * c * (u' y * v' z * c')))) = k (y - z) * (u y * u' y) * (v z * v' z) * … -/ ring

/-! ### Pair functions -/
abbrev Pr := TensorProduct ℝ Sz Sz
def an2 (i j : Fin 10) (F : V) : Pr →ₗ[ℝ] V := TensorProduct.lift ((O i e0).compl₂ ((O j e0).flip F))
@[simp] lemma an2_t (i j F u v) : an2 i j F (u ⊗ₜ v) = O i e0 u (O j e0 v F) := rfl
def cr2 (i j : Fin 10) (F : V) : Pr →ₗ[ℝ] V := TensorProduct.lift (((O i).flip e0).compl₂ (((O j).flip e0).flip F))
@[simp] lemma cr2_t (i j F u v) : cr2 i j F (u ⊗ₜ v) = O i u e0 (O j v e0 F) := rfl
def U2 (B : BilinForm ℝ Sz) : BilinForm ℝ Pr :=
  TensorProduct.curry (TensorProduct.lift (B.compl₁₂ (TensorProduct.lift mu) (TensorProduct.lift mu)) ∘ₗ (TensorProduct.tensorTensorTensorComm ℝ Sz Sz Sz Sz).toLinearMap)
@[simp] lemma U2_t (B u v u' v') : U2 B (u ⊗ₜ v) (u' ⊗ₜ v') = B (mu u u') (mu v v') := rfl
attribute [irreducible] an2 cr2 U2
lemma U2_comm (B s t) : U2 B s t = U2 B t s := by
  induction s using TensorProduct.induction_on with
  --> ⊢ ((U2 B) 0) t = ((U2 B) t) 0
  | zero => simp
  --> a b : TensorProduct ℝ Sz Sz;  h : ((U2 B) a) t = ((U2 B) t) a;  h' : ((U2 B) b) t = ((U2 B) t) b
  --> ⊢ ((U2 B) (a + b)) t = ((U2 B) t) (a + b)
  | add a b h h' => simp [h, h']
  --> u v : Sz  ⊢ ((U2 B) (u ⊗ₜ[ℝ] v)) t = ((U2 B) t) (u ⊗ₜ[ℝ] v)
  | tmul u v => induction t using TensorProduct.induction_on with
    --> ⊢ ((U2 B) (u ⊗ₜ[ℝ] v)) 0 = ((U2 B) 0) (u ⊗ₜ[ℝ] v)
    | zero => simp
    --> a b : TensorProduct ℝ Sz Sz;  h : ((U2 B) (u ⊗ₜ[ℝ] v)) a = ((U2 B) a) (u ⊗ₜ[ℝ] v)
    --> h' : ((U2 B) (u ⊗ₜ[ℝ] v)) b = ((U2 B) b) (u ⊗ₜ[ℝ] v)
    --> ⊢ ((U2 B) (u ⊗ₜ[ℝ] v)) (a + b) = ((U2 B) (a + b)) (u ⊗ₜ[ℝ] v)
    | add a b h h' => simp [h, h']
    --> u' v' : Sz  ⊢ ((U2 B) (u ⊗ₜ[ℝ] v)) (u' ⊗ₜ[ℝ] v') = ((U2 B) (u' ⊗ₜ[ℝ] v')) (u ⊗ₜ[ℝ] v)
    | tmul u' v' => simp [mu_comm u, mu_comm v]

lemma bazley {k} (h : Ker k) {w : Cfg → ℝ} (hw : Pot w) {i j} (hij : i ≠ j) (H : ∀ᵐ x : Cfg, 0 < k (x i - x j) ∧ 1 ≤ w x * k (x i - x j))
    {ι : Type} (s : Finset ι) (t : ι → Pr) (F : V)
    (hp : ∀ v : ι → V, ∑ a ∈ s, ∑ b ∈ s, U2 (eri k h) (t a) (t b) * ⟪v a, v b⟫ ≤ ∑ a ∈ s, ⟪v a, v a⟫) :
    ∑ a ∈ s, ⟪an2 i j F (t a), an2 i j F (t a)⟫ ≤ wf w F F := by
  have h1 : ∀ t, O i e0 e0 (O j e0 e0 (an2 i j F t)) = an2 i j F t := fun t => by
    --> hp : ∀ (v : ι → V), ∑ a ∈ s, ∑ b ∈ s, ((U2 (eri k h)) (t✝ a)) (t✝ b) * ⟪v a, v b⟫ ≤ ∑ a ∈ s, ⟪v a, v a⟫
    --> t : Pr  ⊢ (((O i) e0) e0) ((((O j) e0) e0) ((an2 i j F) t)) = (an2 i j F) t
    induction t using TensorProduct.induction_on with
    --> t : ι → Pr
    --> hp : ∀ (v : ι → V), ∑ a ∈ s, ∑ b ∈ s, ((U2 (eri k h)) (t a)) (t b) * ⟪v a, v b⟫ ≤ ∑ a ∈ s, ⟪v a, v a⟫
    --> ⊢ (((O i) e0) e0) ((((O j) e0) e0) ((an2 i j F) 0)) = (an2 i j F) 0
    | zero => simp
    --> t : ι → Pr
    --> hp : ∀ (v : ι → V), ∑ a ∈ s, ∑ b ∈ s, ((U2 (eri k h✝)) (t a)) (t b) * ⟪v a, v b⟫ ≤ ∑ a ∈ s, ⟪v a, v a⟫
    --> a b : TensorProduct ℝ Sz Sz;  h : (((O i) e0) e0) ((((O j) e0) e0) ((an2 i j F) a)) = (an2 i j F) a
    --> h' : (((O i) e0) e0) ((((O j) e0) e0) ((an2 i j F) b)) = (an2 i j F) b
    --> ⊢ (((O i) e0) e0) ((((O j) e0) e0) ((an2 i j F) (a + b))) = (an2 i j F) (a + b)
    | add a b h h' => simp [h, h']
    --> t : ι → Pr
    --> hp : ∀ (v : ι → V), ∑ a ∈ s, ∑ b ∈ s, ((U2 (eri k h)) (t a)) (t b) * ⟪v a, v b⟫ ≤ ∑ a ∈ s, ⟪v a, v a⟫
    --> u v : Sz  ⊢ (((O i) e0) e0) ((((O j) e0) e0) ((an2 i j F) (u ⊗ₜ[ℝ] v))) = (an2 i j F) (u ⊗ₜ[ℝ] v)
    | tmul u v => simp [O_comm hij.symm, O_O, e0_ip]
  have h2 : ∀ t G, ⟪cr2 i j G t, F⟫ = ⟪G, an2 i j F t⟫ := fun t G => by
    --> hp : ∀ (v : ι → V), ∑ a ∈ s, ∑ b ∈ s, ((U2 (eri k h)) (t✝ a)) (t✝ b) * ⟪v a, v b⟫ ≤ ∑ a ∈ s, ⟪v a, v a⟫
    --> t : Pr;  G : V  ⊢ ⟪(cr2 i j G) t, F⟫ = ⟪G, (an2 i j F) t⟫
    induction t using TensorProduct.induction_on with
    --> t : ι → Pr
    --> hp : ∀ (v : ι → V), ∑ a ∈ s, ∑ b ∈ s, ((U2 (eri k h)) (t a)) (t b) * ⟪v a, v b⟫ ≤ ∑ a ∈ s, ⟪v a, v a⟫
    --> ⊢ ⟪(cr2 i j G) 0, F⟫ = ⟪G, (an2 i j F) 0⟫
    | zero => simp
    --> t : ι → Pr
    --> hp : ∀ (v : ι → V), ∑ a ∈ s, ∑ b ∈ s, ((U2 (eri k h✝)) (t a)) (t b) * ⟪v a, v b⟫ ≤ ∑ a ∈ s, ⟪v a, v a⟫
    --> a b : TensorProduct ℝ Sz Sz;  h : ⟪(cr2 i j G) a, F⟫ = ⟪G, (an2 i j F) a⟫
    --> h' : ⟪(cr2 i j G) b, F⟫ = ⟪G, (an2 i j F) b⟫  ⊢ ⟪(cr2 i j G) (a + b), F⟫ = ⟪G, (an2 i j F) (a + b)⟫
    | add a b h h' => simp [h, h', inner_add_left, inner_add_right]
    --> t : ι → Pr
    --> hp : ∀ (v : ι → V), ∑ a ∈ s, ∑ b ∈ s, ((U2 (eri k h)) (t a)) (t b) * ⟪v a, v b⟫ ≤ ∑ a ∈ s, ⟪v a, v a⟫
    --> u v : Sz  ⊢ ⟪(cr2 i j G) (u ⊗ₜ[ℝ] v), F⟫ = ⟪G, (an2 i j F) (u ⊗ₜ[ℝ] v)⟫
    | tmul u v => simp [O_adj, O_comm hij.symm]
  have h3 : ∀ s t G G', wB (h.pot2 hij) (cr2 i j G s) (cr2 i j G' t) = U2 (eri k h) s t * ⟪O i e0 e0 (O j e0 e0 G), O i e0 e0 (O j e0 e0 G')⟫ := fun s t G G' => by
    --> hp : ∀ (v : ι → V), ∑ a ∈ s✝, ∑ b ∈ s✝, ((U2 (eri k h)) (t✝ a)) (t✝ b) * ⟪v a, v b⟫ ≤ ∑ a ∈ s✝, ⟪v a, v a⟫
    --> s t : Pr;  G G' : V
    --> ⊢ ((wB ⋯) ((cr2 i j G) s)) ((cr2 i j G') t) = ((U2 (eri k h)) s) t * ⟪(((O i) e0) e0) ((((O j) e0) e0) G), (((O i) e0) e0) ((((O j) e0) e0) G')⟫
    induction s using TensorProduct.induction_on with
    --> s : Finset ι
    --> hp : ∀ (v : ι → V), ∑ a ∈ s, ∑ b ∈ s, ((U2 (eri k h)) (t✝ a)) (t✝ b) * ⟪v a, v b⟫ ≤ ∑ a ∈ s, ⟪v a, v a⟫
    --> ⊢ ((wB ⋯) ((cr2 i j G) 0)) ((cr2 i j G') t) = ((U2 (eri k h)) 0) t * …
    | zero => simp
    --> s : Finset ι
    --> hp : ∀ (v : ι → V), ∑ a ∈ s, ∑ b ∈ s, ((U2 (eri k h✝)) (t✝ a)) (t✝ b) * ⟪v a, v b⟫ ≤ ∑ a ∈ s, ⟪v a, v a⟫
    --> a b : TensorProduct ℝ Sz Sz
    --> h : ((wB ⋯) ((cr2 i j G) a)) ((cr2 i j G') t) = ((U2 (eri k h✝)) a) t * ⟪(((O i) e0) e0) ((((O j) e0) e0) G), (((O i) e0) e0) ((((O j) e0) e0) G')⟫
    --> h' : ((wB ⋯) ((cr2 i j G) b)) ((cr2 i j G') t) = ((U2 (eri k h✝)) b) t * ⟪(((O i) e0) e0) ((((O j) e0) e0) G), (((O i) e0) e0) ((((O j) e0) e0) G')⟫
    --> ⊢ ((wB ⋯) ((cr2 i j G) (a + b))) ((cr2 i j G') t) = ((U2 (eri k h✝)) (a + b)) t * …
    | add a b h h' => simp [h, h', add_mul]
    --> s : Finset ι
    --> hp : ∀ (v : ι → V), ∑ a ∈ s, ∑ b ∈ s, ((U2 (eri k h)) (t✝ a)) (t✝ b) * ⟪v a, v b⟫ ≤ ∑ a ∈ s, ⟪v a, v a⟫
    --> u v : Sz  ⊢ ((wB ⋯) ((cr2 i j G) (u ⊗ₜ[ℝ] v))) ((cr2 i j G') t) = ((U2 (eri k h)) (u ⊗ₜ[ℝ] v)) t * …
    | tmul u v => induction t using TensorProduct.induction_on with
      --> t : ι → Pr
      --> hp : ∀ (v : ι → V), ∑ a ∈ s, ∑ b ∈ s, ((U2 (eri k h)) (t a)) (t b) * ⟪v a, v b⟫ ≤ ∑ a ∈ s, ⟪v a, v a⟫
      --> ⊢ ((wB ⋯) ((cr2 i j G) (u ⊗ₜ[ℝ] v))) ((cr2 i j G') 0) = ((U2 (eri k h)) (u ⊗ₜ[ℝ] v)) 0 * …
      | zero => simp
      --> t : ι → Pr
      --> hp : ∀ (v : ι → V), ∑ a ∈ s, ∑ b ∈ s, ((U2 (eri k h✝)) (t a)) (t b) * ⟪v a, v b⟫ ≤ ∑ a ∈ s, ⟪v a, v a⟫
      --> a b : TensorProduct ℝ Sz Sz
      --> h : ((wB ⋯) ((cr2 i j G) (u ⊗ₜ[ℝ] v))) ((cr2 i j G') a) = ((U2 (eri k h✝)) (u ⊗ₜ[ℝ] v)) a * ⟪(((O i) e0) e0) ((((O j) e0) e0) G), (((O i) e0) e0) ((((O j) e0) e0) G')⟫
      --> h' : ((wB ⋯) ((cr2 i j G) (u ⊗ₜ[ℝ] v))) ((cr2 i j G') b) = ((U2 (eri k h✝)) (u ⊗ₜ[ℝ] v)) b * ⟪(((O i) e0) e0) ((((O j) e0) e0) G), (((O i) e0) e0) ((((O j) e0) e0) G')⟫
      --> ⊢ ((wB ⋯) ((cr2 i j G) (u ⊗ₜ[ℝ] v))) ((cr2 i j G') (a + b)) = ((U2 (eri k h✝)) (u ⊗ₜ[ℝ] v)) (a + b) * …
      | add a b h h' => simp only [map_add, h, h', add_mul]
      --> t : ι → Pr
      --> hp : ∀ (v : ι → V), ∑ a ∈ s, ∑ b ∈ s, ((U2 (eri k h)) (t a)) (t b) * ⟪v a, v b⟫ ≤ ∑ a ∈ s, ⟪v a, v a⟫
      --> u' v' : Sz
      --> ⊢ ((wB ⋯) ((cr2 i j G) (u ⊗ₜ[ℝ] v))) ((cr2 i j G') (u' ⊗ₜ[ℝ] v')) = ((U2 (eri k h)) (u ⊗ₜ[ℝ] v)) (u' ⊗ₜ[ℝ] v') * …
      | tmul u' v' => simp only [cr2_t, U2_t, wB_eq, wf_two h hij]
  let Y := ∑ a ∈ s, cr2 i j (an2 i j F (t a)) (t a)
  have : 2 * ⟪Y, F⟫ ≤ wf w F F + wB (h.pot2 hij) Y Y := by
    rw [wB_eq, wf, wf, ← integral_add (hw.int _ _) ((h.pot2 hij).int _ _), Dm.inner, ← integral_const_mul]
    --> ⊢ ∫ (a : Cfg), 2 * (Y a * F a) ≤ ∫ (a : Cfg), w a * (F a * F a) + k (a i - a j) * (Y a * Y a)
    refine integral_mono_ae ((Y.int F).const_mul 2) ((hw.int _ _).add ((h.pot2 hij).int _ _)) (H.mono fun x hx => ?_)
    --> x : Cfg;  hx : 0 < k (x i - x j) ∧ 1 ≤ w x * k (x i - x j)
    --> ⊢ (fun a => 2 * (Y a * F a)) x ≤ (fun a => w a * (F a * F a) + k (a i - a j) * (Y a * Y a)) x
    refine le_of_mul_le_mul_left ?_ hx.1
    --> ⊢ k (x i - x j) * (fun a => 2 * (Y a * F a)) x ≤ k (x i - x j) * …
    nlinarith [sq_nonneg (k (x i - x j) * Y x - F x), mul_le_mul_of_nonneg_left hx.2 (sq_nonneg (F x))]
  simp only [Y, sum_inner, h2, BilinForm.sum_left] at this
  --> this : 2 * ∑ x ∈ s, ⟪(an2 i j F) (t x), (an2 i j F) (t x)⟫ ≤ wf w F F + ∑ i_1 ∈ s, ((wB ⋯) ((cr2 i j ((an2 i j F) (t i_1))) (t i_1))) (∑ a ∈ s, (cr2 i j ((an2 i j F) (t a))) (t a))
  simp only [map_sum, h3, h1] at this
  --> this : … ≤ wf w F F + ∑ x ∈ s, ∑ x_1 ∈ s, ((U2 (eri k h)) (t x)) (t x_1) * ⟪(an2 i j F) (t x), (an2 i j F) (t x_1)⟫
  linarith [hp fun a => an2 i j F (t a)]

lemma ae_ne2 {i j : Fin 10} (hij : i ≠ j) : ∀ᵐ x : Cfg, x i ≠ x j := by
  have := Measure.addHaar_submodule (volume : Measure Cfg) (LinearMap.ker (LinearMap.proj (R := ℝ) (φ := fun _ => X) i - LinearMap.proj j)) (fun h => by
    --> h : (LinearMap.proj i - LinearMap.proj j).ker = ⊤  ⊢ False
    have := Submodule.eq_top_iff'.1 h (Pi.single i (ev 0))
    --> this : Pi.single i (ev 0) ∈ (LinearMap.proj i - LinearMap.proj j).ker
    simp [hij.symm, ev] at this)
  --> this : volume ↑(LinearMap.proj i - LinearMap.proj j).ker = 0
  refine ae_iff.2 (measure_mono_null (fun x hx => ?_) this)
  --> x : Cfg;  hx : x ∈ {a | ¬a i ≠ a j}  ⊢ x ∈ ↑(LinearMap.proj i - LinearMap.proj j).ker
  simpa [sub_eq_zero] using hx
lemma ae_ne1 (i : Fin 10) (y : X) : ∀ᵐ x : Cfg, x i ≠ y := Measure.ae_eval_ne (fun _ : Fin 10 => (volume : Measure X)) i y
end Sol
end
noncomputable section
namespace Sol
open Finset Function
open LinearMap (BilinForm)
local notation "⟪" x ", " y "⟫" => inner ℝ x y
local notation "π" => Real.pi

/-! ### Reduced density matrices -/
def EE (f : Fin 10 → Fin 10 → ℝ) : ℝ := ∑ i, ∑ j ∈ univ.erase i, f i j
lemma EE_full (f : Fin 10 → Fin 10 → ℝ) : ∑ i, ∑ j, f i j = ∑ i, f i i + EE f := by
  rw [EE, ← sum_add_distrib]; /-> ⊢ ∑ i, ∑ j, f i j = ∑ x, (f x x + ∑ j ∈ univ.erase x, f x j) -/ exact sum_congr rfl fun i _ => (add_sum_erase _ _ (mem_univ i)).symm
lemma EE_swap (f : Fin 10 → Fin 10 → ℝ) : EE f = EE fun i j => f j i := by
  have := EE_full f; rw [sum_comm, EE_full] at this; /-> this : (∑ i, f i i + EE fun y x => f x y) = ∑ i, f i i + EE f -/ linarith
lemma EE_congr {f g : Fin 10 → Fin 10 → ℝ} (h : ∀ i j, i ≠ j → f i j = g i j) : EE f = EE g :=
  sum_congr rfl fun i _ => sum_congr rfl fun j hj => h i j (ne_of_mem_erase hj).symm
lemma EE_le {f g : Fin 10 → Fin 10 → ℝ} (h : ∀ i j, i ≠ j → f i j ≤ g i j) : EE f ≤ EE g :=
  sum_le_sum fun i _ => sum_le_sum fun j hj => h i j (ne_of_mem_erase hj).symm
lemma EE_l (f : Fin 10 → ℝ) : EE (fun i _ => f i) = 9 * ∑ i, f i := by
  simp only [EE, sum_const, card_erase_of_mem (mem_univ _), mul_sum]; /-> ⊢ ∑ x, (#univ - 1) • f x = ∑ i, 9 * f i -/ simp
lemma EE_r (f : Fin 10 → ℝ) : EE (fun _ j => f j) = 9 * ∑ i, f i := by rw [EE_swap, EE_l]
lemma EE_add (f g : Fin 10 → Fin 10 → ℝ) : EE (fun i j => f i j + g i j) = EE f + EE g := by simp only [EE, sum_add_distrib]
lemma EE_sub (f g : Fin 10 → Fin 10 → ℝ) : EE (fun i j => f i j - g i j) = EE f - EE g := by simp only [EE, sum_sub_distrib]
lemma EE_mul (c : ℝ) (f : Fin 10 → Fin 10 → ℝ) : EE (fun i j => c * f i j) = c * EE f := by simp only [EE, mul_sum]
lemma EE_sum {ι} (s : Finset ι) (f : ι → Fin 10 → Fin 10 → ℝ) : EE (fun i j => ∑ k ∈ s, f k i j) = ∑ k ∈ s, EE (f k) := by
  unfold EE; rw [sum_comm (s := s)]; /-> ⊢ ∑ i, ∑ j ∈ univ.erase i, (fun i j => ∑ k ∈ s, f k i j) i j = ∑ y, ∑ x ∈ s, ∑ j ∈ univ.erase y, f x y j -/ exact sum_congr rfl fun _ _ => sum_comm
lemma EE_nn {g : Fin 10 → Fin 10 → ℝ} (h : ∀ i j, i ≠ j → 0 ≤ g i j) : 0 ≤ EE g := by
  simpa [EE_l] using EE_le h

def g1 (F : V) : BilinForm ℝ Sz := ∑ i, (innerₗ V).compl₁₂ ((O i e0).flip F) ((O i e0).flip F)
def g2 (F : V) : BilinForm ℝ Pr := ∑ i, ∑ j ∈ univ.erase i, (innerₗ V).compl₁₂ (an2 i j F) (an2 i j F)
lemma g1_def (F u v) : g1 F u v = ∑ i, ⟪O i e0 u F, O i e0 v F⟫ := by simp only [g1, LinearMap.sum_apply]; /-> ⊢ ∑ d, (((innerₗ V).compl₁₂ (((O d) e0).flip F) (((O d) e0).flip F)) u) v = … -/ rfl
lemma g2_def (F s t) : g2 F s t = EE fun i j => ⟪an2 i j F s, an2 i j F t⟫ := by simp only [g2, LinearMap.sum_apply]; /-> ⊢ ∑ x, ∑ d ∈ univ.erase x, (((innerₗ V).compl₁₂ (an2 x d F) (an2 x d F)) s) t = … -/ rfl
attribute [irreducible] g1 g2
lemma inn (F : V) : 0 ≤ ⟪F, F⟫ := real_inner_self_nonneg
lemma g1_pf (F) : PF (g1 F) := ⟨fun _ _ => by simp only [g1_def]; /-> ⊢ ∑ i, ⟪(((O i) e0) x✝¹) F, (((O i) e0) x✝) F⟫ = ∑ i, ⟪(((O i) e0) x✝) F, (((O i) e0) x✝¹) F⟫ -/ exact sum_congr rfl fun _ _ => real_inner_comm _ _,
  fun _ => by rw [g1_def]; /-> ⊢ 0 ≤ ∑ i, ⟪(((O i) e0) x✝) F, (((O i) e0) x✝) F⟫ -/ exact sum_nonneg fun _ _ => inn _⟩
lemma g2_pf (F) : PF (g2 F) := ⟨fun _ _ => by simp only [g2_def]; /-> ⊢ (EE fun i j => ⟪(an2 i j F) x✝¹, (an2 i j F) x✝⟫) = EE fun i j => ⟪(an2 i j F) x✝, (an2 i j F) x✝¹⟫ -/ exact EE_congr fun _ _ _ => real_inner_comm _ _,
  fun _ => by rw [g2_def]; /-> ⊢ 0 ≤ EE fun i j => ⟪(an2 i j F) x✝, (an2 i j F) x✝⟫ -/ exact EE_nn fun _ _ _ => inn _⟩
lemma g2_swap (F) (a b c d : Sz) : g2 F (a ⊗ₜ b) (c ⊗ₜ d) = g2 F (b ⊗ₜ a) (d ⊗ₜ c) := by
  rw [g2_def, g2_def, EE_swap]; /-> ⊢ (EE fun i j => ⟪(an2 j i F) (a ⊗ₜ[ℝ] b), (an2 j i F) (c ⊗ₜ[ℝ] d)⟫) = EE fun i j => ⟪(an2 i j F) (b ⊗ₜ[ℝ] a), (an2 i j F) (d ⊗ₜ[ℝ] c)⟫ -/ exact EE_congr fun i j h => by simp only [an2_t, O_comm h]
lemma in_O (i u v F G) : ⟪F, O i u v G⟫ = ⟪O i e0 u F, O i e0 v G⟫ := by rw [O_adj, O_O, e0_ip, one_smul]
lemma O_cross {i j} (h : i ≠ j) (p q r s F G) : ⟪O i p q F, O j r s G⟫ = ⟪an2 i j F (q ⊗ₜ r), an2 i j G (p ⊗ₜ s)⟫ := by
  simp only [an2_t, O_adj, O_comm h.symm, O_O, e0_ip, one_smul]

def Anti (F : V) : Prop := ∀ i j : Fin 10, i ≠ j → (i.val < 5 ↔ j.val < 5) → Sw i j F = -F
def opp (i : Fin 10) : Finset (Fin 10) := univ.filter fun j => ¬(i.val < 5 ↔ j.val < 5)
lemma EE_opp (f : Fin 10 → Fin 10 → ℝ) : EE (fun i j => if (i.val < 5 ↔ j.val < 5) then 0 else f i j) = ∑ i, ∑ j ∈ opp i, f i j := by
  refine sum_congr rfl fun i _ => ?_
  --> i : Fin 10;  x✝ : i ∈ univ
  --> ⊢ ∑ j ∈ univ.erase i, (fun i j => if ↑i < 5 ↔ ↑j < 5 then 0 else f i j) i j = ∑ j ∈ opp i, f i j
  rw [sum_erase _ (by simp), opp, sum_filter]; /-> ⊢ ∑ x, (fun i j => if ↑i < 5 ↔ ↑j < 5 then 0 else f i j) i x = ∑ a, if ¬(↑i < 5 ↔ ↑a < 5) then f i a else 0 -/ simp only [ite_not]
lemma Anti.opp {F} (h : Anti F) (i) {j k} (hj : j ∈ opp i) (hk : k ∈ opp i) (hjk : j ≠ k) (u v) : Sw j k (O i u v F) = -O i u v F := by
  simp only [Sol.opp, mem_filter, mem_univ, true_and] at hj hk
  --> hj : ¬(↑i < 5 ↔ ↑j < 5);  hk : ¬(↑i < 5 ↔ ↑k < 5)
  rw [Sw_O, h j k hjk (by tauto), map_neg, Equiv.swap_apply_of_ne_of_ne] <;> rintro rfl <;> tauto

lemma flip_le {S : Finset (Fin 10)} {i} (hi : i ∉ S) {F : V} (h : ∀ j ∈ S, ∀ k ∈ S, j ≠ k → Sw j k F = -F) :
    ∑ j ∈ S, ⟪F, Sw i j F⟫ ≤ ⟪F, F⟫ := by
  have k : ∀ j ∈ S, ∀ k ∈ S, ⟪Sw i j F, Sw i k F⟫ = (if j = k then ⟪F, F⟫ + ⟪F, Sw i j F⟫ else 0) - ⟪F, Sw i j F⟫ := fun j hj k hk => by
    --> j : Fin 10;  hj : j ∈ S;  k : Fin 10;  hk : k ∈ S
    --> ⊢ ⟪(Sw i j) F, (Sw i k) F⟫ = (if j = k then ⟪F, F⟫ + ⟪F, (Sw i j) F⟫ else 0) - ⟪F, (Sw i j) F⟫
    split_ifs with e
    --> e : j = k  ⊢ ⟪(Sw i j) F, (Sw i k) F⟫ = ⟪F, F⟫ + ⟪F, (Sw i j) F⟫ - ⟪F, (Sw i j) F⟫
    · rw [e, Sw_inner]; /-> ⊢ ⟪F, F⟫ = ⟪F, F⟫ + ⟪F, (Sw i k) F⟫ - ⟪F, (Sw i k) F⟫ -/ ring
    --> e : ¬j = k  ⊢ ⟪(Sw i j) F, (Sw i k) F⟫ = 0 - ⟪F, (Sw i j) F⟫
    have a : i ≠ j := fun e => hi (e ▸ hj)
    have b : i ≠ k := fun e => hi (e ▸ hk)
    have : Sw i j (Sw i k F) = Sw j k (Sw i j F) := by
      ext x; simp only [Sw_ap]; congr 1; funext l; simp only [comp_apply, Equiv.swap_apply_def]; congr 1; /-> x : Fin 10 → X;  l : Fin 10  ⊢ (if (if l = i then k else if l = k then i else l) = i then j else if (if l = i then k else if l = k then i else l) = j then i else if l = i then k else if l = k then i else l) = if (if l = i then j else if l = j then i else l) = j then k else if (if l = i then j else if l = j then i else l) = k then j else if l = i then j else if l = j then i else l -/ grind
    rw [Sw_adj, this, ← Sw_adj, h j hj k hk e, inner_neg_left, zero_sub]
  have := inn (F - ∑ j ∈ S, Sw i j F)
  --> this : 0 ≤ ⟪F - ∑ j ∈ S, (Sw i j) F, F - ∑ j ∈ S, (Sw i j) F⟫
  rw [real_inner_sub_sub_self, sum_inner] at this
  --> this : 0 ≤ ⟪F, F⟫ - 2 * ⟪F, ∑ j ∈ S, (Sw i j) F⟫ + ∑ i_1 ∈ S, ⟪(Sw i i_1) F, ∑ j ∈ S, (Sw i j) F⟫
  simp only [inner_sum] at this
  --> this : 0 ≤ ⟪F, F⟫ - 2 * ∑ i_1 ∈ S, ⟪F, (Sw i i_1) F⟫ + ∑ x ∈ S, ∑ i_1 ∈ S, ⟪(Sw i x) F, (Sw i i_1) F⟫
  rw [sum_congr rfl fun j hj => sum_congr rfl (k j hj)] at this
  --> this : 0 ≤ … + ∑ j ∈ S, ∑ x ∈ S, ((if j = x then ⟪F, F⟫ + ⟪F, (Sw i j) F⟫ else 0) - ⟪F, (Sw i j) F⟫)
  simp +contextual only [sum_sub_distrib, sum_ite_eq, if_true, sum_add_distrib, sum_const, nsmul_eq_mul, ← mul_sum] at this
  --> this : 0 ≤ … + (↑(#S) * ⟪F, F⟫ + ∑ i_1 ∈ S, ⟪F, (Sw i i_1) F⟫ - ↑(#S) * ∑ i_1 ∈ S, ⟪F, (Sw i i_1) F⟫)
  have c : (0 : ℝ) ≤ S.card := Nat.cast_nonneg _
  by_contra; /-> this : ¬∑ j ∈ S, ⟪F, (Sw i j) F⟫ ≤ ⟪F, F⟫  ⊢ False -/ nlinarith

lemma Sw_dummy {i j} (h : i ≠ j) (a b F) : O i e0 a (O j e0 b F) = O i e0 b (O j e0 a (Sw i j F)) := by
  have : Sw i j (O i e0 a (O j e0 b F)) = O i e0 a (O j e0 b F) := by
    ext x
    --> x : Fin 10 → X
    --> ⊢ ((Sw i j) ((((O i) e0) a) ((((O j) e0) b) F))) x = ((((O i) e0) a) ((((O j) e0) b) F)) x
    have : ∀ y z, update (update (x ∘ Equiv.swap i j) i y) j z = update (update x i y) j z := fun y z => by
      --> y z : X  ⊢ update (update (x ∘ ⇑(Equiv.swap i j)) i y) j z = update (update x i y) j z
      funext l; simp only [update_apply, comp_apply, Equiv.swap_apply_def]; /-> l : Fin 10  ⊢ (if l = j then z else if l = i then y else x (if l = i then j else if l = j then i else l)) = if l = j then z else if l = i then y else x l -/ grind
    simp [Sw_ap, O_ap, h.symm, this, mul_left_comm (a _), integral_const_mul]; /-> ⊢ e0 (x j) * (e0 (x i) * ∫ (a_1 : X), a a_1 * ∫ (y : X), b y * F (update (update x i a_1) j y)) = e0 (x i) * (e0 (x j) * ∫ (a_1 : X), a a_1 * ∫ (y : X), b y * F (update (update x i a_1) j y)) -/ ring
  rw [← this, Sw_O, Sw_O, Equiv.swap_apply_left, Equiv.swap_apply_right, O_comm h]

lemma pauli_le {S : Finset (Fin 10)} {F : V} (h : ∀ j ∈ S, ∀ k ∈ S, j ≠ k → Sw j k F = -F) (v : Sz) :
    ∑ j ∈ S, ⟪O j e0 v F, O j e0 v F⟫ ≤ ip v v * ⟪F, F⟫ := by
  have := real_inner_mul_inner_self_le F (∑ j ∈ S, O j v v F)
  --> this : ⟪F, ∑ j ∈ S, (((O j) v) v) F⟫ * ⟪F, ∑ j ∈ S, (((O j) v) v) F⟫ ≤ ⟪F, F⟫ * ⟪∑ j ∈ S, (((O j) v) v) F, ∑ j ∈ S, (((O j) v) v) F⟫
  have e : ⟪∑ j ∈ S, O j v v F, ∑ j ∈ S, O j v v F⟫ = ip v v * ∑ j ∈ S, ⟪O j e0 v F, O j e0 v F⟫ := by
    rw [sum_inner, mul_sum]; refine sum_congr rfl fun j hj => ?_
    --> j : Fin 10;  hj : j ∈ S
    --> ⊢ ⟪(((O j) v) v) F, ∑ j ∈ S, (((O j) v) v) F⟫ = (ip v) v * ⟪(((O j) e0) v) F, (((O j) e0) v) F⟫
    rw [inner_sum, sum_eq_single_of_mem j hj, O_inner]
    --> ⊢ ∀ b ∈ S, b ≠ j → ⟪(((O j) v) v) F, (((O b) v) v) F⟫ = 0
    intro k hk e
    --> k : Fin 10;  hk : k ∈ S;  e : k ≠ j  ⊢ ⟪(((O j) v) v) F, (((O k) v) v) F⟫ = 0
    have := congrArg (fun G => ⟪O j e0 v (O k e0 v F), G⟫) (Sw_dummy e.symm v v F)
    --> this : ⟪(((O j) e0) v) ((((O k) e0) v) F), (((O j) e0) v) ((((O k) e0) v) F)⟫ = ⟪(((O j) e0) v) ((((O k) e0) v) F), (((O j) e0) v) ((((O k) e0) v) ((Sw j k) F))⟫
    simp only [h j hj k hk e.symm, map_neg, inner_neg_right] at this
    --> this : … = -⟪(((O j) e0) v) ((((O k) e0) v) F), (((O j) e0) v) ((((O k) e0) v) F)⟫
    rw [O_cross e.symm, an2_t]; /-> ⊢ ⟪(((O j) e0) v) ((((O k) e0) v) F), (((O j) e0) v) ((((O k) e0) v) F)⟫ = 0 -/ linarith
  rw [e, inner_sum] at this
  --> this : (∑ i ∈ S, ⟪F, (((O i) v) v) F⟫) * ∑ i ∈ S, ⟪F, (((O i) v) v) F⟫ ≤ ⟪F, F⟫ * ((ip v) v * ∑ j ∈ S, ⟪(((O j) e0) v) F, (((O j) e0) v) F⟫)
  simp only [in_O _ v v F F] at this
  --> this : (∑ x ∈ S, ⟪(((O x) e0) v) F, (((O x) e0) v) F⟫) * ∑ x ∈ S, ⟪(((O x) e0) v) F, (((O x) e0) v) F⟫ ≤ ⟪F, F⟫ * ((ip v) v * ∑ x ∈ S, ⟪(((O x) e0) v) F, (((O x) e0) v) F⟫)
  have := mul_nonneg (ip_nn v) (inn F)
  --> this : 0 ≤ (ip v) v * ⟪F, F⟫
  by_contra; /-> this : ¬∑ j ∈ S, ⟪(((O j) e0) v) F, (((O j) e0) v) F⟫ ≤ (ip v) v * ⟪F, F⟫  ⊢ False -/ nlinarith

lemma pair_le {F} (h : Anti F) (u v : Sz) : g2 F (u ⊗ₜ v + v ⊗ₜ u) (u ⊗ₜ v + v ⊗ₜ u) ≤ 4 * (ip v v * g1 F u u) := by
  let f := fun i j : Fin 10 => if (i.val < 5 ↔ j.val < 5) then 0 else ⟪O j e0 v (O i e0 u F), O j e0 v (O i e0 u F)⟫
  have h1 : EE f ≤ ip v v * g1 F u u := by
    rw [EE_opp, g1_def, mul_sum]; /-> ⊢ ∑ i, ∑ j ∈ opp i, ⟪(((O j) e0) v) ((((O i) e0) u) F), (((O j) e0) v) ((((O i) e0) u) F)⟫ ≤ ∑ i, (ip v) v * ⟪(((O i) e0) u) F, (((O i) e0) u) F⟫ -/ exact sum_le_sum fun i _ => pauli_le (fun j hj k hk e => h.opp i hj hk e _ _) v
  rw [g2_def]
  --> ⊢ (EE fun i j => ⟪(an2 i j F) (u ⊗ₜ[ℝ] v + v ⊗ₜ[ℝ] u), (an2 i j F) (u ⊗ₜ[ℝ] v + v ⊗ₜ[ℝ] u)⟫) ≤ 4 * ((ip v) v * ((g1 F) u) u)
  refine (EE_le (g := fun i j => 2 * (f i j + f j i)) fun i j e => ?_).trans (by rw [EE_mul, EE_add, ← EE_swap f]; /-> ⊢ 2 * (EE f + EE f) ≤ 4 * ((ip v) v * ((g1 F) u) u) -/ linarith)
  --> i j : Fin 10;  e : i ≠ j
  --> ⊢ ⟪(an2 i j F) (u ⊗ₜ[ℝ] v + v ⊗ₜ[ℝ] u), (an2 i j F) (u ⊗ₜ[ℝ] v + v ⊗ₜ[ℝ] u)⟫ ≤ 2 * (f i j + f j i)
  simp only [f, map_add, an2_t, iff_comm (a := j.val < 5)]
  --> ⊢ ⟪(((O i) e0) u) ((((O j) e0) v) F) + (((O i) e0) v) ((((O j) e0) u) F), (((O i) e0) u) ((((O j) e0) v) F) + (((O i) e0) v) ((((O j) e0) u) F)⟫ ≤ 2 * ((if ↑i < 5 ↔ ↑j < 5 then 0 else ⟪(((O j) e0) v) ((((O i) e0) u) F), (((O j) e0) v) ((((O i) e0) u) F)⟫) + if ↑i < 5 ↔ ↑j < 5 then 0 else ⟪(((O i) e0) v) ((((O j) e0) u) F), (((O i) e0) v) ((((O j) e0) u) F)⟫)
  split_ifs with s
  --> s : ↑i < 5 ↔ ↑j < 5  ⊢ … ≤ 2 * (0 + 0)
  · rw [Sw_dummy e u v, h i j e s]; /-> ⊢ ⟪(((O i) e0) v) ((((O j) e0) u) (-F)) + (((O i) e0) v) ((((O j) e0) u) F), (((O i) e0) v) ((((O j) e0) u) (-F)) + (((O i) e0) v) ((((O j) e0) u) F)⟫ ≤ 2 * (0 + 0) -/ simp
  --> s : ¬(↑i < 5 ↔ ↑j < 5)
  --> ⊢ ⟪(((O i) e0) u) ((((O j) e0) v) F) + (((O i) e0) v) ((((O j) e0) u) F), (((O i) e0) u) ((((O j) e0) v) F) + (((O i) e0) v) ((((O j) e0) u) F)⟫ ≤ 2 * (⟪(((O j) e0) v) ((((O i) e0) u) F), (((O j) e0) v) ((((O i) e0) u) F)⟫ + ⟪(((O i) e0) v) ((((O j) e0) u) F), (((O i) e0) v) ((((O j) e0) u) F)⟫)
  · have := inn (O i e0 u (O j e0 v F) - O i e0 v (O j e0 u F))
    --> this : 0 ≤ ⟪(((O i) e0) u) ((((O j) e0) v) F) - (((O i) e0) v) ((((O j) e0) u) F), (((O i) e0) u) ((((O j) e0) v) F) - (((O i) e0) v) ((((O j) e0) u) F)⟫
    rw [real_inner_sub_sub_self] at this
    --> this : 0 ≤ ⟪(((O i) e0) u) ((((O j) e0) v) F), (((O i) e0) u) ((((O j) e0) v) F)⟫ - 2 * ⟪(((O i) e0) u) ((((O j) e0) v) F), (((O i) e0) v) ((((O j) e0) u) F)⟫ + ⟪(((O i) e0) v) ((((O j) e0) u) F), (((O i) e0) v) ((((O j) e0) u) F)⟫
    rw [real_inner_add_add_self, O_comm e.symm]; /-> ⊢ ⟪(((O i) e0) u) ((((O j) e0) v) F), (((O i) e0) u) ((((O j) e0) v) F)⟫ + 2 * ⟪(((O i) e0) u) ((((O j) e0) v) F), (((O i) e0) v) ((((O j) e0) u) F)⟫ + … ≤ 2 * (⟪(((O i) e0) u) ((((O j) e0) v) F), (((O i) e0) u) ((((O j) e0) v) F)⟫ + ⟪(((O i) e0) v) ((((O j) e0) u) F), (((O i) e0) v) ((((O j) e0) u) F)⟫) -/ linarith

lemma PF.cs {E} [AddCommGroup E] [Module ℝ E] {B : BilinForm ℝ E} (h : PF B) (x y) : B x y ^ 2 ≤ B x x * B y y := by
  have := discrim_le_zero (a := B y y) (b := 2 * B x y) (c := B x x) fun t => by
    --> t : ℝ  ⊢ 0 ≤ (B y) y * (t * t) + 2 * (B x) y * t + (B x) x
    have := h.p (x + t • y)
    --> this : 0 ≤ (B (x + t • y)) (x + t • y)
    simp only [map_add, map_smul, LinearMap.add_apply, LinearMap.smul_apply, smul_eq_mul, h.s y x] at this; /-> this : 0 ≤ (B x) x + t * (B x) y + t * ((B x) y + t * (B y) y) -/ linarith
  --> this : discrim ((B y) y) (2 * (B x) y) ((B x) x) ≤ 0
  unfold discrim at this; /-> this : (2 * (B x) y) ^ 2 - 4 * (B y) y * (B x) x ≤ 0 -/ linarith

lemma chi_le {F} (h : Anti F) {n} (u v : Fin n → Sz) (d : Fin n → ℝ) (hd : ∀ k, 0 < d k) (t : Pr) :
    -g2 F t (∑ k, (u k ⊗ₜ v k + v k ⊗ₜ u k)) ≤ (∑ k, d k * ip (v k) (v k)) * g2 F t t + ∑ k, (d k)⁻¹ * g1 F (u k) (u k) := by
  rw [map_sum, ← sum_neg_distrib, sum_mul, ← sum_add_distrib]
  --> ⊢ ∑ x, -((g2 F) t) (u x ⊗ₜ[ℝ] v x + v x ⊗ₜ[ℝ] u x) ≤ ∑ x, (d x * (ip (v x)) (v x) * ((g2 F) t) t + (d x)⁻¹ * ((g1 F) (u x)) (u x))
  refine sum_le_sum fun k _ => ?_
  --> k : Fin n;  x✝ : k ∈ univ
  --> ⊢ -((g2 F) t) (u k ⊗ₜ[ℝ] v k + v k ⊗ₜ[ℝ] u k) ≤ d k * (ip (v k)) (v k) * ((g2 F) t) t + (d k)⁻¹ * ((g1 F) (u k)) (u k)
  have h1 := ((g2_pf F).cs t _).trans (mul_le_mul_of_nonneg_left (pair_le h (u k) (v k)) ((g2_pf F).p t))
  --> h1 : ((g2 F) t) (u k ⊗ₜ[ℝ] v k + v k ⊗ₜ[ℝ] u k) ^ 2 ≤ ((g2 F) t) t * (4 * ((ip (v k)) (v k) * ((g1 F) (u k)) (u k)))
  have := hd k; have := ip_nn (v k); have := (g2_pf F).p t; have := (g1_pf F).p (u k)
  --> this✝² : 0 < d k;  this✝¹ : 0 ≤ (ip (v k)) (v k);  this✝ : 0 ≤ ((g2 F) t) t
  --> this : 0 ≤ ((g1 F) (u k)) (u k)
  refine neg_le.1 (abs_le_of_sq_le_sq' (h1.trans (le_trans (le_of_eq ?_) (four_mul_le_sq_add _ _))) (by positivity)).1
  --> ⊢ ((g2 F) t) t * (4 * ((ip (v k)) (v k) * ((g1 F) (u k)) (u k))) = 4 * (d k * (ip (v k)) (v k) * ((g2 F) t) t) * ((d k)⁻¹ * ((g1 F) (u k)) (u k))
  field_simp

/-! ### The G conditions -/
def Et (u v : Sz) (F : V) : V := ∑ i, O i u v F
lemma Et_Et (p q r s F) : ⟪Et p q F, Et r s F⟫ = ip p r * g1 F q s + g2 F (q ⊗ₜ r) (p ⊗ₜ s) := by
  rw [Et, Et, sum_inner]; simp only [inner_sum]
  --> ⊢ ∑ x, ∑ i, ⟪(((O x) p) q) F, (((O i) r) s) F⟫ = (ip p) r * ((g1 F) q) s + ((g2 F) (q ⊗ₜ[ℝ] r)) (p ⊗ₜ[ℝ] s)
  rw [EE_full, g1_def, g2_def, mul_sum]; congr 1
  --> ⊢ ∑ i, ⟪(((O i) p) q) F, (((O i) r) s) F⟫ = ∑ i, (ip p) r * ⟪(((O i) e0) q) F, (((O i) e0) s) F⟫
  exacts [sum_congr rfl fun _ _ => O_inner .., EE_congr fun i j h => O_cross h ..]
lemma in_Et (p q F) : ⟪F, Et p q F⟫ = g1 F p q := by
  rw [Et, inner_sum, g1_def]; /-> ⊢ ∑ i, ⟪F, (((O i) p) q) F⟫ = ∑ i, ⟪(((O i) e0) p) F, (((O i) e0) q) F⟫ -/ exact sum_congr rfl fun _ _ => in_O ..
lemma pfV : PF (innerₗ V) := ⟨fun x y => real_inner_comm y x, inn⟩
lemma in_lc (n c) (f g : ℕ → V) : ⟪lc n c f, lc n c g⟫ = tr n (fun a b => c a * c b) fun a b => ⟪f a, g b⟫ := by
  rw [lc, lc, sum_inner]; simp only [inner_sum, real_inner_smul_left, real_inner_smul_right]; /-> ⊢ ∑ x ∈ range n, ∑ x_1 ∈ range n, c x_1 * (c x * ⟪f x, g x_1⟫) = … -/ exact sc2 fun _ _ _ _ => by ring

lemma triplet {F} (h : Anti F) (n) (p q : ℕ → Sz) : PSD n fun a b =>
    3 * (ip (p a) (p b) * g1 F (q a) (q b)) - g2 F (q a ⊗ₜ p b) (p a ⊗ₜ q b) - 2 * g2 F (q a ⊗ₜ p b) (q b ⊗ₜ p a) := by
  intro x
  --> x : ℕ → ℝ  ⊢ 0 ≤ Qf n (fun a b => …) x
  let B := fun i => lc n x fun a => O i (p a) (q a) F
  let s := fun i : Fin 10 => if i.val < 5 then (1 : ℝ) else -1
  have h1 := inn (∑ i, s i • B i)
  --> h1 : 0 ≤ ⟪∑ i, s i • B i, ∑ i, s i • B i⟫
  rw [sum_inner] at h1; simp only [inner_sum] at h1
  --> h1 : 0 ≤ ∑ x, ∑ i, ⟪s x • B x, s i • B i⟫
  rw [EE_full, sum_congr rfl (g := fun i => ⟪B i, B i⟫) fun i _ => by simp only [s]; split_ifs <;> simp] at h1
  --> h1 : 0 ≤ ∑ i, ⟪B i, B i⟫ + EE fun x i => ⟪s x • B x, s i • B i⟫
  have h2 := sum_le_sum (s := univ) fun i _ => flip_le (S := opp i) (i := i) (F := B i) (by simp [opp]) fun j hj k hk e => by
    --> i : Fin 10;  x✝ : i ∈ univ;  j : Fin 10;  hj : j ∈ opp i;  k : Fin 10;  hk : k ∈ opp i;  e : j ≠ k
    --> ⊢ (Sw j k) (B i) = -B i
    simp [B, lc, h.opp i hj hk e]
  --> h2 : ∑ i, ∑ j ∈ opp i, ⟪B i, (Sw i j) (B i)⟫ ≤ ∑ i, ⟪B i, B i⟫
  rw [← EE_opp] at h2
  --> h2 : (EE fun i j => if ↑i < 5 ↔ ↑j < 5 then 0 else ⟪B i, (Sw i j) (B i)⟫) ≤ ∑ i, ⟪B i, B i⟫
  have h3 : EE (fun i j => 2 * if (i.val < 5 ↔ j.val < 5) then 0 else ⟪B i, Sw i j (B i)⟫) =
      EE fun i j => ⟪s i • B i, s j • B j⟫ + (⟪B i, B j⟫ + 2 * ⟪B i, Sw i j (B i)⟫) := EE_congr fun i j e => by
    --> i j : Fin 10;  e : i ≠ j
    --> ⊢ (2 * if ↑i < 5 ↔ ↑j < 5 then 0 else ⟪B i, (Sw i j) (B i)⟫) = ⟪s i • B i, s j • B j⟫ + (⟪B i, B j⟫ + 2 * ⟪B i, (Sw i j) (B i)⟫)
    split_ifs with c
    --> c : ↑i < 5 ↔ ↑j < 5  ⊢ 2 * 0 = ⟪s i • B i, s j • B j⟫ + (⟪B i, B j⟫ + 2 * ⟪B i, (Sw i j) (B i)⟫)
    · have : Sw i j (B i) = -B j := by simp [B, lc, Sw_O, h i j e c]
      simp only [this, s, c]; /-> ⊢ 2 * 0 = ⟪(if ↑j < 5 then 1 else -1) • B i, (if ↑j < 5 then 1 else -1) • B j⟫ + (⟪B i, B j⟫ + 2 * ⟪B i, -B j⟫) -/ split_ifs <;> simp <;> ring
    --> c : ¬(↑i < 5 ↔ ↑j < 5)
    --> ⊢ 2 * ⟪B i, (Sw i j) (B i)⟫ = ⟪s i • B i, s j • B j⟫ + (⟪B i, B j⟫ + 2 * ⟪B i, (Sw i j) (B i)⟫)
    · simp only [s]; /-> ⊢ 2 * ⟪B i, (Sw i j) (B i)⟫ = ⟪(if ↑i < 5 then 1 else -1) • B i, (if ↑j < 5 then 1 else -1) • B j⟫ + … -/ split_ifs <;> first | tauto | simp
  simp only [EE_add, EE_mul] at h3
  --> h3 : (2 * EE fun i j => …) = (EE fun i j => ⟪s i • B i, s j • B j⟫) + ((EE fun i j => ⟪B i, B j⟫) + 2 * EE fun i j => ⟪B i, (Sw i j) (B i)⟫)
  refine le_trans (b := 3 * ∑ i, ⟪B i, B i⟫ - EE (fun i j => ⟪B i, B j⟫) - 2 * EE fun i j => ⟪B i, Sw i j (B i)⟫) (by linarith) (le_of_eq ?_)
  --> ⊢ ((3 * ∑ i, ⟪B i, B i⟫ - EE fun i j => ⟪B i, B j⟫) - 2 * EE fun i j => ⟪B i, (Sw i j) (B i)⟫) = …
  simp only [B, map_lc, in_lc, EE, ← tr_sumr, ← tr_mulr, ← tr_subr]
  --> ⊢ (tr n (fun a b => x a * x b) fun i j => 3 * ∑ k, ⟪(((O k) (p i)) (q i)) F, (((O k) (p j)) (q j)) F⟫ - ∑ k, ∑ k_1 ∈ univ.erase k, ⟪(((O k) (p i)) (q i)) F, (((O k_1) (p j)) (q j)) F⟫ - 2 * ∑ k, ∑ k_1 ∈ univ.erase k, ⟪(((O k) (p i)) (q i)) F, (Sw k k_1) ((((O k) (p j)) (q j)) F)⟫) = …
  rw [Qf_tr, tr_comm]; refine tr_congr _ fun a _ b _ => ?_
  --> a : ℕ;  x✝¹ : a < n;  b : ℕ;  x✝ : b < n
  --> ⊢ 3 * ∑ k, ⟪(((O k) (p a)) (q a)) F, (((O k) (p b)) (q b)) F⟫ - ∑ k, ∑ k_1 ∈ univ.erase k, ⟪(((O k) (p a)) (q a)) F, (((O k_1) (p b)) (q b)) F⟫ - 2 * ∑ k, ∑ k_1 ∈ univ.erase k, ⟪(((O k) (p a)) (q a)) F, (Sw k k_1) ((((O k) (p b)) (q b)) F)⟫ = …
  simp only [g1_def, g2_def]; congr 2
  --> ⊢ … = 3 * ((ip (p a)) (p b) * ∑ i, ⟪(((O i) e0) (q a)) F, (((O i) e0) (q b)) F⟫)
  · congr 1; rw [mul_sum]; /-> ⊢ … = ∑ i, (ip (p a)) (p b) * … -/ exact sum_congr rfl fun _ _ => O_inner ..
  --> ⊢ … = EE fun i j => ⟪(an2 i j F) (q a ⊗ₜ[ℝ] p b), (an2 i j F) (p a ⊗ₜ[ℝ] q b)⟫
  · exact EE_congr fun i j h => O_cross h ..
  --> ⊢ … = EE fun i j => ⟪(an2 i j F) (q a ⊗ₜ[ℝ] p b), (an2 i j F) (q b ⊗ₜ[ℝ] p a)⟫
  · refine EE_congr fun i j h => ?_
    --> i j : Fin 10;  h : i ≠ j  ⊢ ⟪(((O i) (p a)) (q a)) F, (Sw i j) ((((O i) (p b)) (q b)) F)⟫ = …
    rw [Sw_O, Equiv.swap_apply_left, O_cross h]; /-> ⊢ ⟪(an2 i j F) (q a ⊗ₜ[ℝ] p b), (an2 i j ((Sw i j) F)) (p a ⊗ₜ[ℝ] q b)⟫ = … -/ simp only [an2_t, ← Sw_dummy h]

/-! ### The active space -/
def ON (K : ℕ) (φ : ℕ → Sz) : Prop := ∀ p < K, ∀ q < K, ip (φ p) (φ q) = if p = q then 1 else 0
def Pj (K : ℕ) (φ : ℕ → Sz) (i : Fin 10) : Module.End ℝ V := ∑ p ∈ range K, O i (φ p) (φ p)
def S4 (K : ℕ) (f : ℕ → ℕ → ℕ → ℕ → ℝ) : ℝ := ∑ p ∈ range K, ∑ q ∈ range K, ∑ r ∈ range K, ∑ s ∈ range K, f p q r s
def ga (φ : ℕ → Sz) (F : V) (p q : ℕ) : ℝ := g1 F (φ p) (φ q)
def Ga (φ : ℕ → Sz) (F : V) (p q r s : ℕ) : ℝ := g2 F (φ p ⊗ₜ φ q) (φ r ⊗ₜ φ s)
def kd (a b : ℕ) : ℝ := if a = b then 1 else 0
section
variable {K : ℕ} {φ : ℕ → Sz}
lemma ON.lc (h : ON K φ) {p} (hp : p < K) (c) : ip (φ p) (lc K c φ) = c p := by
  rw [lcr, sc fun q hq => by rw [h p hp q hq]]; /-> ⊢ (∑ i ∈ range K, c i * if p = i then 1 else 0) = c p -/ simp [hp]
lemma Pj_ap (i F) : Pj K φ i F = ∑ p ∈ range K, O i (φ p) (φ p) F := by simp [Pj]
lemma Pj_adj (i F G) : ⟪Pj K φ i F, G⟫ = ⟪F, Pj K φ i G⟫ := by simp only [Pj_ap, sum_inner, inner_sum, O_adj]
lemma Pj_in (i F G) : ⟪F, Pj K φ i G⟫ = ∑ p ∈ range K, ⟪O i e0 (φ p) F, O i e0 (φ p) G⟫ := by
  rw [Pj_ap, inner_sum]; /-> ⊢ ∑ i_1 ∈ range K, ⟪F, (((O i) (φ i_1)) (φ i_1)) G⟫ = … -/ exact sc fun _ _ => in_O ..
lemma Pj_O {i j} (h : i ≠ j) (u v F) : Pj K φ i (O j u v F) = O j u v (Pj K φ i F) := by simp [Pj_ap, O_comm h]
lemma ON.Pj_O (h : ON K φ) {p} (hp : p < K) (i v F) : Pj K φ i (O i (φ p) v F) = O i (φ p) v F := by
  rw [Pj_ap, sc fun q hq => by rw [O_O, h q hq p hp]]; /-> ⊢ ∑ i_1 ∈ range K, (if i_1 = p then 1 else 0) • (((O i) (φ i_1)) v) F = (((O i) (φ p)) v) F -/ simp [hp]
lemma ON.idem (h : ON K φ) (i F) : Pj K φ i (Pj K φ i F) = Pj K φ i F := by
  rw [Pj_ap i F, map_sum]; /-> ⊢ ∑ x ∈ range K, (Pj K φ i) ((((O i) (φ x)) (φ x)) F) = ∑ p ∈ range K, (((O i) (φ p)) (φ p)) F -/ exact sc fun p hp => h.Pj_O hp ..
lemma Pj_comm (i j F) : Pj K φ i (Pj K φ j F) = Pj K φ j (Pj K φ i F) := by
  by_cases h : i = j; /-> h : i = j -/ · rw [h]
  --> h : ¬i = j
  simp only [Pj_ap j, map_sum, Pj_O h]
lemma ON.bessel (h : ON K φ) (i F) : ∑ p ∈ range K, ⟪O i e0 (φ p) F, O i e0 (φ p) F⟫ ≤ ⟪F, F⟫ := by
  have := inn (F - Pj K φ i F)
  --> this : 0 ≤ ⟪F - (Pj K φ i) F, F - (Pj K φ i) F⟫
  rw [real_inner_sub_sub_self, Pj_adj, h.idem, Pj_in] at this; /-> this : 0 ≤ ⟪F, F⟫ - 2 * ∑ p ∈ range K, ⟪(((O i) e0) (φ p)) F, (((O i) e0) (φ p)) F⟫ + ∑ p ∈ range K, ⟪(((O i) e0) (φ p)) F, (((O i) e0) (φ p)) F⟫ -/ linarith

def PS (K : ℕ) (φ : ℕ → Sz) (S : Finset (Fin 10)) : Module.End ℝ V := S.noncommProd (Pj K φ) fun i _ j _ _ => LinearMap.ext (Pj_comm i j)
lemma PS_e (F) : PS K φ ∅ F = F := rfl
lemma PS_i {i S} (h : i ∉ S) (F) : PS K φ (insert i S) F = Pj K φ i (PS K φ S F) := by
  exact LinearMap.congr_fun (noncommProd_insert_of_notMem S i (Pj K φ) _ h) F
attribute [irreducible] PS
lemma PS_comm (L : V → V) (S) (h : ∀ j ∈ S, ∀ F, Pj K φ j (L F) = L (Pj K φ j F)) (F) : PS K φ S (L F) = L (PS K φ S F) := by
  induction S using Finset.induction with
  --> h : ∀ j ∈ ∅, ∀ (F : V), (Pj K φ j) (L F) = L ((Pj K φ j) F)  ⊢ (PS K φ ∅) (L F) = L ((PS K φ ∅) F)
  | empty => simp only [PS_e]
  --> i : Fin 10;  hi : i ∉ S
  --> ih : (∀ j ∈ S, ∀ (F : V), (Pj K φ j) (L F) = L ((Pj K φ j) F)) → (PS K φ S) (L F) = L ((PS K φ S) F)
  --> h : ∀ j ∈ insert i S, ∀ (F : V), (Pj K φ j) (L F) = L ((Pj K φ j) F)
  --> ⊢ (PS K φ (insert i S)) (L F) = L ((PS K φ (insert i S)) F)
  | insert i S hi ih => rw [PS_i hi, PS_i hi, ih fun j hj => h j (mem_insert_of_mem hj), h i (mem_insert_self _ _)]
lemma PS_Pj (S i F) : PS K φ S (Pj K φ i F) = Pj K φ i (PS K φ S F) := PS_comm _ S (fun _ _ _ => Pj_comm ..) F
lemma PS_adj (S F G) : ⟪PS K φ S F, G⟫ = ⟪F, PS K φ S G⟫ := by
  induction S using Finset.induction generalizing G with
  --> ⊢ ⟪(PS K φ ∅) F, G⟫ = ⟪F, (PS K φ ∅) G⟫
  | empty => simp only [PS_e]
  --> i : Fin 10;  hi : i ∉ S;  ih : ∀ (G : V), ⟪(PS K φ S) F, G⟫ = ⟪F, (PS K φ S) G⟫
  --> ⊢ ⟪(PS K φ (insert i S)) F, G⟫ = ⟪F, (PS K φ (insert i S)) G⟫
  | insert i S hi ih => rw [PS_i hi, PS_i hi, Pj_adj, ih, PS_Pj]
lemma PS_fix {S F} (h : ∀ j ∈ S, Pj K φ j F = F) : PS K φ S F = F := by
  induction S using Finset.induction with
  --> h : ∀ j ∈ ∅, (Pj K φ j) F = F  ⊢ (PS K φ ∅) F = F
  | empty => simp only [PS_e]
  --> i : Fin 10;  hi : i ∉ S;  ih : (∀ j ∈ S, (Pj K φ j) F = F) → (PS K φ S) F = F
  --> h : ∀ j ∈ insert i S, (Pj K φ j) F = F  ⊢ (PS K φ (insert i S)) F = F
  | insert i S hi ih => rw [PS_i hi, ih fun j hj => h j (mem_insert_of_mem hj), h i (mem_insert_self _ _)]
lemma ON.PS (h : ON K φ) (S F) : ∀ j ∈ S, Pj K φ j (PS K φ S F) = PS K φ S F := fun j hj => by
  --> ⊢ (Pj K φ j) ((Sol.PS K φ S) F) = (Sol.PS K φ S) F
  rw [← insert_erase hj, PS_i (notMem_erase _ _), h.idem]
lemma ON.efron (h : ON K φ) (S F) : ⟪F, F⟫ - ⟪F, Sol.PS K φ S F⟫ ≤ ∑ j ∈ S, (⟪F, F⟫ - ⟪F, Pj K φ j F⟫) := by
  induction S using Finset.induction with
  --> ⊢ ⟪F, F⟫ - ⟪F, (Sol.PS K φ ∅) F⟫ ≤ ∑ j ∈ ∅, (⟪F, F⟫ - ⟪F, (Pj K φ j) F⟫)
  | empty => simp [PS_e]
  | insert i S hi ih =>
    --> i : Fin 10;  hi : i ∉ S;  ih : ⟪F, F⟫ - ⟪F, (Sol.PS K φ S) F⟫ ≤ ∑ j ∈ S, (⟪F, F⟫ - ⟪F, (Pj K φ j) F⟫)
    --> ⊢ ⟪F, F⟫ - ⟪F, (Sol.PS K φ (insert i S)) F⟫ ≤ ∑ j ∈ insert i S, (⟪F, F⟫ - ⟪F, (Pj K φ j) F⟫)
    have := inn (F - Pj K φ i F - Sol.PS K φ S F + Pj K φ i (Sol.PS K φ S F))
    --> this : 0 ≤ ⟪F - (Pj K φ i) F - (Sol.PS K φ S) F + (Pj K φ i) ((Sol.PS K φ S) F), F - (Pj K φ i) F - (Sol.PS K φ S) F + (Pj K φ i) ((Sol.PS K φ S) F)⟫
    simp only [inner_add_left, inner_add_right, inner_sub_left, inner_sub_right, Pj_adj, PS_adj, PS_Pj, h.idem, PS_fix (h.PS S F)] at this
    rw [sum_insert hi, PS_i hi]; /-> ⊢ ⟪F, F⟫ - ⟪F, (Pj K φ i) ((Sol.PS K φ S) F)⟫ ≤ ⟪F, F⟫ - ⟪F, (Pj K φ i) F⟫ + ∑ x ∈ S, (⟪F, F⟫ - ⟪F, (Pj K φ x) F⟫) -/ linarith
lemma Anti.PS {F} (h : Anti F) : Anti (PS K φ univ F) := fun i j e s => by
  --> ⊢ (Sw i j) ((Sol.PS K φ univ) F) = -(Sol.PS K φ univ) F
  have : ∀ S, Sw i j (Sol.PS K φ S F) = Sol.PS K φ (S.map (Equiv.swap i j).toEmbedding) (Sw i j F) := fun S => by
    --> S : Finset (Fin 10)
    --> ⊢ (Sw i j) ((Sol.PS K φ S) F) = (Sol.PS K φ (map (Equiv.toEmbedding (Equiv.swap i j)) S)) ((Sw i j) F)
    induction S using Finset.induction with
    --> ⊢ (Sw i j) ((Sol.PS K φ ∅) F) = (Sol.PS K φ (map (Equiv.toEmbedding (Equiv.swap i j)) ∅)) ((Sw i j) F)
    | empty => simp [PS_e]
    --> k : Fin 10;  hk : k ∉ S
    --> ih : (Sw i j) ((Sol.PS K φ S) F) = (Sol.PS K φ (map (Equiv.toEmbedding (Equiv.swap i j)) S)) ((Sw i j) F)
    --> ⊢ (Sw i j) ((Sol.PS K φ (insert k S)) F) = (Sol.PS K φ (map … (insert k S))) ((Sw i j) F)
    | insert k S hk ih => rw [map_insert, PS_i hk, PS_i (by rwa [mem_map']), ← ih]; /-> ⊢ (Sw i j) ((Pj K φ k) ((Sol.PS K φ S) F)) = (Pj K φ (… k)) ((Sw i j) ((Sol.PS K φ S) F)) -/ simp [Pj_ap, Sw_O]
  rw [this, map_univ_equiv, h i j e s, map_neg]

lemma contr (F) (u v : Sz) : ∑ q ∈ range K, g2 F (u ⊗ₜ φ q) (v ⊗ₜ φ q) = EE fun i j => ⟪O i e0 u F, Pj K φ j (O i e0 v F)⟫ := by
  simp only [g2_def, ← EE_sum, Pj_in]; /-> ⊢ (EE fun i j => ∑ k ∈ range K, ⟪(an2 i j F) (u ⊗ₜ[ℝ] φ k), (an2 i j F) (v ⊗ₜ[ℝ] φ k)⟫) = EE fun i j => ∑ p ∈ range K, ⟪(((O j) e0) (φ p)) ((((O i) e0) u) F), (((O j) e0) (φ p)) ((((O i) e0) v) F)⟫ -/ exact EE_congr fun i j h => by simp only [an2_t, O_comm h]
def g2c (F : V) (w : Sz) : BilinForm ℝ Sz := (g2 F).compl₁₂ ((TensorProduct.mk ℝ Sz Sz).flip w) ((TensorProduct.mk ℝ Sz Sz).flip w)
def gQ (K : ℕ) (φ : ℕ → Sz) (F : V) (k : ℝ) : BilinForm ℝ Sz := (9 - k) • g1 F - ∑ q ∈ range K, g2c F (φ q)
lemma gQ_ap (F k u v) : gQ K φ F k u v = (9 - k) * g1 F u v - ∑ q ∈ range K, g2 F (u ⊗ₜ φ q) (v ⊗ₜ φ q) := by simp [gQ, g2c]
lemma gQ_s (F k u v) : gQ K φ F k u v = gQ K φ F k v u := by
  rw [gQ_ap, gQ_ap, (g1_pf F).s]; congr 1; /-> ⊢ ∑ q ∈ range K, ((g2 F) (u ⊗ₜ[ℝ] φ q)) (v ⊗ₜ[ℝ] φ q) = ∑ q ∈ range K, ((g2 F) (v ⊗ₜ[ℝ] φ q)) (u ⊗ₜ[ℝ] φ q) -/ exact sc fun _ _ => (g2_pf F).s _ _
lemma ON.gQ (h : ON K φ) (F) : PF (gQ K φ F 0) := ⟨gQ_s F 0, fun u => by
  --> ⊢ 0 ≤ ((Sol.gQ K φ F 0) u) u
  rw [gQ_ap, contr, sub_zero, g1_def, ← EE_l, sub_nonneg]; /-> ⊢ (EE fun i j => ⟪(((O i) e0) u) F, (Pj K φ j) ((((O i) e0) u) F)⟫) ≤ EE fun i x => ⟪(((O i) e0) u) F, (((O i) e0) u) F⟫ -/ exact EE_le fun i j _ => by rw [Pj_in]; /-> i j : Fin 10;  x✝ : i ≠ j  ⊢ ∑ p ∈ range K, ⟪(((O j) e0) (φ p)) ((((O i) e0) u) F), (((O j) e0) (φ p)) ((((O i) e0) u) F)⟫ ≤ … -/ exact h.bessel _ _⟩

lemma ON.sectors (h : ON K φ) {F} (hF : Anti F) : ∃ A B : V, Anti A ∧ Anti B ∧ ⟪F, F⟫ = ⟪A, A⟫ + ⟪B, B⟫ ∧
    (∀ p < K, ∀ q < K, ga φ F p q = ga φ A p q + ga φ B p q) ∧
    (∀ p < K, ∀ q < K, ∀ r < K, ∀ s < K, Ga φ F p q r s = Ga φ A p q r s + Ga φ B p q r s) ∧
    ∑ p ∈ range K, ga φ A p p = 10 * ⟪A, A⟫ ∧ ∀ c, 0 ≤ Sol.gQ K φ B 1 (Sol.lc K c φ) (Sol.lc K c φ) := by
  obtain ⟨A, B, rfl, a, b, hA, hB⟩ : ∃ A B, F = A + B ∧ Anti A ∧ Anti B ∧ (∀ j, Pj K φ j A = A) ∧ Sol.PS K φ univ B = 0 :=
    ⟨Sol.PS K φ univ F, F - Sol.PS K φ univ F, by abel, hF.PS, fun i j e s => by rw [map_sub, hF i j e s, hF.PS i j e s]; /-> i j : Fin 10;  e : i ≠ j;  s : ↑i < 5 ↔ ↑j < 5  ⊢ -F - -(Sol.PS K φ univ) F = -(F - (Sol.PS K φ univ) F) -/ abel,
      fun j => h.PS _ _ j (mem_univ _), by rw [map_sub, PS_fix (h.PS _ F), sub_self]⟩
  --> ⊢ ∃ A_1 B_1, Anti A_1 ∧ Anti B_1 ∧ ⟪A + B, A + B⟫ = ⟪A_1, A_1⟫ + ⟪B_1, B_1⟫ ∧ (∀ p < K, ∀ q < K, ga φ (A + B) p q = ga φ A_1 p q + ga φ B_1 p q) ∧ (∀ p < K, ∀ q < K, ∀ r < K, ∀ s < K, Ga φ (A + B) p q r s = Ga φ A_1 p q r s + Ga φ B_1 p q r s) ∧ ∑ p ∈ range K, ga φ A_1 p p = 10 * ⟪A_1, A_1⟫ ∧ ∀ (c : ℕ → ℝ), 0 ≤ ((Sol.gQ K φ B_1 1) (Sol.lc K c φ)) (Sol.lc K c φ)
  have o : ∀ G, (∀ j, Pj K φ j G = G) → ⟪B, G⟫ = 0 := fun G hG => by
    --> G : V;  hG : ∀ (j : Fin 10), (Pj K φ j) G = G  ⊢ ⟪B, G⟫ = 0
    rw [← PS_fix (S := univ) fun j _ => hG j, ← PS_adj, hB, inner_zero_left]
  have ac : ∀ G, (∀ j, Pj K φ j G = G) → ∀ p < K, ∀ i v j, Pj K φ j (O i (φ p) v G) = O i (φ p) v G := fun G hG p hp i v j => by
    --> G : V;  hG : ∀ (j : Fin 10), (Pj K φ j) G = G;  p : ℕ;  hp : p < K;  i : Fin 10;  v : Sz;  j : Fin 10
    --> ⊢ (Pj K φ j) ((((O i) (φ p)) v) G) = (((O i) (φ p)) v) G
    by_cases e : j = i
    --> e : j = i
    · rw [e, h.Pj_O hp]
    --> e : ¬j = i
    · rw [Sol.Pj_O e, hG]
  have sp : ∀ a b c d : V, ⟪b, c⟫ = 0 → ⟪d, a⟫ = 0 → ⟪a + b, c + d⟫ = ⟪a, c⟫ + ⟪b, d⟫ := fun a b c d h k => by
    --> a b c d : V;  h : ⟪b, c⟫ = 0;  k : ⟪d, a⟫ = 0  ⊢ ⟪a + b, c + d⟫ = ⟪a, c⟫ + ⟪b, d⟫
    simp only [inner_add_left, inner_add_right, h, real_inner_comm d a, k]; /-> ⊢ ⟪a, c⟫ + 0 + (0 + ⟪b, d⟫) = ⟪a, c⟫ + ⟪b, d⟫ -/ ring
  refine ⟨A, B, a, b, sp _ _ _ _ (o A hA) (o A hA), fun p hp q hq => ?_, fun p hp q hq r hr s hs => ?_, ?_, fun c => ?_⟩
  --> p : ℕ;  hp : p < K;  q : ℕ;  hq : q < K  ⊢ ga φ (A + B) p q = ga φ A p q + ga φ B p q
  · simp only [ga, g1_def, ← sum_add_distrib, map_add]
    --> ⊢ ∑ x, ⟪(((O x) e0) (φ p)) A + (((O x) e0) (φ p)) B, (((O x) e0) (φ q)) A + (((O x) e0) (φ q)) B⟫ = ∑ x, (⟪(((O x) e0) (φ p)) A, (((O x) e0) (φ q)) A⟫ + ⟪(((O x) e0) (φ p)) B, (((O x) e0) (φ q)) B⟫)
    refine sum_congr rfl fun i _ => sp _ _ _ _ ?_ ?_ <;> rw [← in_O] <;> exact o _ (ac A hA _ ‹_› _ _)
  --> p : ℕ;  hp : p < K;  q : ℕ;  hq : q < K;  r : ℕ;  hr : r < K;  s : ℕ;  hs : s < K
  --> ⊢ Ga φ (A + B) p q r s = Ga φ A p q r s + Ga φ B p q r s
  · simp only [Ga, g2_def, ← EE_add, an2_t, map_add]
    --> ⊢ (EE fun i j => ⟪(((O i) e0) (φ p)) ((((O j) e0) (φ q)) A) + (((O i) e0) (φ p)) ((((O j) e0) (φ q)) B), (((O i) e0) (φ r)) ((((O j) e0) (φ s)) A) + (((O i) e0) (φ r)) ((((O j) e0) (φ s)) B)⟫) = EE fun i j => ⟪(((O i) e0) (φ p)) ((((O j) e0) (φ q)) A), (((O i) e0) (φ r)) ((((O j) e0) (φ s)) A)⟫ + ⟪(((O i) e0) (φ p)) ((((O j) e0) (φ q)) B), (((O i) e0) (φ r)) ((((O j) e0) (φ s)) B)⟫
    refine EE_congr fun i j _ => sp _ _ _ _ ?_ ?_ <;> rw [← in_O, O_comm ‹i ≠ j›, ← in_O] <;> exact o _ (ac _ (ac A hA _ ‹_› _ _) _ ‹_› _ _)
  --> ⊢ ∑ p ∈ range K, ga φ A p p = 10 * ⟪A, A⟫
  · simp only [ga, g1_def]; rw [sum_comm]; simp only [← Pj_in, hA]; /-> ⊢ ∑ x, ⟪A, A⟫ = 10 * ⟪A, A⟫ -/ simp
  --> c : ℕ → ℝ  ⊢ 0 ≤ ((Sol.gQ K φ B 1) (Sol.lc K c φ)) (Sol.lc K c φ)
  · rw [gQ_ap, contr, sub_mul, g1_def, ← EE_l, one_mul, sub_right_comm, ← EE_sub, sub_nonneg]
    --> ⊢ ∑ i, ⟪(((O i) e0) (Sol.lc K c φ)) B, (((O i) e0) (Sol.lc K c φ)) B⟫ ≤ EE fun i j => ⟪(((O i) e0) (Sol.lc K c φ)) B, (((O i) e0) (Sol.lc K c φ)) B⟫ - ⟪(((O i) e0) (Sol.lc K c φ)) B, (Pj K φ j) ((((O i) e0) (Sol.lc K c φ)) B)⟫
    refine sum_le_sum fun i _ => le_trans (le_of_eq ?_) (h.efron _ _)
    --> i : Fin 10;  x✝ : i ∈ univ
    --> ⊢ … = … - ⟪(((O i) e0) (Sol.lc K c φ)) B, (Sol.PS K φ (univ.erase i)) ((((O i) e0) (Sol.lc K c φ)) B)⟫
    have : ∀ G, O i e0 (Sol.lc K c φ) G = O i e0 (Sol.lc K c φ) (Pj K φ i G) := fun G => by
      --> G : V  ⊢ (((O i) e0) (Sol.lc K c φ)) G = (((O i) e0) (Sol.lc K c φ)) ((Pj K φ i) G)
      rw [Pj_ap, map_sum, sc fun p hp => by rw [O_O, ip_comm, h.lc hp]]; /-> ⊢ (((O i) e0) (Sol.lc K c φ)) G = ∑ i_1 ∈ range K, c i_1 • (((O i) e0) (φ i_1)) G -/ simp [Sol.lc]
    rw [PS_comm _ _ fun j hj => Sol.Pj_O (ne_of_mem_erase hj) _ _, this (Sol.PS _ _ _ _), ← PS_i (notMem_erase _ _), insert_erase (mem_univ _), hB]
    --> ⊢ … = … - ⟪(((O i) e0) (Sol.lc K c φ)) B, (((O i) e0) (Sol.lc K c φ)) 0⟫
    simp

lemma S4_congr {f g : ℕ → ℕ → ℕ → ℕ → ℝ} (h : ∀ p < K, ∀ q < K, ∀ r < K, ∀ s < K, f p q r s = g p q r s) : S4 K f = S4 K g :=
  sc2 fun p hp q hq => sc2 (h p hp q hq)
lemma S4_12 (f) : S4 K f = S4 K fun p q r s => f q p r s := sum_comm
lemma S4_23 (f) : S4 K f = S4 K fun p q r s => f p r q s := sc fun _ _ => sum_comm
lemma S4_34 (f) : S4 K f = S4 K fun p q r s => f p q s r := sc2 fun _ _ _ _ => sum_comm
lemma tr_S4 (a g) : tr (K * K) a g = S4 K fun p q r s => a (p * K + q) (r * K + s) * g (p * K + q) (r * K + s) := by
  simp only [tr, smul_range, S4]
/-- The pairing of a two-electron operator with the density matrix. -/
def T4 (K : ℕ) (φ : ℕ → Sz) (F : V) (w : ℕ → ℕ → ℕ → ℕ → ℝ) : ℝ := S4 K fun p q r s => w p q r s * Ga φ F p q r s
lemma T4_add (F a b) : T4 K φ F (fun p q r s => a p q r s + b p q r s) = T4 K φ F a + T4 K φ F b := by
  simp only [T4, S4, add_mul, sum_add_distrib]
lemma T4_sub (F a b) : T4 K φ F (fun p q r s => a p q r s - b p q r s) = T4 K φ F a - T4 K φ F b := by
  simp only [T4, S4, sub_mul, sum_sub_distrib]
lemma T4_mul (F) (c : ℝ) (a) : T4 K φ F (fun p q r s => c * a p q r s) = c * T4 K φ F a := by
  simp only [T4, S4, mul_sum, mul_assoc]
lemma T4_div (F) (c : ℝ) (a) : T4 K φ F (fun p q r s => a p q r s / c) = T4 K φ F a / c := by
  simp only [div_eq_inv_mul, T4_mul]
lemma T4_sum (F) (n) (a : ℕ → ℕ → ℕ → ℕ → ℕ → ℝ) : T4 K φ F (fun p q r s => ∑ k ∈ range n, a k p q r s) = ∑ k ∈ range n, T4 K φ F (a k) := by
  induction n with
  --> ⊢ (T4 K φ F fun p q r s => ∑ k ∈ range 0, a k p q r s) = ∑ k ∈ range 0, T4 K φ F (a k)
  | zero => simp [T4, S4]
  --> ih : (T4 K φ F fun p q r s => ∑ k ∈ range n, a k p q r s) = ∑ k ∈ range n, T4 K φ F (a k)
  --> ⊢ (T4 K φ F fun p q r s => ∑ k ∈ range (n + 1), a k p q r s) = ∑ k ∈ range (n + 1), T4 K φ F (a k)
  | succ n ih => simp only [sum_range_succ, T4_add, ih]
lemma T4_kd (F) (a : ℕ → ℕ → ℝ) : T4 K φ F (fun p q r s => a p r * kd q s) = tr K a fun p r => ∑ q ∈ range K, Ga φ F p q r q := by
  rw [T4, S4_23]; refine sc2 fun p _ r _ => ?_
  --> p : ℕ;  x✝¹ : p < K;  r : ℕ;  x✝ : r < K
  --> ⊢ ∑ r_1 ∈ range K, ∑ s ∈ range K, (fun p q r s => a p q * kd r s * Ga φ F p r q s) p r r_1 s = a p r * (fun p r => ∑ q ∈ range K, Ga φ F p q r q) p r
  rw [mul_sum]; /-> ⊢ … = ∑ i ∈ range K, a p r * Ga φ F p i r i -/ exact sc fun q hq => by simp [kd, hq]

lemma ON.cert (h : ON K φ) {F} (hF : Anti F) {k ν Λ : ℝ} (hk : 9 - k ≠ 0) (hν : 0 ≤ ν)
    (hQ : ∀ c, 0 ≤ Sol.gQ K φ F k (Sol.lc K c φ) (Sol.lc K c φ)) {H Zs Zt Xc : ℕ → ℕ → ℝ} {W D : ℕ → ℕ → ℕ → ℕ → ℝ}
    (hs : PSD (K * K + 1) Zs) (ht : PSD (K * K) Zt) (hx : PSD K Xc)
    (hd : PSD (K * K) fun i j => D (i / K) (i % K) (j / K) (j % K) + D (i % K) (i / K) (j % K) (j / K))
    (eX : ∀ q t, Xc q t = (H q t - ∑ p ∈ range K, (Zs (p * K + q) (p * K + t) + 3 * Zt (p * K + q) (p * K + t)) - Zs (K * K) (q * K + t)
      - Zs (q * K + t) (K * K) + (18 * ν + Λ) * kd q t) / (9 - k))
    (eD : D = fun p q r t => W p q r t - Zs (r * K + p) (q * K + t) + Zt (r * K + p) (q * K + t) + 2 * Zt (t * K + p) (q * K + r)
      + (Xc p r - ν * kd p r) * kd q t) :
    -(Zs (K * K) (K * K) + 90 * ν) * ⟪F, F⟫ - Λ * ∑ p ∈ range K, ga φ F p p ≤ tr K H (ga φ F) + T4 K φ F W := by
  have p1 : ∀ Z : ℕ → ℕ → ℝ, tr (K * K) Z (fun a b => ip (φ (a / K)) (φ (b / K)) * g1 F (φ (a % K)) (φ (b % K))) =
      ∑ p ∈ range K, tr K (fun q t => Z (p * K + q) (p * K + t)) (ga φ F) := fun Z => by
    --> Z : ℕ → ℕ → ℝ
    --> ⊢ (tr (K * K) Z fun a b => (ip (φ (a / K))) (φ (b / K)) * ((g1 F) (φ (a % K))) (φ (b % K))) = ∑ p ∈ range K, tr K (fun q t => Z (p * K + q) (p * K + t)) (ga φ F)
    rw [tr_S4, S4_congr fun p hp q hq r hr s hs => by rw [dv hq, dv hs, md hq, md hs, h p hp r hr]]
    --> ⊢ (S4 K fun p q r s => Z (p * K + q) (r * K + s) * ((if p = r then 1 else 0) * ((g1 F) (φ q)) (φ s))) = …
    exact sc2 fun p hp q _ => by simp [hp, ga]
  have p2 : ∀ Z : ℕ → ℕ → ℝ, tr (K * K) Z (fun a b => g2 F (φ (a % K) ⊗ₜ φ (b / K)) (φ (a / K) ⊗ₜ φ (b % K))) =
      T4 K φ F fun p q r t => Z (r * K + p) (q * K + t) := fun Z => by
    --> Z : ℕ → ℕ → ℝ
    --> ⊢ (tr (K * K) Z fun a b => ((g2 F) (φ (a % K) ⊗ₜ[ℝ] φ (b / K))) (φ (a / K) ⊗ₜ[ℝ] φ (b % K))) = T4 K φ F fun p q r t => Z (r * K + p) (q * K + t)
    rw [tr_S4, S4_12, S4_23]; /-> ⊢ (S4 K fun p q r s => Z (r * K + p) (q * K + s) * ((g2 F) (φ ((r * K + p) % K) ⊗ₜ[ℝ] φ ((q * K + s) / K))) (φ ((r * K + p) / K) ⊗ₜ[ℝ] φ ((q * K + s) % K))) = … -/ exact S4_congr fun p hp q hq r hr s hs => by rw [dv hp, dv hs, md hp, md hs]; /-> p : ℕ;  hp : p < K;  q : ℕ;  hq : q < K;  r : ℕ;  hr : r < K;  s : ℕ;  hs : s < K  ⊢ Z (r * K + p) (q * K + s) * ((g2 F) (φ p ⊗ₜ[ℝ] φ q)) (φ r ⊗ₜ[ℝ] φ s) = (fun p q r t => Z (r * K + p) (q * K + t)) p q r s * Ga φ F p q r s -/ rfl
  have p3 : ∀ Z : ℕ → ℕ → ℝ, tr (K * K) Z (fun a b => g2 F (φ (a % K) ⊗ₜ φ (b / K)) (φ (b % K) ⊗ₜ φ (a / K))) =
      T4 K φ F fun p q r t => Z (t * K + p) (q * K + r) := fun Z => by
    --> Z : ℕ → ℕ → ℝ
    --> ⊢ (tr (K * K) Z fun a b => ((g2 F) (φ (a % K) ⊗ₜ[ℝ] φ (b / K))) (φ (b % K) ⊗ₜ[ℝ] φ (a / K))) = T4 K φ F fun p q r t => Z (t * K + p) (q * K + r)
    rw [tr_S4, S4_12, S4_23, S4_34]; /-> ⊢ (S4 K fun p q r s => Z (s * K + p) (q * K + r) * ((g2 F) (φ ((s * K + p) % K) ⊗ₜ[ℝ] φ ((q * K + r) / K))) (φ ((q * K + r) % K) ⊗ₜ[ℝ] φ ((s * K + p) / K))) = … -/ exact S4_congr fun p hp q hq r hr s hs => by rw [dv hp, dv hr, md hp, md hr]; /-> p : ℕ;  hp : p < K;  q : ℕ;  hq : q < K;  r : ℕ;  hr : r < K;  s : ℕ;  hs : s < K  ⊢ Z (s * K + p) (q * K + r) * ((g2 F) (φ p ⊗ₜ[ℝ] φ q)) (φ r ⊗ₜ[ℝ] φ s) = (fun p q r t => Z (t * K + p) (q * K + r)) p q r s * Ga φ F p q r s -/ rfl
  have a1 := ht.tr (triplet hF _ (fun a => φ (a / K)) fun a => φ (a % K)) fun a b => by
    --> a b : ℕ
    --> ⊢ 3 * ((ip (φ (a / K))) (φ (b / K)) * ((g1 F) (φ (a % K))) (φ (b % K))) - ((g2 F) (φ (a % K) ⊗ₜ[ℝ] φ (b / K))) (φ (a / K) ⊗ₜ[ℝ] φ (b % K)) - 2 * ((g2 F) (φ (a % K) ⊗ₜ[ℝ] φ (b / K))) (φ (b % K) ⊗ₜ[ℝ] φ (a / K)) = 3 * ((ip (φ (b / K))) (φ (a / K)) * ((g1 F) (φ (b % K))) (φ (a % K))) - ((g2 F) (φ (b % K) ⊗ₜ[ℝ] φ (a / K))) (φ (b / K) ⊗ₜ[ℝ] φ (a % K)) - 2 * ((g2 F) (φ (b % K) ⊗ₜ[ℝ] φ (a / K))) (φ (a % K) ⊗ₜ[ℝ] φ (b / K))
    rw [ip_comm, (g1_pf F).s]; congr 2
    --> ⊢ ((g2 F) (φ (a % K) ⊗ₜ[ℝ] φ (b / K))) (φ (a / K) ⊗ₜ[ℝ] φ (b % K)) = ((g2 F) (φ (b % K) ⊗ₜ[ℝ] φ (a / K))) (φ (b / K) ⊗ₜ[ℝ] φ (a % K))
    · rw [g2_swap, (g2_pf F).s]
    --> ⊢ ((g2 F) (φ (a % K) ⊗ₜ[ℝ] φ (b / K))) (φ (b % K) ⊗ₜ[ℝ] φ (a / K)) = ((g2 F) (φ (b % K) ⊗ₜ[ℝ] φ (a / K))) (φ (a % K) ⊗ₜ[ℝ] φ (b / K))
    · rw [(g2_pf F).s]
  --> a1 : 0 ≤ tr (K * K) Zt fun a b => 3 * ((ip (φ (a / K))) (φ (b / K)) * ((g1 F) (φ (a % K))) (φ (b % K))) - ((g2 F) (φ (a % K) ⊗ₜ[ℝ] φ (b / K))) (φ (a / K) ⊗ₜ[ℝ] φ (b % K)) - 2 * ((g2 F) (φ (a % K) ⊗ₜ[ℝ] φ (b / K))) (φ (b % K) ⊗ₜ[ℝ] φ (a / K))
  rw [tr_subr, tr_subr, tr_mulr, tr_mulr, p1, p2, p3] at a1
  --> a1 : 0 ≤ (3 * ∑ p ∈ range K, tr K (fun q t => Zt (p * K + q) (p * K + t)) (ga φ F) - T4 K φ F fun p q r t => Zt (r * K + p) (q * K + t)) - 2 * T4 K φ F fun p q r t => Zt (t * K + p) (q * K + r)
  have a2 : 0 ≤ tr (K * K) Zs (fun a b => ⟪Et (φ (a / K)) (φ (a % K)) F, Et (φ (b / K)) (φ (b % K)) F⟫)
      + tr K (fun q t => Zs (q * K + t) (K * K)) (ga φ F) + (tr K (fun q t => Zs (K * K) (q * K + t)) (ga φ F) + Zs (K * K) (K * K) * ⟪F, F⟫) := by
    refine (hs.form pfV fun a => if a < K * K then Et (φ (a / K)) (φ (a % K)) F else F).trans_eq ?_
    --> ⊢ (tr (K * K + 1) Zs fun i j => ((innerₗ V) (if i < K * K then Et (φ (i / K)) (φ (i % K)) F else F)) (if j < K * K then Et (φ (j / K)) (φ (j % K)) F else F)) = …
    rw [tr, sum_range_succ]; simp only [sum_range_succ, sum_add_distrib, lt_irrefl, if_false, innerₗ_apply_apply]; congr 2
    --> ⊢ ∑ x ∈ range (K * K), ∑ j ∈ range (K * K), Zs x j * ⟪if x < K * K then Et (φ (x / K)) (φ (x % K)) F else F, if j < K * K then Et (φ (j / K)) (φ (j % K)) F else F⟫ = tr (K * K) Zs …
    · exact sc2 fun a ha b hb => by rw [if_pos ha, if_pos hb]
    --> ⊢ ∑ x ∈ range (K * K), Zs x (K * K) * ⟪if x < K * K then Et (φ (x / K)) (φ (x % K)) F else F, F⟫ = …
    · rw [smul_range]; /-> ⊢ ∑ i ∈ range K, ∑ j ∈ range K, Zs (i * K + j) (K * K) * ⟪if i * K + j < K * K then Et (φ ((i * K + j) / K)) (φ ((i * K + j) % K)) F else F, F⟫ = … -/ exact sc2 fun a ha b hb => by rw [if_pos (ixlt ha hb), dv hb, md hb, real_inner_comm, in_Et]; /-> a : ℕ;  ha : a < K;  b : ℕ;  hb : b < K  ⊢ Zs (a * K + b) (K * K) * ((g1 F) (φ a)) (φ b) = (fun q t => Zs (q * K + t) (K * K)) a b * ga φ F a b -/ rfl
    --> ⊢ ∑ x ∈ range (K * K), Zs (K * K) x * ⟪F, if x < K * K then Et (φ (x / K)) (φ (x % K)) F else F⟫ = …
    · rw [smul_range]; /-> ⊢ ∑ i ∈ range K, ∑ j ∈ range K, Zs (K * K) (i * K + j) * ⟪F, if i * K + j < K * K then Et (φ ((i * K + j) / K)) (φ ((i * K + j) % K)) F else F⟫ = … -/ exact sc2 fun a ha b hb => by rw [if_pos (ixlt ha hb), dv hb, md hb, in_Et]; /-> a : ℕ;  ha : a < K;  b : ℕ;  hb : b < K  ⊢ Zs (K * K) (a * K + b) * ((g1 F) (φ a)) (φ b) = (fun q t => Zs (K * K) (q * K + t)) a b * ga φ F a b -/ rfl
  simp only [Et_Et] at a2; rw [tr_addr, p1, p2] at a2
  --> a2 : 0 ≤ (∑ p ∈ range K, tr K (fun q t => Zs (p * K + q) (p * K + t)) (ga φ F) + T4 K φ F fun p q r t => Zs (r * K + p) (q * K + t)) + … + …
  have a3 := hx.tr (g := fun p r => Sol.gQ K φ F k (φ p) (φ r)) (fun c => lclc _ K c φ ▸ hQ c) fun _ _ => gQ_s ..
  --> a3 : 0 ≤ tr K Xc fun p r => ((Sol.gQ K φ F k) (φ p)) (φ r)
  simp only [gQ_ap] at a3
  --> a3 : 0 ≤ tr K Xc fun p r => (9 - k) * ((g1 F) (φ p)) (φ r) - ∑ q ∈ range K, ((g2 F) (φ p ⊗ₜ[ℝ] φ q)) (φ r ⊗ₜ[ℝ] φ q)
  rw [tr_subr, tr_mulr, ← tr_mul, tr_congr _ fun q _ t _ => by rw [eX, mul_div_cancel₀ _ hk]] at a3
  --> a3 : 0 ≤ (tr K (fun q t => H q t - ∑ p ∈ range K, (Zs (p * K + q) (p * K + t) + 3 * Zt (p * K + q) (p * K + t)) - Zs (K * K) (q * K + t) - Zs (q * K + t) (K * K) + (18 * ν + Λ) * kd q t) fun p r => ((g1 F) (φ p)) (φ r)) - tr K Xc fun p r => …
  have tk : ∀ g, tr K kd g = ∑ p ∈ range K, g p p := fun g => (tr_diag K 1 g).trans (by simp)
  have a4 : 0 ≤ T4 K φ F D + T4 K φ F D := by
    refine (hd.form (g2_pf F) fun a => φ (a / K) ⊗ₜ φ (a % K)).trans_eq ?_
    --> ⊢ (tr (K * K) (fun i j => D (i / K) (i % K) (j / K) (j % K) + D (i % K) (i / K) (j % K) (j / K)) fun i j => ((g2 F) (φ (i / K) ⊗ₜ[ℝ] φ (i % K))) (φ (j / K) ⊗ₜ[ℝ] φ (j % K))) = T4 K φ F D + T4 K φ F D
    rw [tr_add, tr_S4, tr_S4]; congr 1
    --> ⊢ (S4 K fun p q r s => D ((p * K + q) / K) ((p * K + q) % K) ((r * K + s) / K) ((r * K + s) % K) * ((g2 F) (φ ((p * K + q) / K) ⊗ₜ[ℝ] φ ((p * K + q) % K))) (φ ((r * K + s) / K) ⊗ₜ[ℝ] φ ((r * K + s) % K))) = T4 K φ F D
    · exact S4_congr fun p hp q hq r hr s hs => by rw [dv hq, dv hs, md hq, md hs]; /-> p : ℕ;  hp : p < K;  q : ℕ;  hq : q < K;  r : ℕ;  hr : r < K;  s : ℕ;  hs : s < K  ⊢ D p q r s * ((g2 F) (φ p ⊗ₜ[ℝ] φ q)) (φ r ⊗ₜ[ℝ] φ s) = D p q r s * Ga φ F p q r s -/ rfl
    --> ⊢ (S4 K fun p q r s => D ((p * K + q) % K) ((p * K + q) / K) ((r * K + s) % K) ((r * K + s) / K) * ((g2 F) (φ ((p * K + q) / K) ⊗ₜ[ℝ] φ ((p * K + q) % K))) (φ ((r * K + s) / K) ⊗ₜ[ℝ] φ ((r * K + s) % K))) = T4 K φ F D
    · rw [S4_12, S4_34]; /-> ⊢ (S4 K fun p q r s => D ((q * K + p) % K) ((q * K + p) / K) ((s * K + r) % K) ((s * K + r) / K) * ((g2 F) (φ ((q * K + p) / K) ⊗ₜ[ℝ] φ ((q * K + p) % K))) (φ ((s * K + r) / K) ⊗ₜ[ℝ] φ ((s * K + r) % K))) = T4 K φ F D -/ exact S4_congr fun p hp q hq r hr s hs => by rw [dv hp, dv hr, md hp, md hr, g2_swap]; rfl
  have a5 : 0 ≤ 90 * ⟪F, F⟫ - 18 * ∑ p ∈ range K, ga φ F p p + ∑ p ∈ range K, ∑ q ∈ range K, Ga φ F p q p q := by
    have e1 : ∑ p ∈ range K, ga φ F p p = ∑ i, ⟪F, Pj K φ i F⟫ := by simp only [ga, g1_def, Pj_in]; /-> ⊢ ∑ p ∈ range K, ∑ i, ⟪(((O i) e0) (φ p)) F, (((O i) e0) (φ p)) F⟫ = ∑ x, ∑ p ∈ range K, ⟪(((O x) e0) (φ p)) F, (((O x) e0) (φ p)) F⟫ -/ exact sum_comm
    have e2 : ∑ p ∈ range K, ∑ q ∈ range K, Ga φ F p q p q = EE fun i j => ⟪F, Pj K φ i (Pj K φ j F)⟫ := by
      simp only [Ga, contr, ← EE_sum]; /-> ⊢ (EE fun i j => ∑ k ∈ range K, ⟪(((O i) e0) (φ k)) F, (Pj K φ j) ((((O i) e0) (φ k)) F)⟫) = … -/ exact EE_congr fun i j e => by simp only [Pj_in i, Sol.Pj_O e.symm]
    have := EE_nn (g := fun i j => ⟪F, F⟫ - ⟪F, Pj K φ i F⟫ - ⟪F, Pj K φ j F⟫ + ⟪F, Pj K φ i (Pj K φ j F)⟫) fun i j _ => by
      --> i j : Fin 10;  x✝ : i ≠ j
      --> ⊢ 0 ≤ ⟪F, F⟫ - ⟪F, (Pj K φ i) F⟫ - ⟪F, (Pj K φ j) F⟫ + ⟪F, (Pj K φ i) ((Pj K φ j) F)⟫
      have := inn (F - Pj K φ i F - Pj K φ j F + Pj K φ i (Pj K φ j F))
      --> this : 0 ≤ ⟪F - (Pj K φ i) F - (Pj K φ j) F + (Pj K φ i) ((Pj K φ j) F), F - (Pj K φ i) F - (Pj K φ j) F + (Pj K φ i) ((Pj K φ j) F)⟫
      simp only [inner_add_left, inner_add_right, inner_sub_left, inner_sub_right, Pj_adj, Pj_comm j i, h.idem] at this; linarith
    --> this : 0 ≤ EE fun i j => ⟪F, F⟫ - ⟪F, (Pj K φ i) F⟫ - ⟪F, (Pj K φ j) F⟫ + ⟪F, (Pj K φ i) ((Pj K φ j) F)⟫
    rw [EE_add, EE_sub, EE_sub, EE_l, EE_l, EE_r, sum_const] at this
    --> this : 0 ≤ 9 * #univ • ⟪F, F⟫ - 9 * ∑ i, ⟪F, (Pj K φ i) F⟫ - 9 * ∑ i, ⟪F, (Pj K φ i) F⟫ + EE fun i j => ⟪F, (Pj K φ i) ((Pj K φ j) F)⟫
    simp only [card_univ, Fintype.card_fin, nsmul_eq_mul] at this; push_cast at this; /-> this : 0 ≤ 9 * (10 * ⟪F, F⟫) - 9 * ∑ i, ⟪F, (Pj K φ i) F⟫ - 9 * ∑ i, ⟪F, (Pj K φ i) F⟫ + … -/ linarith
  simp only [eD, T4_add, T4_sub, T4_mul, T4_kd] at a4
  simp only [tr_add, tr_sub, tr_mul, tr_sum, tk, sum_add_distrib, ← mul_sum] at a3 a4
  unfold ga Ga at *
  --> p1 : ∀ (Z : ℕ → ℕ → ℝ), … = ∑ p ∈ range K, tr K … fun p q => ((g1 F) (φ p)) (φ q)
  --> a1 : 0 ≤ ((3 * ∑ p ∈ range K, tr K … fun p q => ((g1 F) (φ p)) (φ q)) - …) - …
  --> a2 : 0 ≤ (((∑ p ∈ range K, tr K … fun p q => ((g1 F) (φ p)) (φ q)) + …) + tr K (fun q t => Zs (q * K + t) (K * K)) fun p q => ((g1 F) (φ p)) (φ q)) + ((tr K (fun q t => Zs (K * K) (q * K + t)) fun p q => ((g1 F) (φ p)) (φ q)) + Zs (K * K) (K * K) * ⟪F, F⟫)
  --> a5 : 0 ≤ 90 * ⟪F, F⟫ - 18 * ∑ p ∈ range K, ((g1 F) (φ p)) (φ p) + ∑ p ∈ range K, ∑ q ∈ range K, ((g2 F) (φ p ⊗ₜ[ℝ] φ q)) (φ p ⊗ₜ[ℝ] φ q)
  --> ⊢ … - Λ * ∑ p ∈ range K, ((g1 F) (φ p)) (φ p) ≤ (tr K H fun p q => ((g1 F) (φ p)) (φ q)) + T4 K φ F W
  linarith [mul_nonneg hν a5]
end
end Sol
end
noncomputable section
namespace Sol
open Finset Function
open LinearMap (BilinForm)
local notation "⟪" x ", " y "⟫" => inner ℝ x y
local notation "π" => Real.pi
open Real (exp log)
open Wt Filter Topology

/-! ### Lifting one-electron inequalities -/
def kin (f : Sz) : ℝ := ∑ d ∈ range 3, ip (dd d f) (dd d f)
lemma kin_nn (f) : 0 ≤ kin f := snn fun _ _ => ip_nn _

lemma hardy (y : X) (f : Sz) : ∫ x, 1 / ‖x - y‖ ^ 2 * (f x * f x) ≤ 4 * kin f := by
  have key : ∀ ε > (0 : ℝ), ∫ x, 1 / (‖x - y‖ ^ 2 + ε) * (f x * f x) ≤ 4 * kin f := fun ε hε => by
    --> ε : ℝ;  hε : ε > 0  ⊢ ∫ (x : X), 1 / (‖x - y‖ ^ 2 + ε) * (f x * f x) ≤ 4 * kin f
    let w := fun x : X => 1 / (‖x - y‖ ^ 2 + ε)
    let v := fun d (x : X) => (x - y) (fi d) * w x
    have bw : Bd w := ⟨by fun_prop, 1 / ε, fun x => by rw [abs_of_pos (by positivity)]; simp only [w]; gcongr; /-> x : X  ⊢ ε ≤ ‖x - y‖ ^ 2 + ε -/ simp⟩
    have bv : ∀ d, Bd (v d) := fun d => ⟨by fun_prop, 1 + 1 / ε, fun x => by
      --> d : ℕ;  x : X  ⊢ |v d x| ≤ 1 + 1 / ε
      have := PiLp.norm_apply_le (x - y) (fi d)
      --> this : ‖(x - y).ofLp (fi d)‖ ≤ ‖x - y‖
      rw [abs_mul, abs_of_pos (a := w x) (by positivity), mul_one_div, div_le_iff₀ (by positivity), mul_add _ _ ε, add_mul _ _ ε, one_div_mul_cancel hε.ne']
      --> ⊢ |(x - y).ofLp (fi d)| ≤ (1 + 1 / ε) * ‖x - y‖ ^ 2 + (1 * ε + 1)
      have h : 0 ≤ 1 / ε * ‖x - y‖ ^ 2 := by positivity
      refine this.trans ?_; /-> ⊢ ‖x - y‖ ≤ (1 + 1 / ε) * ‖x - y‖ ^ 2 + (1 * ε + 1) -/ nlinarith [sq_nonneg (‖x - y‖ - 1)]⟩
    have I : ∀ {F : X → ℝ}, Dom F → HasI (fun _ => 1) F (∫ x, F x) := fun h => by simp only [HasI, one_mul, and_true]; /-> h : Dom F✝  ⊢ Integrable (fun x => F✝ x) volume -/ exact h.int
    --> I : ∀ {F : X → ℝ}, Dom F → HasI (fun x => 1) F (∫ (x : X), F x)
    have ff := f.dom.bd.mul f.dom
    --> ff : Dom fun x => f x * f x
    have d1 : ∀ d, Dom fun x => (w x - 2 * v d x * v d x) * (f x * f x) := fun d => by
      --> d : ℕ  ⊢ Dom fun x => (w x - 2 * v d x * v d x) * (f x * f x)
      convert (Dm.mk _ (bw.mul ff) - (2 : ℝ) • Dm.mk _ ((bv d).mul ((bv d).mul ff))).dom using 1; funext x; simp; /-> x : X  ⊢ (w x - 2 * v d x * v d x) * (f x * f x) = w x * (f x * f x) - 2 * (v d x * (v d x * (f x * f x))) -/ ring
    have d2 := fun d => (bv d).mul ((Bd.const 2).mul (f.dom.bd.mul (dd d f).dom))
    --> d2 : ∀ (d : ℕ), Dom fun x => v d x * (2 * (f x * ((dd d) f) x))
    have parts : ∀ d, ∫ x, v d x * (2 * (f x * dd d f x)) = -∫ x, (w x - 2 * v d x * v d x) * (f x * f x) := fun d =>
      integral_bilinear_hasLineDerivAt_right_eq_neg_left_of_integrable (B := ContinuousLinearMap.mul ℝ ℝ) (v := ev d) (d1 d).int (d2 d).int ((bv d).mul ff).int
        (fun x _ => by
          --> d : ℕ;  x : X;  x✝ : x ∈ tsupport fun x => f x * f x
          --> ⊢ HasLineDerivAt ℝ (v d) (w x - 2 * v d x * v d x) x (ev d)
          have h1 := (qq_line x y d).div_const (-π)
          --> h1 : HasDerivAt (fun x_1 => qq (x + x_1 • ev d) y / -π) (-2 * π * (x - y).ofLp (fi d) / -π) 0
          simp only [qq, mul_div_cancel_left₀ _ (neg_ne_zero.2 Real.pi_ne_zero)] at h1
          --> h1 : HasDerivAt (fun x_1 => ‖x + x_1 • ev d - y‖ ^ 2) (-2 * π * (x - y).ofLp (fi d) / -π) 0
          have p : 0 < ‖x - y‖ ^ 2 + ε := by positivity
          refine ((((((hasDerivAt_id (0 : ℝ)).mul_const (ev d (fi d))).const_add (x (fi d))).sub_const (y (fi d)))).mul
            ((hasDerivAt_const _ (1 : ℝ)).div (h1.add_const ε) (by positivity))).congr_deriv ?_
          --> ⊢ 1 * (ev d).ofLp (fi d) * ((fun x => 1) / fun x_1 => ‖x + x_1 • ev d - y‖ ^ 2 + ε) 0 + (x.ofLp (fi d) + id 0 * (ev d).ofLp (fi d) - y.ofLp (fi d)) * ((0 * (‖x + 0 • ev d - y‖ ^ 2 + ε) - 1 * (-2 * π * (x - y).ofLp (fi d) / -π)) / (‖x + 0 • ev d - y‖ ^ 2 + ε) ^ 2) = w x - 2 * v d x * v d x
          simp [ev, v, w]; field_simp; /-> ⊢ ‖x - y‖ ^ 2 + ε + -((x.ofLp (fi d) - y.ofLp (fi d)) ^ 2 * 2) = ‖x - y‖ ^ 2 + ε - (x.ofLp (fi d) - y.ofLp (fi d)) ^ 2 * 2 -/ ring)
        (fun x _ => ((dd_line d f x 0).mul (dd_line d f x 0)).congr_deriv (by simp; /-> d : ℕ;  x : X;  x✝ : x ∈ tsupport (v d)  ⊢ ((dd d) f) x * f x + f x * ((dd d) f) x = 2 * (f x * ((dd d) f) x) -/ ring))
    have := (I (bw.mul ff)).le (HasI.sum (range 3) fun d => ((I ((dd d f).dom.bd.mul (dd d f).dom)).mul 4).add (((I (d2 d)).add (I (d1 d))).mul 2))
      (fun _ => zero_le_one) fun x => by
        --> x : X
        --> ⊢ w x * (f x * f x) ≤ ∑ i ∈ range 3, (4 * (((dd i) f) x * ((dd i) f) x) + 2 * (v i x * (2 * (f x * ((dd i) f) x)) + (w x - 2 * v i x * v i x) * (f x * f x)))
        have e : v 0 x ^ 2 + v 1 x ^ 2 + v 2 x ^ 2 ≤ w x := by
          have : v 0 x ^ 2 + v 1 x ^ 2 + v 2 x ^ 2 = ‖x - y‖ ^ 2 * w x * w x := by rw [nsq]; simp [v, fi]; /-> ⊢ ((x.ofLp 0 - y.ofLp 0) * w x) ^ 2 + ((x.ofLp 1 - y.ofLp 1) * w x) ^ 2 + ((x.ofLp 2 - y.ofLp 2) * w x) ^ 2 = ((x.ofLp 0 - y.ofLp 0) ^ 2 + (x.ofLp 1 - y.ofLp 1) ^ 2 + (x.ofLp 2 - y.ofLp 2) ^ 2) * w x * w x -/ ring
          rw [this]; refine mul_le_of_le_one_left (by positivity) ?_
          --> ⊢ ‖x - y‖ ^ 2 * w x ≤ 1
          rw [mul_one_div, div_le_one (by positivity)]; /-> ⊢ ‖x - y‖ ^ 2 ≤ ‖x - y‖ ^ 2 + ε -/ linarith
        simp only [sum_range_succ, sum_range_zero]
        --> ⊢ w x * (f x * f x) ≤ 0 + (4 * (((dd 0) f) x * ((dd 0) f) x) + 2 * (v 0 x * (2 * (f x * ((dd 0) f) x)) + (w x - 2 * v 0 x * v 0 x) * (f x * f x))) + (4 * (((dd 1) f) x * ((dd 1) f) x) + 2 * (v 1 x * (2 * (f x * ((dd 1) f) x)) + (w x - 2 * v 1 x * v 1 x) * (f x * f x))) + (4 * (((dd 2) f) x * ((dd 2) f) x) + 2 * (v 2 x * (2 * (f x * ((dd 2) f) x)) + (w x - 2 * v 2 x * v 2 x) * (f x * f x)))
        have s := fun d => sq_nonneg (2 * dd d f x + v d x * f x)
        --> s : ∀ (d : ℕ), 0 ≤ (2 * ((dd d) f) x + v d x * f x) ^ 2
        nlinarith [s 0, s 1, s 2, mul_le_mul_of_nonneg_right e (sq_nonneg (f x))]
    --> this : ∫ (x : X), w x * (f x * f x) ≤ ∑ i ∈ range 3, ((4 * ∫ (x : X), ((dd i) f) x * ((dd i) f) x) + 2 * ((∫ (x : X), v i x * (2 * (f x * ((dd i) f) x))) + ∫ (x : X), (w x - 2 * v i x * v i x) * (f x * f x)))
    simpa only [parts, neg_add_cancel, mul_zero, add_zero, ← mul_sum, ← ip_def, kin, w] using this
  refine le_of_tendsto (x := 𝓝[>] (0 : ℝ)) (tendsto_integral_filter_of_dominated_convergence _ (.of_forall fun ε => Measurable.aestronglyMeasurable (by fun_prop)) ?_
    ((ker_pow 2 (by norm_num)).one y (f.dom.bd.mul f.dom)) ?_) (eventually_nhdsWithin_of_forall key)
  --> ⊢ ∀ᶠ (n : ℝ) in 𝓝[>] 0, ∀ᵐ (a : X), ‖1 / (‖a - y‖ ^ 2 + n) * (f a * f a)‖ ≤ 1 / ‖a - y‖ ^ 2 * (f a * f a)
  · refine eventually_nhdsWithin_of_forall fun ε (hε : 0 < ε) => (volume.ae_ne y).mono fun x hx => ?_
    --> ε : ℝ;  hε : 0 < ε;  x : X;  hx : x ≠ y
    --> ⊢ ‖1 / (‖x - y‖ ^ 2 + ε) * (f x * f x)‖ ≤ 1 / ‖x - y‖ ^ 2 * (f x * f x)
    have := norm_pos_iff.2 (sub_ne_zero.2 hx); have := mul_self_nonneg (f x)
    --> this✝ : 0 < ‖x - y‖;  this : 0 ≤ f x * f x
    rw [Real.norm_of_nonneg (by positivity)]; gcongr; linarith
  --> ⊢ ∀ᵐ (a : X), Tendsto (fun n => 1 / (‖a - y‖ ^ 2 + n) * (f a * f a)) (𝓝[>] 0) (𝓝 (1 / ‖a - y‖ ^ 2 * (f a * f a)))
  · refine (volume.ae_ne y).mono fun x hx => tendsto_nhdsWithin_of_tendsto_nhds ?_
    --> x : X;  hx : x ≠ y
    --> ⊢ Tendsto (fun n => 1 / (‖x - y‖ ^ 2 + n) * (f x * f x)) (𝓝 0) (𝓝 (1 / ‖x - y‖ ^ 2 * (f x * f x)))
    have := norm_pos_iff.2 (sub_ne_zero.2 hx)
    --> this : 0 < ‖x - y‖
    exact (tendsto_const_nhds.div ((continuous_const.add continuous_id).tendsto' _ _ (add_zero _)) (by positivity)).mul_const _

/-- `D` holds the derivatives of `F`, whose slices are smooth. -/
def Smo (F : V) (D : Fin 10 → ℕ → V) : Prop := ∀ i x, ∃ f, sl F x i = io f ∧ ∀ d, sl (D i d) x i = io (dd d f)
def KE (D : Fin 10 → ℕ → V) : ℝ := ∑ i, ∑ d ∈ range 3, ⟪D i d, D i d⟫

def Mlt (i : Fin 10) : Sz →ₗ[ℝ] V →ₗ[ℝ] V where
  toFun w := Mul (fun x : Cfg => w (x i)) (w.dom.bd.comp (measurable_pi_apply i))
  map_add' _ _ := by ext; /-> x✝¹ : Dm Cfg;  x✝ : Cfg  ⊢ ((Mul (fun x => (x✝³ + x✝²) (x i)) ⋯) x✝¹) x✝ = ((Mul (fun x => x✝³ (x i)) ⋯ + Mul (fun x => x✝² (x i)) ⋯) x✝¹) x✝ -/ simp [add_mul]
  map_smul' _ _ := by ext; /-> x✝¹ : Dm Cfg;  x✝ : Cfg  ⊢ ((Mul (fun x => (x✝³ • x✝²) (x i)) ⋯) x✝¹) x✝ = (((RingHom.id ℝ) x✝³ • Mul (fun x => x✝² (x i)) ⋯) x✝¹) x✝ -/ simp [mul_assoc]
lemma Mlt_ap (i w F x) : Mlt i w F x = w (x i) * F x := rfl
attribute [irreducible] Mlt
def den (F : V) : Sz →ₗ[ℝ] ℝ := ∑ i, (innerₗ V F) ∘ₗ (Mlt i).flip F
lemma den_ap (F w) : den F w = ∑ i, ⟪F, Mlt i w F⟫ := by simp only [den, LinearMap.sum_apply]; /-> ⊢ ∑ d, ((innerₗ V) F ∘ₗ (Mlt d).flip F) w = ∑ i, ⟪F, ((Mlt i) w) F⟫ -/ rfl
lemma e0_in : ⟪io e0, io e0⟫ = 1 := (ip_io _ _).trans e0_ip

section
variable {F : V} {D : Fin 10 → ℕ → V}
lemma Smo.lift (h : Smo F D) {ι : Type} (s : Finset ι) (u v : ι → Sz) (w : Sz) (a g : ℝ)
    (H : ∀ f, ∑ k ∈ s, ip (u k) f * ip (v k) f ≤ a * kin f + ip w (mu f f) + g * ip f f) :
    ∑ k ∈ s, g1 F (u k) (v k) ≤ a * KE D + den F w + g * (10 * ⟪F, F⟫) := by
  have : ∀ i ∈ univ, ∑ k ∈ s, ⟪O i e0 (u k) F, O i e0 (v k) F⟫ ≤ a * ∑ d ∈ range 3, ⟪D i d, D i d⟫ + ⟪F, Mlt i w F⟫ + g * ⟪F, F⟫ := fun i _ => by
    --> i : Fin 10;  x✝ : i ∈ univ
    --> ⊢ ∑ k ∈ s, ⟪(((O i) e0) (u k)) F, (((O i) e0) (v k)) F⟫ ≤ a * ∑ d ∈ range 3, ⟪D i d, D i d⟫ + ⟪F, ((Mlt i) w) F⟫ + g * ⟪F, F⟫
    simp only [O_def]
    --> ⊢ ∑ k ∈ s, ⟪(((R i) (io e0)) (io (u k))) F, (((R i) (io e0)) (io (v k))) F⟫ ≤ …
    have I := hasI_inner i e0_in
    --> I : ∀ (F G : Dm (Fin 10 → X)), HasI (fun x => (io e0) (x i) * (io e0) (x i)) (fun x => ⟪sl F x i, sl G x i⟫) ⟪F, G⟫
    refine (HasI.sum s fun k => hasI_R i _ _ _ F F).le ((((HasI.sum _ fun d => I _ _).mul a).add (I _ _)).add ((I _ _).mul g)) (fun _ => mul_self_nonneg _) fun x => ?_
    --> x : Fin 10 → X
    --> ⊢ ∑ i_1 ∈ s, ⟪io (u i_1), sl F x i⟫ * ⟪io (v i_1), sl F x i⟫ ≤ a * ∑ i_1 ∈ range 3, ⟪sl (D i i_1) x i, sl (D i i_1) x i⟫ + ⟪sl F x i, sl (((Mlt i) w) F) x i⟫ + g * ⟪sl F x i, sl F x i⟫
    obtain ⟨f, h1, h2⟩ := h i x
    --> f : Sz;  h1 : sl F x i = io f;  h2 : ∀ (d : ℕ), sl (D i d) x i = io ((dd d) f)
    have : sl (Mlt i w F) x i = io (mu w f) := by
      ext y; rw [io_ap, mu_ap, ← io_ap f, ← h1]; /-> y : X  ⊢ (sl (((Mlt i) w) F) x i) y = w y * (sl F x i) y -/ simp [sl, Mlt_ap]
    simp only [h1, h2, this, ip_io]; rw [ip_comm f (mu _ _), ip_mu']; /-> ⊢ ∑ x ∈ s, (ip (u x)) f * (ip (v x)) f ≤ a * ∑ i ∈ range 3, (ip ((dd i) f)) ((dd i) f) + (ip w) ((mu f) f) + g * (ip f) f -/ exact H f
  have := sum_le_sum this
  --> this : ∑ i, … ≤ ∑ i, (… + g * ⟪F, F⟫)
  rw [sum_comm] at this
  --> this : ∑ y ∈ s, ∑ x, ⟪(((O x) e0) (u y)) F, (((O x) e0) (v y)) F⟫ ≤ …
  simpa only [← g1_def, sum_add_distrib, ← mul_sum, ← den_ap, KE, sum_const, card_univ, Fintype.card_fin, nsmul_eq_mul, Nat.cast_ofNat] using this

lemma Smo.hardy (h : Smo F D) (i y) : wf (fun x => 1 / ‖x i - y‖ ^ 2) F F ≤ 4 * ∑ d ∈ range 3, ⟪D i d, D i d⟫ := by
  refine HasI.le (slice i (m := fun y => io e0 y * io e0 y) e0_in (((ker_pow 2 (by norm_num)).pot1 i y).int F F))
    ((HasI.sum _ fun d => hasI_inner i e0_in _ _).mul 4) (fun _ => mul_self_nonneg _) fun x => ?_
  --> x : Fin 10 → X
  --> ⊢ ∫ (y_1 : X), (fun x => 1 / ‖x i - y‖ ^ 2) (update x i y_1) * (F (update x i y_1) * F (update x i y_1)) ≤ 4 * ∑ i_1 ∈ range 3, ⟪sl (D i i_1) x i, sl (D i i_1) x i⟫
  obtain ⟨f, h1, h2⟩ := h i x
  --> f : Sz;  h1 : sl F x i = io f;  h2 : ∀ (d : ℕ), sl (D i d) x i = io ((dd d) f)
  have : ∀ y, F (update x i y) = f y := DFunLike.congr_fun h1
  simp only [h2, this, ip_io, update_self]; /-> ⊢ ∫ (y_1 : X), 1 / ‖y_1 - y‖ ^ 2 * (f y_1 * f y_1) ≤ 4 * ∑ i ∈ range 3, (ip ((dd i) f)) ((dd i) f) -/ exact Sol.hardy y f

lemma Smo.parts (h : Smo F D) (i d u v) : O i u v (D i d) = O i u (-dd d v) F := by
  ext x
  --> x : Cfg  ⊢ ((((O i) u) v) (D i d)) x = ((((O i) u) (-(dd d) v)) F) x
  obtain ⟨f, h1, h2⟩ := h i x
  --> f : Sz;  h1 : sl F x i = io f;  h2 : ∀ (d : ℕ), sl (D i d) x i = io ((dd d) f)
  rw [O_ap, O_ap]; congr 1
  --> ⊢ ∫ (y : X), v y * (D i d) (update x i y) = ∫ (y : X), (-(dd d) v) y * F (update x i y)
  show ⟪io v, sl (D i d) x i⟫ = ⟪io (-dd d v), sl F x i⟫
  rw [h1, h2, ip_io, ip_io, ip_dd]; /-> ⊢ -(ip ((dd d) v)) f = (ip (-(dd d) v)) f -/ simp

lemma Smo.anti (h : Smo F D) {i j} (hij : i ≠ j) (d u v) : ⟪D i d, O j u v F⟫ = -⟪D i d, O j v u F⟫ := by
  have I : ∀ (A B : V) y, Integrable fun x : Cfg => u (x j) * (A x * B (update x j y)) := fun A B y => by
    --> A B : V;  y : X  ⊢ Integrable (fun x => u (x j) * (A x * B (update x j y))) volume
    simp only [mul_comm (A _)]
    --> ⊢ Integrable (fun x => u (x j) * (B (update x j y) * A x)) volume
    exact ((u.dom.bd.comp (measurable_pi_apply j)).mul ((B.dom.bd.comp (by fun_prop)).mul A.dom)).int
  have key : ∀ A B : V, ⟪A, O j u v B⟫ = ∫ y, v y * ∫ x : Cfg, io e0 (x i) * io e0 (x i) * (u (x j) * ⟪sl A x i, sl B (update x j y) i⟫) := fun A B => by
    --> A B : V
    --> ⊢ ⟪A, (((O j) u) v) B⟫ = ∫ (y : X), v y * ∫ (x : Cfg), (io e0) (x i) * (io e0) (x i) * (u (x j) * ⟪sl A x i, sl B (update x j y) i⟫)
    obtain ⟨m, C, hC⟩ := B.dom.bd
    --> m : Measurable ⇑B;  C : ℝ;  hC : ∀ (x : Cfg), |B x| ≤ C
    have := integral_integral_swap (f := fun y (x : Cfg) => v y * (u (x j) * A x) * B (update x j y))
      ((v.dom.int.mul_prod ((u.dom.bd.comp (measurable_pi_apply j)).mul A.dom).int).mul_bdd (c := C)
      (m.comp (f := fun p : X × Cfg => update p.2 j p.1) (by fun_prop)).aestronglyMeasurable (.of_forall fun _ => hC _))
    --> this : ∫ (x : X), ∫ (y : Cfg), v x * (u (y j) * A y) * B (update y j x) ∂volume ∂volume = ∫ (y : Cfg), ∫ (x : X), v x * (u (y j) * A y) * B (update y j x) ∂volume ∂volume
    rw [Dm.inner]
    --> ⊢ ∫ (x : Cfg), A x * ((((O j) u) v) B) x = …
    refine (integral_congr_ae (.of_forall fun x => ?_)).trans (this.symm.trans (integral_congr_ae (.of_forall fun y => ?_)))
    --> x : Cfg
    --> ⊢ A x * ((((O j) u) v) B) x = ∫ (x_1 : X), v x_1 * (u (x j) * A x) * B (update x j x_1) ∂volume
    · simp only [O_ap, ← integral_const_mul]; congr 1; funext y; /-> y : X  ⊢ A x * (u (x j) * (v y * B (update x j y))) = v y * (u (x j) * A x) * B (update x j y) -/ ring
    --> y : X  ⊢ (fun x => ∫ (y : Cfg), v x * (u (y j) * A y) * B (update y j x) ∂volume) y = (fun y => …) y
    · simp only [mul_assoc (v y), mul_assoc (u _), integral_const_mul]; congr 1
      --> ⊢ ∫ (a : Cfg), u (a j) * (A a * B (update a j y)) ∂volume = …
      rw [(slice i (m := fun y => io e0 y * io e0 y) e0_in (I A B y)).2]
      --> ⊢ ∫ (x : Fin 10 → X), (io e0) (x i) * (io e0) (x i) * ∫ (y_1 : X), u (update x i y_1 j) * (A (update x i y_1) * B (update (update x i y_1) j y)) = …
      simp only [update_of_ne hij.symm, integral_const_mul, update_comm hij]; /-> ⊢ ∫ (x : Fin 10 → X), (io e0) (x i) * (io e0) (x i) * (u (x j) * ∫ (a : X), A (update x i a) * B (update (update x j y) i a)) = … -/ rfl
  rw [← O_adj j u v _ F, real_inner_comm F, key, key, ← integral_neg]
  --> ⊢ ∫ (y : X), v y * ∫ (x : Cfg), (io e0) (x i) * (io e0) (x i) * (u (x j) * ⟪sl (D i d) x i, sl F (update x j y) i⟫) = ∫ (a : X), -(v a * ∫ (x : Cfg), (io e0) (x i) * (io e0) (x i) * (u (x j) * ⟪sl F x i, sl (D i d) (update x j a) i⟫))
  congr 1; funext y; rw [← mul_neg, ← integral_neg]; congr 2; funext x
  --> y : X;  x : Cfg
  --> ⊢ … = -((io e0) (x i) * (io e0) (x i) * (u (x j) * ⟪sl F x i, sl (D i d) (update x j y) i⟫))
  obtain ⟨f, h1, h2⟩ := h i x
  --> f : Sz;  h1 : sl F x i = io f;  h2 : ∀ (d : ℕ), sl (D i d) x i = io ((dd d) f)
  obtain ⟨g, h3, h4⟩ := h i (update x j y)
  --> g : Sz;  h3 : sl F (update x j y) i = io g
  --> h4 : ∀ (d : ℕ), sl (D i d) (update x j y) i = io ((dd d) g)
  rw [h1, h2, h3, h4, ip_io, ip_io, ip_dd]; /-> ⊢ (io e0) (x i) * (io e0) (x i) * (u (x j) * (ip ((dd d) f)) g) = -((io e0) (x i) * (io e0) (x i) * (u (x j) * -(ip ((dd d) f)) g)) -/ ring

/-! ### Squares involving the momenta -/
variable {K : ℕ} {φ : ℕ → Sz}
def Om (K : ℕ) (φ : ℕ → Sz) (M : ℕ → ℕ → ℝ) (i : Fin 10) (F : V) : V := ∑ p ∈ range K, O i (φ p) (lc K (M p) φ) F
def Xt (K : ℕ) (φ : ℕ → Sz) (F : V) (a b : ℕ → Sz) : ℝ := ∑ p ∈ range K, ∑ q ∈ range K, g2 F (a p ⊗ₜ φ q) (φ p ⊗ₜ b q)
def Gt (K : ℕ) (F : V) (a b : ℕ → Sz) : ℝ := ∑ p ∈ range K, g1 F (a p) (b p)
def rows (K : ℕ) (φ : ℕ → Sz) (M : ℕ → ℕ → ℝ) (p : ℕ) : Sz := lc K (M p) φ
def drow (K : ℕ) (φ : ℕ → Sz) (d : ℕ) (M : ℕ → ℕ → ℝ) (p : ℕ) : Sz := -dd d (φ p) + lc K (M p) φ

lemma in_Om (M i) (G F : V) : ⟪G, Om K φ M i F⟫ = tr K M fun p q => ⟪G, O i (φ p) (φ q) F⟫ := by
  simp only [Om, lc, map_sum, map_smul, LinearMap.sum_apply, LinearMap.smul_apply, inner_sum, real_inner_smul_right, tr]
lemma ON.an_Om (h : ON K φ) {p} (hp : p < K) (M i F) : O i e0 (φ p) (Om K φ M i F) = O i e0 (Sol.lc K (M p) φ) F := by
  rw [Om, map_sum, sc fun q hq => by rw [O_O, h p hp q hq]]; /-> ⊢ ∑ i_1 ∈ range K, (if p = i_1 then 1 else 0) • (((O i) e0) (Sol.lc K (M i_1) φ)) F = (((O i) e0) (Sol.lc K (M p) φ)) F -/ simp [hp]
lemma ON.Om1 (h : ON K φ) (M N F) : ∑ i, ⟪Om K φ M i F, Om K φ N i F⟫ = Gt K F (rows K φ M) (rows K φ N) := by
  simp only [Gt, g1_def]; rw [sum_comm]; refine sum_congr rfl fun i _ => ?_
  --> i : Fin 10;  x✝ : i ∈ univ
  --> ⊢ ⟪Om K φ M i F, Om K φ N i F⟫ = ∑ x ∈ range K, ⟪(((O i) e0) (rows K φ M x)) F, (((O i) e0) (rows K φ N x)) F⟫
  rw [Om.eq_1 K φ N, inner_sum]; /-> ⊢ ∑ i_1 ∈ range K, ⟪Om K φ M i F, (((O i) (φ i_1)) (Sol.lc K (N i_1) φ)) F⟫ = … -/ exact sc fun p hp => by rw [in_O, h.an_Om hp]; /-> p : ℕ;  hp : p < K  ⊢ ⟪(((O i) e0) (Sol.lc K (M p) φ)) F, (((O i) e0) (Sol.lc K (N p) φ)) F⟫ = ⟪(((O i) e0) (rows K φ M p)) F, (((O i) e0) (rows K φ N p)) F⟫ -/ rfl
lemma Om2 (M N F) : EE (fun i j => ⟪Om K φ M i F, Om K φ N j F⟫) = Xt K φ F (rows K φ M) (rows K φ N) := by
  simp only [Xt, g2_def, ← EE_sum]; refine EE_congr fun i j e => ?_
  --> i j : Fin 10;  e : i ≠ j
  --> ⊢ ⟪Om K φ M i F, Om K φ N j F⟫ = ∑ k ∈ range K, ∑ k_1 ∈ range K, ⟪(an2 i j F) (rows K φ M k ⊗ₜ[ℝ] φ k_1), (an2 i j F) (φ k ⊗ₜ[ℝ] rows K φ N k_1)⟫
  rw [Om, Om, sum_inner]; /-> ⊢ ∑ i_1 ∈ range K, ⟪(((O i) (φ i_1)) (lc K (M i_1) φ)) F, ∑ p ∈ range K, (((O j) (φ p)) (lc K (N p) φ)) F⟫ = … -/ simp only [inner_sum, O_cross e, rows]
lemma Xt_rows (M N F) : Xt K φ F (rows K φ M) (rows K φ N) = T4 K φ F fun p q r s => M r p * N q s := by
  rw [T4, S4_12, S4_23, S4_12]; refine sc2 fun r _ q _ => ?_
  --> r : ℕ;  x✝¹ : r < K;  q : ℕ;  x✝ : q < K
  --> ⊢ ((g2 F) (rows K φ M r ⊗ₜ[ℝ] φ q)) (φ r ⊗ₜ[ℝ] rows K φ N q) = ∑ r_1 ∈ range K, ∑ s ∈ range K, (fun p q r s => M p r * N q s * Ga φ F r q p s) r q r_1 s
  simp only [rows, lc, TensorProduct.sum_tmul, BilinForm.sum_left]
  --> ⊢ ∑ i ∈ range K, ((g2 F) ((M r i • φ i) ⊗ₜ[ℝ] φ q)) (φ r ⊗ₜ[ℝ] ∑ i ∈ range K, N q i • φ i) = ∑ x ∈ range K, ∑ x_1 ∈ range K, M r x * N q x_1 * Ga φ F x q r x_1
  simp only [TensorProduct.tmul_sum, map_sum, ← TensorProduct.smul_tmul', TensorProduct.tmul_smul, map_smul, LinearMap.smul_apply, smul_eq_mul, Ga]
  --> ⊢ ∑ x ∈ range K, ∑ x_1 ∈ range K, N q x_1 * (M r x * ((g2 F) (φ x ⊗ₜ[ℝ] φ q)) (φ r ⊗ₜ[ℝ] φ x_1)) = ∑ x ∈ range K, ∑ x_1 ∈ range K, M r x * N q x_1 * ((g2 F) (φ x ⊗ₜ[ℝ] φ q)) (φ r ⊗ₜ[ℝ] φ x_1)
  exact sc2 fun _ _ _ _ => by ring
lemma Xt_comm (F a b) : Xt K φ F a b = Xt K φ F b a := by
  rw [Xt, sum_comm]; /-> ⊢ ∑ y ∈ range K, ∑ x ∈ range K, ((g2 F) (a x ⊗ₜ[ℝ] φ y)) (φ x ⊗ₜ[ℝ] b y) = Xt K φ F b a -/ exact sc2 fun _ _ _ _ => by rw [g2_swap, (g2_pf F).s]
lemma tr_anti {n} {a g : ℕ → ℕ → ℝ} (h : ∀ i j, a i j * g i j = -(a j i * g j i)) : tr n a g = 0 := by
  have : tr n a g = -tr n a g := by
    conv_lhs => rw [tr, sum_comm]
    --> ⊢ ∑ y ∈ range n, ∑ x ∈ range n, a x y * g x y = -tr n a g
    simp only [tr, ← sum_neg_distrib]; /-> ⊢ ∑ y ∈ range n, ∑ x ∈ range n, a x y * g x y = ∑ x ∈ range n, ∑ x_1 ∈ range n, -(a x x_1 * g x x_1) -/ exact sc2 fun i _ j _ => h j i
  linarith

lemma Smo.squares (h : Smo F D) (hφ : ON K φ) (d : ℕ) {κ ν : ℝ} (hκ : 0 ≤ κ) {Y Z : ℕ → ℕ → ℝ}
    (hZ : ∀ p q, κ * Y p q + ν * Z p q = κ * Y q p + ν * Z q p) :
    0 ≤ (κ + ν) * EE (fun i j => ⟪D i d, D j d⟫) + (κ + 9 * |ν|) * (∑ i, ⟪D i d, D i d⟫ - Gt K F (drow K φ d 0) (drow K φ d 0))
      + κ * (Gt K F (drow K φ d Y) (drow K φ d Y) + Xt K φ F (rows K φ Y) (rows K φ Y))
      + |ν| * ∑ p ∈ range K, gQ K φ F 0 (drow K φ d Z p) (drow K φ d Z p)
      + ν * (Xt K φ F (rows K φ Z) (rows K φ Z) - Xt K φ F (drow K φ d Z) (drow K φ d Z)) := by
  let B := fun M i => D i d + Om K φ M i F
  let J := fun p q => EE fun i j => ⟪D i d, O j (φ p) (φ q) F⟫
  have b1 : ∀ M, ∑ i, ⟪B M i, B M i⟫ = ∑ i, ⟪D i d, D i d⟫ - Gt K F (drow K φ d 0) (drow K φ d 0) + Gt K F (drow K φ d M) (drow K φ d M) := fun M => by
    --> M : ℕ → ℕ → ℝ  ⊢ ∑ i, ⟪B M i, B M i⟫ = ∑ i, ⟪D i d, D i d⟫ - … + Gt K F (drow K φ d M) (drow K φ d M)
    have : ∑ i, ⟪D i d, Om K φ M i F⟫ = Gt K F (fun p => -dd d (φ p)) (rows K φ M) := by
      simp only [Gt, g1_def, Om, inner_sum]; rw [sum_comm]
      --> ⊢ ∑ y ∈ range K, ∑ x, ⟪D x d, (((O x) (φ y)) (lc K (M y) φ)) F⟫ = ∑ x ∈ range K, ∑ i, ⟪(((O i) e0) (-(dd d) (φ x))) F, (((O i) e0) (rows K φ M x)) F⟫
      exact sc fun p _ => sum_congr rfl fun i _ => by rw [in_O, h.parts]; /-> p : ℕ;  x✝¹ : p < K;  i : Fin 10;  x✝ : i ∈ univ  ⊢ ⟪(((O i) e0) (-(dd d) (φ p))) F, (((O i) e0) (lc K (M p) φ)) F⟫ = ⟪(((O i) e0) (-(dd d) (φ p))) F, (((O i) e0) (rows K φ M p)) F⟫ -/ rfl
    simp only [B, real_inner_add_add_self, sum_add_distrib, hφ.Om1, ← mul_sum, this]
    --> ⊢ ∑ x, ⟪D x d, D x d⟫ + 2 * Gt K F (fun p => -(dd d) (φ p)) (rows K φ M) + Gt K F (rows K φ M) (rows K φ M) = ∑ x, ⟪D x d, D x d⟫ - … + …
    simp only [Gt, drow, rows, show ∀ p, lc K ((0 : ℕ → ℕ → ℝ) p) φ = 0 by simp [lc], add_zero, map_add, LinearMap.add_apply, sum_add_distrib, (g1_pf F).s (lc _ _ _) (-_)]; ring
  have b2 : ∀ M, EE (fun i j => ⟪B M i, B M j⟫) = EE (fun i j => ⟪D i d, D j d⟫) + 2 * tr K M J + Xt K φ F (rows K φ M) (rows K φ M) := fun M => by
    --> M : ℕ → ℕ → ℝ
    --> ⊢ (EE fun i j => ⟪B M i, B M j⟫) = (EE fun i j => ⟪D i d, D j d⟫) + 2 * tr K M J + Xt K φ F (rows K φ M) (rows K φ M)
    have : EE (fun i j => ⟪D i d, Om K φ M j F⟫) = tr K M J := by simp only [in_Om, J, EE, tr_sumr]
    simp only [B, inner_add_left, inner_add_right, EE_add, Om2, this, real_inner_comm (D _ _) (Om ..)]
    --> ⊢ ((EE fun i j => ⟪D i d, D j d⟫) + EE fun i j => ⟪D j d, Om K φ M i F⟫) + (tr K M J + Xt K φ F (rows K φ M) (rows K φ M)) = …
    rw [← EE_swap fun i j => ⟪D i d, Om K φ M j F⟫, this]; /-> ⊢ (EE fun i j => ⟪D i d, D j d⟫) + tr K M J + … = … -/ ring
  have b3 : ∀ {i j}, i ≠ j → ∀ p < K, ∀ q, O j e0 (φ q) (O i e0 (φ p) (B Z i)) = an2 i j F (drow K φ d Z p ⊗ₜ φ q) := fun e p hp q => by
    --> i✝ j✝ : Fin 10;  e : i✝ ≠ j✝;  p : ℕ;  hp : p < K;  q : ℕ
    --> ⊢ (((O j✝) e0) (φ q)) ((((O i✝) e0) (φ p)) (B Z i✝)) = (an2 i✝ j✝ F) (drow K φ d Z p ⊗ₜ[ℝ] φ q)
    rw [an2_t, O_comm e]; /-> ⊢ (((O j✝) e0) (φ q)) ((((O i✝) e0) (φ p)) (B Z i✝)) = (((O j✝) e0) (φ q)) ((((O i✝) e0) (drow K φ d Z p)) F) -/ simp only [B, map_add, h.parts, hφ.an_Om hp, drow, LinearMap.add_apply]
  have z : κ * tr K Y J + ν * tr K Z J = 0 := by
    rw [← tr_mul, ← tr_mul, ← tr_add]; refine tr_anti fun p q => ?_
    --> p q : ℕ  ⊢ (κ * Y p q + ν * Z p q) * J p q = -((κ * Y q p + ν * Z q p) * J q p)
    rw [hZ, ← mul_neg, ← neg_one_mul, ← EE_mul (-1)]; congr 1
    --> ⊢ J p q = EE fun i j => -1 * ⟪D i d, (((O j) (φ q)) (φ p)) F⟫
    exact EE_congr fun i j e => by rw [h.anti e]; /-> i j : Fin 10;  e : i ≠ j  ⊢ -⟪D i d, (((O j) (φ q)) (φ p)) F⟫ = -1 * ⟪D i d, (((O j) (φ q)) (φ p)) F⟫ -/ ring
  have s1 := inn (∑ i, B Y i)
  --> s1 : 0 ≤ ⟪∑ i, B Y i, ∑ i, B Y i⟫
  rw [sum_inner] at s1; simp only [inner_sum] at s1; rw [EE_full, b1, b2] at s1
  --> s1 : 0 ≤ ∑ i, ⟪D i d, D i d⟫ - Gt K F (drow K φ d 0) (drow K φ d 0) + Gt K F (drow K φ d Y) (drow K φ d Y) + ((EE fun i j => ⟪D i d, D j d⟫) + 2 * tr K Y J + Xt K φ F (rows K φ Y) (rows K φ Y))
  obtain ⟨σ, σ1, σ2⟩ : ∃ σ : ℝ, σ * σ = 1 ∧ |ν| * σ = ν := by
    rcases abs_choice ν with e | e
    --> e : |ν| = ν
    exacts [⟨1, by simp [e]⟩, ⟨-1, by simp [e]⟩]
  let a := fun i j => ⟪B Z i, B Z i⟫ - ∑ p ∈ range K, ∑ q ∈ range K, ⟪an2 i j F (drow K φ d Z p ⊗ₜ φ q), an2 i j F (drow K φ d Z p ⊗ₜ φ q)⟫
  have s2 := EE_nn (g := fun i j => a i j + a j i + 2 * σ * (⟪B Z i, B Z j⟫ -
      ∑ p ∈ range K, ∑ q ∈ range K, ⟪an2 i j F (drow K φ d Z p ⊗ₜ φ q), an2 i j F (φ p ⊗ₜ drow K φ d Z q)⟫)) fun i j e => by
    --> i j : Fin 10;  e : i ≠ j
    --> ⊢ 0 ≤ a i j + a j i + 2 * σ * (⟪B Z i, B Z j⟫ - ∑ p ∈ range K, ∑ q ∈ range K, ⟪(an2 i j F) (drow K φ d Z p ⊗ₜ[ℝ] φ q), (an2 i j F) (φ p ⊗ₜ[ℝ] drow K φ d Z q)⟫)
    have := (sle fun p _ => hφ.bessel j _).trans (hφ.bessel i (B Z i + σ • B Z j))
    --> this : ∑ i_1 ∈ range K, ∑ p ∈ range K, ⟪(((O j) e0) (φ p)) ((((O i) e0) (φ i_1)) (B Z i + σ • B Z j)), (((O j) e0) (φ p)) ((((O i) e0) (φ i_1)) (B Z i + σ • B Z j))⟫ ≤ ⟪B Z i + σ • B Z j, B Z i + σ • B Z j⟫
    simp only [map_add, map_smul] at this
    --> this : ∑ x ∈ range K, ∑ x_1 ∈ range K, ⟪(((O j) e0) (φ x_1)) ((((O i) e0) (φ x)) (B Z i)) + σ • (((O j) e0) (φ x_1)) ((((O i) e0) (φ x)) (B Z j)), (((O j) e0) (φ x_1)) ((((O i) e0) (φ x)) (B Z i)) + σ • (((O j) e0) (φ x_1)) ((((O i) e0) (φ x)) (B Z j))⟫ ≤ …
    rw [sc2 fun p hp q hq => by rw [b3 e p hp, O_comm e.symm, b3 e.symm q hq]] at this
    --> this : ∑ i_1 ∈ range K, ∑ j_1 ∈ range K, ⟪(an2 i j F) (drow K φ d Z i_1 ⊗ₜ[ℝ] φ j_1) + σ • (an2 j i F) (drow K φ d Z j_1 ⊗ₜ[ℝ] φ i_1), (an2 i j F) (drow K φ d Z i_1 ⊗ₜ[ℝ] φ j_1) + σ • (an2 j i F) (drow K φ d Z j_1 ⊗ₜ[ℝ] φ i_1)⟫ ≤ …
    simp only [real_inner_add_add_self, real_inner_smul_left, real_inner_smul_right, ← mul_assoc, σ1, one_mul, sum_add_distrib, ← mul_sum] at this
    have sw : ∀ u v, an2 j i F (u ⊗ₜ v) = an2 i j F (v ⊗ₜ u) := fun u v => by simp only [an2_t, O_comm e]
    simp only [a]; rw [sum_comm (f := fun p q => ⟪an2 j i F (drow K φ d Z p ⊗ₜ φ q), _⟫)]
    --> ⊢ 0 ≤ ⟪B Z i, B Z i⟫ - ∑ p ∈ range K, ∑ q ∈ range K, ⟪…, (an2 i j F) (drow K φ d Z p ⊗ₜ[ℝ] φ q)⟫ + (⟪B Z j, B Z j⟫ - ∑ y ∈ range K, ∑ x ∈ range K, ⟪(an2 j i F) (drow K φ d Z x ⊗ₜ[ℝ] φ y), (an2 j i F) (drow K φ d Z x ⊗ₜ[ℝ] φ y)⟫) + 2 * σ * (⟪B Z i, B Z j⟫ - ∑ p ∈ range K, ∑ q ∈ range K, ⟪(an2 i j F) (drow K φ d Z p ⊗ₜ[ℝ] φ q), …⟫)
    simp only [sw] at this ⊢; /-> ⊢ 0 ≤ … + (⟪B Z j, B Z j⟫ - ∑ x ∈ range K, ∑ x_1 ∈ range K, ⟪(an2 i j F) (φ x ⊗ₜ[ℝ] drow K φ d Z x_1), (an2 i j F) (φ x ⊗ₜ[ℝ] drow K φ d Z x_1)⟫) + … -/ linarith
  --> s2 : 0 ≤ EE fun i j => a i j + a j i + 2 * σ * (⟪B Z i, B Z j⟫ - ∑ p ∈ range K, ∑ q ∈ range K, ⟪(an2 i j F) (drow K φ d Z p ⊗ₜ[ℝ] φ q), (an2 i j F) (φ p ⊗ₜ[ℝ] drow K φ d Z q)⟫)
  rw [EE_add, EE_add, ← EE_swap a] at s2
  --> s2 : 0 ≤ EE a + EE a + EE fun i j => …
  simp only [a, EE_mul, EE_sub, EE_sum, ← g2_def, b2] at s2
  rw [EE_l, b1, ← Xt] at s2
  simp only [gQ_ap, sum_sub_distrib, ← mul_sum]; rw [← Gt]
  --> ⊢ 0 ≤ … + |ν| * ((9 - 0) * Gt K F (drow K φ d Z) (drow K φ d Z) - ∑ x ∈ range K, ∑ q ∈ range K, ((g2 F) (drow K φ d Z x ⊗ₜ[ℝ] φ q)) (drow K φ d Z x ⊗ₜ[ℝ] φ q)) + …
  have s1 := mul_nonneg hκ s1
  --> s1 : 0 ≤ κ * (∑ i, ⟪D i d, D i d⟫ - Gt K F (drow K φ d 0) (drow K φ d 0) + Gt K F (drow K φ d Y) (drow K φ d Y) + ((EE fun i j => ⟪D i d, D j d⟫) + 2 * tr K Y J + Xt K φ F (rows K φ Y) (rows K φ Y)))
  have s2 := mul_nonneg (abs_nonneg ν) s2
  generalize |ν| = n at *; subst σ2
  --> n : ℝ;  hZ : ∀ (p q : ℕ), κ * Y p q + n * σ * Z p q = κ * Y q p + n * σ * Z q p
  --> z : κ * tr K Y J + n * σ * tr K Z J = 0
  --> ⊢ 0 ≤ ((κ + n * σ) * EE fun i j => ⟪D i d, D j d⟫) + (κ + 9 * n) * … + … + n * … + n * σ * …
  linarith

lemma Xt_le (F a) (ν : ℝ) {w : ℕ → ℝ} (hw : ∀ p < K, 0 < w p) :
    -(|ν| * ∑ q ∈ range K, ∑ p ∈ range K, w p / w q * g2c F (φ q) (a p) (a p)) ≤ ν * Xt K φ F a a := by
  obtain ⟨σ, σ1, σ2⟩ : ∃ σ : ℝ, σ * σ = 1 ∧ |ν| * σ = ν := by
    rcases abs_choice ν with e | e
    --> e : |ν| = ν
    exacts [⟨1, by simp [e]⟩, ⟨-1, by simp [e]⟩]
  have : 0 ≤ ∑ p ∈ range K, ∑ q ∈ range K, (w p / w q * g2c F (φ q) (a p) (a p) + w q / w p * g2c F (φ p) (a q) (a q) + 2 * σ * g2 F (a p ⊗ₜ φ q) (φ p ⊗ₜ a q)) :=
    snn fun p hp => snn fun q hq => by
      --> p : ℕ;  hp : p < K;  q : ℕ;  hq : q < K
      --> ⊢ 0 ≤ … + w q / w p * ((g2c F (φ p)) (a q)) (a q) + 2 * σ * ((g2 F) (a p ⊗ₜ[ℝ] φ q)) (φ p ⊗ₜ[ℝ] a q)
      have := hw p hp; have := hw q hq
      --> this✝ : 0 < w p;  this : 0 < w q
      refine (div_nonneg ((g2_pf F).p (w p • (a p ⊗ₜ φ q) + (σ * w q) • (φ p ⊗ₜ a q))) (show 0 ≤ w p * w q by positivity)).trans_eq ?_
      --> ⊢ ((g2 F) (w p • a p ⊗ₜ[ℝ] φ q + (σ * w q) • φ p ⊗ₜ[ℝ] a q)) (w p • a p ⊗ₜ[ℝ] φ q + (σ * w q) • φ p ⊗ₜ[ℝ] a q) / (w p * w q) = …
      simp only [map_add, map_smul, LinearMap.add_apply, LinearMap.smul_apply, smul_eq_mul, g2c, LinearMap.compl₁₂_apply, LinearMap.flip_apply, TensorProduct.mk_apply]
      --> ⊢ (w p * (w p * ((g2 F) (a p ⊗ₜ[ℝ] φ q)) (a p ⊗ₜ[ℝ] φ q) + σ * w q * ((g2 F) (φ p ⊗ₜ[ℝ] a q)) (a p ⊗ₜ[ℝ] φ q)) + σ * w q * (w p * … + σ * w q * ((g2 F) (φ p ⊗ₜ[ℝ] a q)) (φ p ⊗ₜ[ℝ] a q))) / (w p * w q) = w p / w q * ((g2 F) (a p ⊗ₜ[ℝ] φ q)) (a p ⊗ₜ[ℝ] φ q) + w q / w p * ((g2 F) (a q ⊗ₜ[ℝ] φ p)) (a q ⊗ₜ[ℝ] φ p) + 2 * σ * ((g2 F) (a p ⊗ₜ[ℝ] φ q)) (φ p ⊗ₜ[ℝ] a q)
      rw [g2_swap F (φ p) (a q) (φ p), (g2_pf F).s (φ p ⊗ₜ _)]; field_simp
      --> ⊢ w p * (… + σ * w q * …) + σ * w q * (w p * … + σ * w q * ((g2 F) (a q ⊗ₜ[ℝ] φ p)) (a q ⊗ₜ[ℝ] φ p)) = w p ^ 2 * ((g2 F) (a p ⊗ₜ[ℝ] φ q)) (a p ⊗ₜ[ℝ] φ q) + w q ^ 2 * ((g2 F) (a q ⊗ₜ[ℝ] φ p)) (a q ⊗ₜ[ℝ] φ p) + w p * σ * w q * ((g2 F) (a p ⊗ₜ[ℝ] φ q)) (φ p ⊗ₜ[ℝ] a q) * 2
      linear_combination (w q ^ 2 * g2 F (a q ⊗ₜ φ p) (a q ⊗ₜ φ p)) * σ1
  simp only [sum_add_distrib, ← mul_sum] at this
  --> this : 0 ≤ ∑ x ∈ range K, ∑ x_1 ∈ range K, w x / w x_1 * ((g2c F (φ x_1)) (a x)) (a x) + ∑ x ∈ range K, ∑ x_1 ∈ range K, w x_1 / w x * ((g2c F (φ x)) (a x_1)) (a x_1) + 2 * σ * ∑ i ∈ range K, ∑ i_1 ∈ range K, ((g2 F) (a i ⊗ₜ[ℝ] φ i_1)) (φ i ⊗ₜ[ℝ] a i_1)
  rw [sum_comm, ← Xt] at this
  --> this : 0 ≤ ∑ y ∈ range K, ∑ x ∈ range K, w x / w y * ((g2c F (φ y)) (a x)) (a x) + … + 2 * σ * Xt K φ F a a
  have := mul_nonneg (abs_nonneg ν) this
  --> this : 0 ≤ |ν| * (… + 2 * σ * Xt K φ F a a)
  generalize |ν| = n at *; subst σ2
  --> n : ℝ
  --> this : 0 ≤ n * (∑ y ∈ range K, ∑ x ∈ range K, w x / w y * ((g2c F (φ y)) (a x)) (a x) + ∑ x ∈ range K, ∑ x_1 ∈ range K, w x_1 / w x * ((g2c F (φ x)) (a x_1)) (a x_1) + 2 * σ * Xt K φ F a a)
  --> ⊢ -(n * ∑ q ∈ range K, ∑ p ∈ range K, w p / w q * ((g2c F (φ q)) (a p)) (a p)) ≤ n * σ * Xt K φ F a a
  linarith

/-! ### The long-range repulsion -/
lemma wpoint {s} (hs : 0 < s) (n) (z : ℕ → X) (x : Cfg) (f : ℝ) (y : ℕ → ℝ) :
    2 * ∑ m ∈ range n, y m * (f * ∑ i, NG s (z m) (x i)) - Qf n (fun m k => nd s (qq (z m) (z k))) y
      ≤ (10 * nd s 0 + EE fun i j => nd s (qq (x i) (x j))) * (f * f) := by
  have h := half_pos hs
  --> h : 0 < s / 2
  have := ip_nn (f • ∑ i, NG (s / 2) (x i) - lc n y fun m => NG (s / 2) (z m))
  --> this : 0 ≤ (ip (f • ∑ i, NG (s / 2) (x i) - lc n y fun m => NG (s / 2) (z m))) (f • ∑ i, NG (s / 2) (x i) - lc n y fun m => NG (s / 2) (z m))
  simp only [map_sub, LinearMap.sub_apply, lclc] at this
  --> this : 0 ≤ (ip (f • ∑ i, NG (s / 2) (x i))) (f • ∑ i, NG (s / 2) (x i)) - (ip (lc n y fun m => NG (s / 2) (z m))) (f • ∑ i, NG (s / 2) (x i)) - ((ip (f • ∑ i, NG (s / 2) (x i))) (lc n y fun m => NG (s / 2) (z m)) - Qf n (fun i j => (ip (NG (s / 2) (z i))) (NG (s / 2) (z j))) y)
  rw [ip_comm (lc _ _ _), lcr] at this
  --> this : 0 ≤ … - ∑ i ∈ range n, y i * (ip (f • ∑ i, NG (s / 2) (x i))) (NG (s / 2) (z i)) - (∑ i ∈ range n, y i * (ip (f • ∑ i, NG (s / 2) (x i))) (NG (s / 2) (z i)) - …)
  simp only [map_smul, LinearMap.smul_apply, BilinForm.sum_left] at this
  --> this : 0 ≤ f • f • ∑ i, (ip (NG (s / 2) (x i))) (∑ i, NG (s / 2) (x i)) - ∑ x_1 ∈ range n, y x_1 * f • ∑ i, (ip (NG (s / 2) (x i))) (NG (s / 2) (z x_1)) - (∑ x_1 ∈ range n, y x_1 * f • ∑ i, (ip (NG (s / 2) (x i))) (NG (s / 2) (z x_1)) - …)
  simp only [map_sum, NG_ip h h, add_halves, smul_eq_mul] at this
  --> this : 0 ≤ f * (f * ∑ x_1, ∑ x_2, nd s (qq (x x_1) (x x_2))) - ∑ x_1 ∈ range n, y x_1 * (f * ∑ x_2, nd s (qq (x x_2) (z x_1))) - (∑ x_1 ∈ range n, y x_1 * (f * ∑ x_2, nd s (qq (x x_2) (z x_1))) - Qf n (fun i j => nd s (qq (z i) (z j))) y)
  rw [EE_full, sum_congr rfl (g := fun _ : Fin 10 => nd s 0) (by simp [qq])] at this
  --> this : 0 ≤ f * (f * (∑ x, nd s 0 + EE fun x_1 x_2 => nd s (qq (x x_1) (x x_2)))) - … - …
  simp only [sum_const, card_univ, Fintype.card_fin, nsmul_eq_mul, Nat.cast_ofNat] at this
  --> this : 0 ≤ f * (f * (10 * nd s 0 + …)) - … - …
  simp only [NG_ap hs]; /-> ⊢ 2 * ∑ x_1 ∈ range n, y x_1 * (f * ∑ x_2, nd s (qq (x x_2) (z x_1))) - … ≤ … -/ linarith

lemma ON.wtrick (hφ : ON K φ) (F : V) {n} {f : ℕ → Sz} {G : ℕ → ℕ → ℝ} {w : Cfg → ℝ} {W : ℝ} (hw : HasI (fun _ => 1) w W)
    (H : ∀ x (y : ℕ → ℝ), 2 * ∑ m ∈ range n, y m * (F x * ∑ i, f m (x i)) - Qf n G y ≤ w x)
    (c : ℕ → ℝ) {A : ℕ → ℕ → ℕ → ℝ} (hA : ∀ m p q, A m p q = -A m q p) :
    2 * ∑ m ∈ range n, (c m * den F (f m) + tr K (A m) fun p q => g1 F (mu (f m) (φ p)) (φ q))
      - tr n G (fun m k => c m * c k * ⟪F, F⟫ + (Gt K F (rows K φ (A m)) (rows K φ (A k)) + Xt K φ F (rows K φ (A m)) (rows K φ (A k)))) ≤ W := by
  let Y := fun m => c m • F + ∑ j, Om K φ (A m) j F
  have := (((HasI.sum (range n) fun m => HasI.sum univ fun i => hasI1 (Mlt i (f m) F) (Y m)).mul 2).sub
    (HasI.sum (range n) fun m => HasI.sum (range n) fun k => (hasI1 (Y m) (Y k)).mul (G m k))).le hw (fun _ => zero_le_one) fun x =>
      le_trans (le_of_eq (by
        --> x : Cfg
        --> ⊢ 2 * ∑ i ∈ range n, ∑ i_1, (((Mlt i_1) (f i)) F) x * (Y i) x - ∑ i ∈ range n, ∑ i_1 ∈ range n, G i i_1 * ((Y i) x * (Y i_1) x) = 2 * ∑ m ∈ range n, (Y m) x * (F x * ∑ i, (f m) (x i)) - Qf n G fun m => (Y m) x
        rw [Qf_tr]; congr 2; simp only [Mlt_ap, mul_sum]; exact sc fun _ _ => sum_congr rfl fun _ _ => by ring)) (H x fun m => Y m x)
  --> this : 2 * ∑ i ∈ range n, ∑ i_1, ⟪((Mlt i_1) (f i)) F, Y i⟫ - ∑ i ∈ range n, ∑ i_1 ∈ range n, G i i_1 * ⟪Y i, Y i_1⟫ ≤ W
  refine le_trans (le_of_eq ?_) this
  --> ⊢ … = 2 * ∑ i ∈ range n, ∑ i_1, ⟪((Mlt i_1) (f i)) F, Y i⟫ - ∑ i ∈ range n, ∑ i_1 ∈ range n, G i i_1 * ⟪Y i, Y i_1⟫
  have ma : ∀ i w (A B : V), ⟪Mlt i w A, B⟫ = ⟪A, Mlt i w B⟫ := fun i w A B => by simp only [Dm.inner, Mlt_ap, mul_assoc, mul_left_comm]
  congr 1
  --> ⊢ 2 * ∑ m ∈ range n, (c m * (den F) (f m) + tr K (A m) fun p q => ((g1 F) ((mu (f m)) (φ p))) (φ q)) = 2 * ∑ i ∈ range n, ∑ i_1, ⟪((Mlt i_1) (f i)) F, Y i⟫
  · congr 1; refine sc fun m _ => ?_
    --> m : ℕ;  x✝ : m < n  ⊢ … = ∑ i, ⟪((Mlt i) (f m)) F, Y m⟫
    simp only [g1_def, tr_sumr, den_ap, mul_sum, ← sum_add_distrib]
    --> ⊢ ∑ x, (c m * ⟪F, ((Mlt x) (f m)) F⟫ + tr K (A m) fun i j => ⟪(((O x) e0) ((mu (f m)) (φ i))) F, (((O x) e0) (φ j)) F⟫) = ∑ i, ⟪((Mlt i) (f m)) F, Y m⟫
    refine sum_congr rfl fun i _ => ?_
    --> i : Fin 10;  x✝ : i ∈ univ
    --> ⊢ (c m * ⟪F, ((Mlt i) (f m)) F⟫ + tr K (A m) fun i_1 j => ⟪(((O i) e0) ((mu (f m)) (φ i_1))) F, (((O i) e0) (φ j)) F⟫) = ⟪((Mlt i) (f m)) F, Y m⟫
    rw [inner_add_right, real_inner_smul_right, ma, inner_sum, sum_eq_single_of_mem i (mem_univ _), in_Om]
    --> ⊢ … = c m * ⟪F, ((Mlt i) (f m)) F⟫ + tr K (A m) fun p q => ⟪((Mlt i) (f m)) F, (((O i) (φ p)) (φ q)) F⟫
    · congr 1; refine tr_congr' _ fun p _ q _ => ?_
      --> p : ℕ;  x✝¹ : p < K;  q : ℕ;  x✝ : q < K
      --> ⊢ ⟪(((O i) e0) ((mu (f m)) (φ p))) F, (((O i) e0) (φ q)) F⟫ = ⟪((Mlt i) (f m)) F, (((O i) (φ p)) (φ q)) F⟫
      rw [ma, ← in_O]; congr 1; ext x; /-> x : Cfg  ⊢ ((((O i) ((mu (f m)) (φ p))) (φ q)) F) x = (((Mlt i) (f m)) ((((O i) (φ p)) (φ q)) F)) x -/ simp only [Mlt_ap, O_ap, mu_ap, mul_assoc]
    --> ⊢ ∀ b ∈ univ, b ≠ i → ⟪((Mlt i) (f m)) F, Om K φ (A m) b F⟫ = 0
    intro j _ e
    --> j : Fin 10;  a✝ : j ∈ univ;  e : j ≠ i  ⊢ ⟪((Mlt i) (f m)) F, Om K φ (A m) j F⟫ = 0
    rw [in_Om]; refine tr_anti fun p q => ?_
    --> p q : ℕ
    --> ⊢ A m p q * ⟪((Mlt i) (f m)) F, (((O j) (φ p)) (φ q)) F⟫ = -(A m q p * ⟪((Mlt i) (f m)) F, (((O j) (φ q)) (φ p)) F⟫)
    rw [hA, neg_mul, real_inner_comm, O_adj, ma]; congr 3; ext x
    --> x : Cfg
    --> ⊢ ((((O j) (φ q)) (φ p)) (((Mlt i) (f m)) F)) x = (((Mlt i) (f m)) ((((O j) (φ q)) (φ p)) F)) x
    simp only [Mlt_ap, O_ap, update_of_ne e.symm, mul_left_comm _ (f m _), integral_const_mul]
  --> ⊢ (tr n G fun m k => c m * c k * ⟪F, F⟫ + (Gt K F (rows K φ (A m)) (rows K φ (A k)) + Xt K φ F (rows K φ (A m)) (rows K φ (A k)))) = ∑ i ∈ range n, ∑ i_1 ∈ range n, G i i_1 * ⟪Y i, Y i_1⟫
  · refine sc2 fun m _ k _ => ?_
    --> m : ℕ;  x✝¹ : m < n;  k : ℕ;  x✝ : k < n  ⊢ G m k * (fun m k => …) m k = G m k * ⟪Y m, Y k⟫
    have z : ∀ m, ⟪F, ∑ j, Om K φ (A m) j F⟫ = 0 := fun m => by
      --> x✝¹ : m✝ < n  ⊢ ⟪F, ∑ j, Om K φ (A m) j F⟫ = 0
      rw [inner_sum]; refine sum_eq_zero fun j _ => ?_
      --> j : Fin 10;  x✝ : j ∈ univ  ⊢ ⟪F, Om K φ (A m) j F⟫ = 0
      rw [in_Om]; /-> ⊢ (tr K (A m) fun p q => ⟪F, (((O j) (φ p)) (φ q)) F⟫) = 0 -/ exact tr_anti fun p q => by rw [hA, neg_mul, real_inner_comm, O_adj]
    simp only [Y, inner_add_left, inner_add_right, real_inner_smul_left, real_inner_smul_right, real_inner_comm F (∑ _, _), z]
    --> ⊢ G m k * (c m * c k * ⟪F, F⟫ + …) = G m k * (c k * (c m * ⟪F, F⟫) + c k * 0 + (c m * 0 + ⟪∑ j, Om K φ (A m) j F, ∑ j, Om K φ (A k) j F⟫))
    rw [sum_inner]; simp only [inner_sum]; rw [EE_full, hφ.Om1, Om2]; /-> ⊢ … = G m k * (c k * (c m * ⟪F, F⟫) + c k * 0 + (c m * 0 + (Gt K F (rows K φ (A m)) (rows K φ (A k)) + Xt K φ F (rows K φ (A m)) (rows K φ (A k))))) -/ ring
end

/-! ### The problem's energy -/
def dpart (ψ : Cfg → ℝ) (i : Fin 10) (d : ℕ) (x : Cfg) : ℝ := fderiv ℝ ψ x (Pi.single i (ev d))
lemma dpart_sl {ψ : Cfg → ℝ} (h : Differentiable ℝ ψ) {i x} {f : Sz} (hf : ∀ y, f y = ψ (update x i y)) (d y) : dpart ψ i d (update x i y) = dd d f y := by
  refine (dd_eq ?_).symm
  --> ⊢ HasDerivAt (fun t => f (y + t • ev d)) (dpart ψ i d (update x i y)) 0
  have := (h (update x i y)).hasFDerivAt.hasLineDerivAt (Pi.single i (ev d))
  --> this : HasLineDerivAt ℝ ψ ((fderiv ℝ ψ (update x i y)) (Pi.single i (ev d))) (update x i y) (Pi.single i (ev d))
  refine HasDerivAt.congr_of_eventuallyEq this (.of_forall fun t => ?_)
  --> t : ℝ  ⊢ (fun t => f (y + t • ev d)) t = (fun t => ψ (update x i y + t • Pi.single i (ev d))) t
  simp only [hf]; congr 1; funext k; /-> k : Fin 10  ⊢ update x i (y + t • ev d) k = (update x i y + t • Pi.single i (ev d)) k -/ by_cases e : k = i <;> simp [e]

lemma dom_cs {ψ : Cfg → ℝ} (h : Continuous ψ) (c : HasCompactSupport ψ) : Dom ψ := by
  obtain ⟨C, hC⟩ := (h.mul (g := fun x : Cfg => ∏ i, (1 + ‖x i‖) ^ 4) (by fun_prop)).bounded_above_of_compact_support c.mul_right
  --> C : ℝ;  hC : ∀ (x : Cfg), ‖(ψ * fun x => ∏ i, (1 + ‖x i‖) ^ 4) x‖ ≤ C
  refine ⟨h.measurable, C, (norm_nonneg _).trans (hC 0), fun x => ?_⟩
  --> x : Cfg  ⊢ |ψ x| ≤ C * ρ x
  show _ ≤ _ * ∏ i, _⁻¹
  --> ⊢ |ψ x| ≤ C * ∏ i, ((1 + ‖x i‖) ^ 4)⁻¹
  rw [prod_inv_distrib, le_mul_inv_iff₀ (by positivity)]
  --> ⊢ |ψ x| * ∏ x_1, (1 + ‖x x_1‖) ^ 4 ≤ C
  refine le_trans ?_ (hC x)
  --> ⊢ |ψ x| * ∏ x_1, (1 + ‖x x_1‖) ^ 4 ≤ ‖(ψ * fun x => ∏ i, (1 + ‖x i‖) ^ 4) x‖
  rw [Pi.mul_apply, norm_mul]; /-> ⊢ |ψ x| * ∏ x_1, (1 + ‖x x_1‖) ^ 4 ≤ ‖ψ x‖ * ‖∏ i, (1 + ‖x i‖) ^ 4‖ -/ exact mul_le_mul_of_nonneg_left (le_abs_self _) (abs_nonneg _)

lemma ex_Smo {ψ : Cfg → ℝ} (h : ContDiff ℝ (⊤ : ℕ∞) ψ) (c : HasCompactSupport ψ) : ∃ (F : V) (D : Fin 10 → ℕ → V), ψ = F ∧ (∀ i d, dpart ψ i d = D i d) ∧ Smo F D := by
  refine ⟨Dm.mk ψ (dom_cs h.continuous c), fun i d => Dm.mk (dpart ψ i d)
    (dom_cs ((h.continuous_fderiv (by simp)).clm_apply continuous_const) (c.fderiv_apply ℝ _)), rfl, fun _ _ => rfl, fun i x => ?_⟩
  --> i : Fin 10;  x : Fin 10 → X
  --> ⊢ ∃ f, sl (Dm.mk ψ ⋯) x i = io f ∧ ∀ (d : ℕ), sl ((fun i d => Dm.mk (dpart ψ i d) ⋯) i d) x i = io ((dd d) f)
  refine ⟨(c.comp_isClosedEmbedding (isClosedEmbedding_update x i)).toSchwartzMap (h.comp (contDiff_update _ x i)), rfl, fun d => ?_⟩
  --> d : ℕ  ⊢ sl ((fun i d => Dm.mk (dpart ψ i d) ⋯) i d) x i = io ((dd d) (⋯.toSchwartzMap ⋯))
  ext y; /-> y : X  ⊢ (sl ((fun i d => Dm.mk (dpart ψ i d) ⋯) i d) x i) y = (io ((dd d) (⋯.toSchwartzMap ⋯))) y -/ exact dpart_sl (h.differentiable (by simp)) (fun _ => rfl) d y

lemma EE_Iio {f : Fin 10 → Fin 10 → ℝ} (h : ∀ i j, f i j = f j i) : ∑ i, ∑ j ∈ Iio i, f i j = 1 / 2 * EE f := by
  have : EE f = ∑ i, ∑ j ∈ Iio i, f i j + ∑ i, ∑ j ∈ Ioi i, f i j := by
    rw [← sum_add_distrib]; refine sum_congr rfl fun i _ => ?_
    --> i : Fin 10;  x✝ : i ∈ univ  ⊢ ∑ j ∈ univ.erase i, f i j = ∑ j < i, f i j + ∑ j > i, f i j
    rw [← sum_union (disjoint_Ioi_Iio i).symm]; congr 1; ext; /-> ⊢ a✝ ∈ univ.erase i ↔ a✝ ∈ Iio i ∪ Ioi i -/ simp
  rw [this, sum_comm' (t := Ioi) (t' := univ) (s' := Iio) (by simp), sum_congr rfl fun i _ => sum_congr rfl fun j _ => h i j]; /-> ⊢ ∑ i, ∑ j < i, f j i = 1 / 2 * (∑ i, ∑ j < i, f j i + ∑ y, ∑ x < y, f x y) -/ ring

lemma HasI.ee {f : Fin 10 → Fin 10 → Cfg → ℝ} {a : Fin 10 → Fin 10 → ℝ} (h : ∀ i j, i ≠ j → HasI (fun _ => 1) (f i j) (a i j)) :
    HasI (fun _ => 1) (fun x => EE fun i j => f i j x) (EE a) := by
  refine HasI.sum _ fun i => ?_
  --> i : Fin 10
  --> ⊢ HasI (fun x => 1) (fun x => ∑ j ∈ univ.erase i, (fun i j => f i j x) i j) (∑ j ∈ univ.erase i, a i j)
  simp only [← sum_attach (univ.erase i)]
  --> ⊢ HasI (fun x => 1) (fun x => ∑ x_1 ∈ (univ.erase i).attach, f i (↑x_1) x) (∑ x ∈ (univ.erase i).attach, a i ↑x)
  exact HasI.sum _ fun j => h i j.1 (ne_of_mem_erase j.2).symm

def nucZ (A : ℕ) : ℝ := (nuclei.getD A 0).1
def nucR (A : ℕ) : X := (nuclei.getD A 0).2
def PE (F G : V) : ℝ := 1 / 2 * EE (fun i j => wf (fun x => cou (x i - x j)) F G) - ∑ i, ∑ A ∈ range 7, nucZ A * wf (fun x => cou (x i - nucR A)) F G

lemma hasI_PE (F G : V) : HasI (fun _ => 1) (fun x => coulomb nuclei x * (F x * G x)) (PE F G) := by
  have := ((HasI.ee fun i j e => (ker_cou.pot2 e).hasI F G).mul (1 / 2)).sub
    (HasI.sum univ fun i => HasI.sum (range 7) fun A => ((ker_cou.pot1 i (nucR A)).hasI F G).mul (nucZ A))
  --> this : HasI (fun x => 1) (fun x => (1 / 2 * EE fun i j => cou (x i - x j) * (F x * G x)) - ∑ i, ∑ i_1 ∈ range 7, nucZ i_1 * (cou (x i - nucR i_1) * (F x * G x))) ((1 / 2 * EE fun i j => wf (fun x => cou (x i - x j)) F G) - ∑ i, ∑ i_1 ∈ range 7, nucZ i_1 * wf (fun x => cou (x i - nucR i_1)) F G)
  convert! this using 2 with x
  --> x : Fin 10 → Space
  --> ⊢ coulomb nuclei x * (F x * G x) = (1 / 2 * EE fun i j => cou (x i - x j) * (F x * G x)) - ∑ i, ∑ i_1 ∈ range 7, nucZ i_1 * (cou (x i - nucR i_1) * (F x * G x))
  generalize F x * G x = t
  --> t : ℝ
  --> ⊢ coulomb nuclei x * t = (1 / 2 * EE fun i j => cou (x i - x j) * t) - ∑ i, ∑ i_1 ∈ range 7, nucZ i_1 * (cou (x i - nucR i_1) * t)
  rw [coulomb, sum_sub_distrib, EE_Iio fun i j => by rw [norm_sub_rev], sub_mul]; congr 1
  --> ⊢ (1 / 2 * EE fun x_1 j => 1 / ‖x x_1 - x j‖) * t = 1 / 2 * EE fun i j => cou (x i - x j) * t
  · simp only [mul_comm _ t, EE_mul, cou]; /-> ⊢ t * (1 / 2 * EE fun x_1 j => 1 / ‖x x_1 - x j‖) = 1 / 2 * (t * EE fun i j => 1 / ‖x i - x j‖) -/ ring
  --> ⊢ (∑ x_1, (List.map (fun n => n.1 / ‖x x_1 - n.2‖) nuclei).sum) * t = …
  · rw [sum_mul]; refine sum_congr rfl fun i _ => ?_
    --> i : Fin 10;  x✝ : i ∈ univ  ⊢ (List.map (fun n => n.1 / ‖x i - n.2‖) nuclei).sum * t = …
    simp [sum_range_succ, nucZ, nucR, nuclei, cou]; ring

lemma hasI_energy {F : V} {D : Fin 10 → ℕ → V} (h : ∀ i d, dpart F i d = D i d) :
    HasI (fun _ => 1) (fun x => kinetic (fun _ => 1) F x + (coulomb nuclei x + nuclearRepulsion nuclei) * F x ^ 2) (1 / 2 * KE D + PE F F + nuclearRepulsion nuclei * ⟪F, F⟫) := by
  have := (((HasI.sum univ fun i => HasI.sum (range 3) fun d => hasI1 (D i d) (D i d)).mul (1 / 2)).add (hasI_PE F F)).add ((hasI1 F F).mul (nuclearRepulsion nuclei))
  --> this : HasI (fun x => 1) (fun x => 1 / 2 * ∑ i, ∑ i_1 ∈ range 3, (D i i_1) x * (D i i_1) x + coulomb nuclei x * (F x * F x) + nuclearRepulsion nuclei * (F x * F x)) (1 / 2 * ∑ i, ∑ i_1 ∈ range 3, ⟪D i i_1, D i i_1⟫ + PE F F + nuclearRepulsion nuclei * ⟪F, F⟫)
  convert! this using 2 with x
  --> x : Fin 10 → Space
  --> ⊢ … = 1 / 2 * ∑ i, ∑ i_1 ∈ range 3, (D i i_1) x * (D i i_1) x + coulomb nuclei x * (F x * F x) + nuclearRepulsion nuclei * (F x * F x)
  simp only [kinetic, sum_fi, ← h, dpart, ev, ← sum_div, sq]; /-> ⊢ (∑ i, ∑ d ∈ range 3, (fderiv ℝ (⇑F) x) (Pi.single i (EuclideanSpace.single (fi d) 1)) * (fderiv ℝ (⇑F) x) (Pi.single i (EuclideanSpace.single (fi d) 1))) / (2 * 1) + … * (F x * F x) = 1 / 2 * ∑ x_1, ∑ x_2 ∈ range 3, (fderiv ℝ (⇑F) x) (Pi.single x_1 (EuclideanSpace.single (fi x_2) 1)) * (fderiv ℝ (⇑F) x) (Pi.single x_1 (EuclideanSpace.single (fi x_2) 1)) + coulomb nuclei x * (F x * F x) + … -/ ring

lemma momentum_eq {ψ : Cfg → ℝ} {D : Fin 10 → ℕ → V} (h : ∀ i d, dpart ψ i d = D i d) :
    momentumCorrelation ψ = 1 / 2 * ∑ d ∈ range 3, EE fun i j => ⟪D i d, D j d⟫ := by
  rw [← EE_sum, ((HasI.ee fun i j _ => HasI.sum (range 3) fun d => hasI1 (D i d) (D j d)).mul (1 / 2)).2, momentumCorrelation]
  --> ⊢ ∫ (x : Fin 10 → Space), ∑ i, ∑ j < i, ∑ k, (fderiv ℝ ψ x) (Pi.single i (EuclideanSpace.single k 1)) * (fderiv ℝ ψ x) (Pi.single j (EuclideanSpace.single k 1)) = ∫ (x : Cfg), (fun x => 1) x * (fun x => 1 / 2 * EE fun i j => ∑ i_1 ∈ range 3, (D i i_1) x * (D j i_1) x) x
  congr 1; funext x
  --> x : Fin 10 → Space
  --> ⊢ ∑ i, ∑ j < i, ∑ k, (fderiv ℝ ψ x) (Pi.single i (EuclideanSpace.single k 1)) * (fderiv ℝ ψ x) (Pi.single j (EuclideanSpace.single k 1)) = (fun x => 1) x * (fun x => 1 / 2 * EE fun i j => ∑ i_1 ∈ range 3, (D i i_1) x * (D j i_1) x) x
  rw [EE_Iio fun i j => by simp only [mul_comm]]
  --> ⊢ (1 / 2 * EE fun i j => …) = …
  simp only [sum_fi, ← h, dpart, ev, one_mul]
end Sol
end
noncomputable section
namespace Sol
open Finset Function
open LinearMap (BilinForm)
local notation "⟪" x ", " y "⟫" => inner ℝ x y
local notation "π" => Real.pi
open Wt Filter Topology

/-! ### Cutting off a trial function -/
abbrev Mol := molecule 10 5 nuclei

lemma energy_eq {F : V} {D : Fin 10 → ℕ → V} (h : ∀ i d, dpart F i d = D i d) :
    Mol.energy F = 1 / 2 * KE D + PE F F + nuclearRepulsion nuclei * ⟪F, F⟫ := by
  rw [(hasI_energy h).2]; simp only [one_mul]; /-> ⊢ Mol.energy ⇑F = ∫ (x : Fin 10 → Space), kinetic (fun x => 1) (⇑F) x + (coulomb nuclei x + nuclearRepulsion nuclei) * F x ^ 2 -/ rfl

lemma ground_le (hb : BddBelow (Mol.energy '' {ψ | Mol.IsState ψ})) {F : V} {D : Fin 10 → ℕ → V} (hs : ContDiff ℝ (⊤ : ℕ∞) F)
    (hD : ∀ i d, dpart F i d = D i d) (hp : Pauli 5 F) (hn : 0 < ⟪F, F⟫) :
    (∃ ψ, Mol.IsState ψ) ∧ Mol.groundEnergy ≤ Mol.energy F / ⟪F, F⟫ := by
  obtain ⟨χ, c1, c2, c3, c4⟩ : ∃ χ : Cfg → ℝ, ContDiff ℝ (⊤ : ℕ∞) χ ∧ HasCompactSupport χ ∧ χ 0 = 1 ∧ ∀ x (σ : Equiv.Perm (Fin 10)), χ (x ∘ σ) = χ x := by
    let b : ContDiffBump (0 : X) := ⟨1, 2, one_pos, one_lt_two⟩
    refine ⟨fun x => ∏ i, b (x i), contDiff_prod fun i _ => b.contDiff.comp (contDiff_apply _ _ i),
      .intro (isCompact_univ_pi fun _ => b.hasCompactSupport) fun x hx => ?_, ?_, fun x σ => Equiv.prod_comp σ fun i => b (x i)⟩
    --> x : Cfg;  hx : x ∉ Set.univ.pi fun x => tsupport ↑b  ⊢ ∏ i, ↑b (x i) = 0
    · simp only [Set.mem_univ_pi, not_forall] at hx
      --> hx : ∃ x_1, x x_1 ∉ tsupport ↑b
      obtain ⟨i, hi⟩ := hx
      --> i : Fin 10;  hi : x i ∉ tsupport ↑b
      exact prod_eq_zero (mem_univ i) (image_eq_zero_of_notMem_tsupport hi)
    --> ⊢ (fun x => ∏ i, ↑b (x i)) 0 = 1
    · exact prod_eq_one fun i _ => b.one_of_mem_closedBall (by simp [b])
  obtain ⟨C, hC⟩ := c1.continuous.bounded_above_of_compact_support c2
  --> C : ℝ;  hC : ∀ (x : Cfg), ‖χ x‖ ≤ C
  have cd : ∀ i d, Continuous (dpart χ i d) := fun i d => (c1.continuous_fderiv (by simp)).clm_apply continuous_const
  choose C' hC' using fun i d => (cd i d).bounded_above_of_compact_support (c2.fderiv_apply ℝ _)
  --> C' : Fin 10 → ℕ → ℝ;  hC' : ∀ (i : Fin 10) (d : ℕ) (x : Cfg), ‖dpart χ i d x‖ ≤ C' i d
  have cc := c1.continuous
  --> cc : Continuous χ
  have lim : ∀ (f g : ℝ → Cfg → ℝ) (A B : ℝ) (w : Cfg → ℝ), Continuous (uncurry f) → Continuous (uncurry g) → (∀ t x, ‖f t x‖ ≤ A) → (∀ t x, ‖g t x‖ ≤ B) → Integrable w →
      ∃ I : ℝ → ℝ, Continuous I ∧ ∀ t, HasI (fun _ => 1) (fun x => f t x * g t x * w x) (I t) := fun f g A B w hf hg a b hw => by
    --> f g : ℝ → Cfg → ℝ;  A B : ℝ;  w : Cfg → ℝ;  hf : Continuous (uncurry f);  hg : Continuous (uncurry g)
    --> a : ∀ (t : ℝ) (x : Cfg), ‖f t x‖ ≤ A;  b : ∀ (t : ℝ) (x : Cfg), ‖g t x‖ ≤ B;  hw : Integrable w volume
    --> ⊢ ∃ I, Continuous I ∧ ∀ (t : ℝ), HasI (fun x => 1) (fun x => f t x * g t x * w x) (I t)
    have m : ∀ t, AEStronglyMeasurable (fun x => f t x * g t x) volume := fun t => ((hf.uncurry_left t).mul (hg.uncurry_left t)).aestronglyMeasurable
    refine ⟨fun t => ∫ x, f t x * g t x * w x, continuous_of_dominated (fun t => (m t).mul hw.1)
      (fun t => .of_forall fun x => norm_mul_le_of_le (norm_mul_le_of_le (a t x) (b t x)) le_rfl) (hw.norm.const_mul _)
      (.of_forall fun x => ((hf.uncurry_right x).mul (hg.uncurry_right x)).mul continuous_const), fun t => ?_⟩
    --> t : ℝ
    --> ⊢ HasI (fun x => 1) (fun x => f t x * g t x * w x) ((fun t => ∫ (x : Cfg), f t x * g t x * w x) t)
    simp only [HasI, one_mul, and_true]
    --> ⊢ Integrable (fun x => f t x * g t x * w x) volume
    exact hw.bdd_mul (m t) (.of_forall fun x => norm_mul_le_of_le (a t x) (b t x))
  --> lim : ∀ (f g : ℝ → Cfg → ℝ) (A B : ℝ) (w : Cfg → ℝ), Continuous (uncurry f) → Continuous (uncurry g) → (∀ (t : ℝ) (x : Cfg), ‖f t x‖ ≤ A) → (∀ (t : ℝ) (x : Cfg), ‖g t x‖ ≤ B) → Integrable w volume → ∃ I, Continuous I ∧ ∀ (t : ℝ), HasI (fun x => 1) (fun x => f t x * g t x * w x) (I t)
  have E := hasI_energy hD
  --> E : HasI (fun x => 1) (fun x => kinetic (fun x => 1) (⇑F) x + (coulomb nuclei x + nuclearRepulsion nuclei) * F x ^ 2) (1 / 2 * KE D + PE F F + nuclearRepulsion nuclei * ⟪F, F⟫)
  simp only [HasI, one_mul] at E
  --> E : Integrable … volume ∧ 1 / 2 * KE D + PE F F + nuclearRepulsion nuclei * ⟪F, F⟫ = ∫ (x : Fin 10 → Space), kinetic (fun x => 1) (⇑F) x + (coulomb nuclei x + nuclearRepulsion nuclei) * F x ^ 2
  have l0 := fun w => lim (fun t x => χ (t • x)) (fun t x => χ (t • x)) C C w (by fun_prop) (by fun_prop) (fun _ _ => hC _) fun _ _ => hC _
  --> l0 : ∀ (w : Cfg → ℝ), Integrable w volume → ∃ I, Continuous I ∧ ∀ (t : ℝ), HasI (fun x => 1) (fun x => χ (t • x) * χ (t • x) * w x) (I t)
  obtain ⟨N, N1, N2⟩ := l0 _ (F.int F)
  --> N : ℝ → ℝ;  N1 : Continuous N
  --> N2 : ∀ (t : ℝ), HasI (fun x => 1) (fun x => χ (t • x) * χ (t • x) * (F x * F x)) (N t)
  obtain ⟨I, I1, I2⟩ := l0 _ E.1
  --> I : ℝ → ℝ;  I1 : Continuous I
  --> I2 : ∀ (t : ℝ), HasI (fun x => 1) (fun x => χ (t • x) * χ (t • x) * (kinetic (fun x => 1) (⇑F) x + (coulomb nuclei x + nuclearRepulsion nuclei) * F x ^ 2)) (I t)
  choose J J1 J2 using fun i d => lim (fun t x => χ (t • x)) (fun t x => dpart χ i d (t • x)) C (C' i d) _ (by fun_prop) (by fun_prop) (fun _ _ => hC _) (fun _ _ => hC' ..) (F.int (D i d))
  --> J : Fin 10 → ℕ → ℝ → ℝ;  J1 : ∀ (i : Fin 10) (d : ℕ), Continuous (J i d)
  --> J2 : ∀ (i : Fin 10) (d : ℕ) (t : ℝ), HasI (fun x => 1) (fun x => χ (t • x) * dpart χ i d (t • x) * (F x * (D i d) x)) (J i d t)
  choose L L1 L2 using fun i d => lim (fun t x => dpart χ i d (t • x)) (fun t x => dpart χ i d (t • x)) (C' i d) (C' i d) _ (by fun_prop) (by fun_prop) (fun _ _ => hC' ..) (fun _ _ => hC' ..) (F.int F)
  --> L : Fin 10 → ℕ → ℝ → ℝ;  L1 : ∀ (i : Fin 10) (d : ℕ), Continuous (L i d)
  --> L2 : ∀ (i : Fin 10) (d : ℕ) (t : ℝ), HasI (fun x => 1) (fun x => dpart χ i d (t • x) * dpart χ i d (t • x) * (F x * F x)) (L i d t)
  have N0 : N 0 = ⟪F, F⟫ := by rw [(N2 0).2]; simp only [zero_smul, c3, one_mul]; /-> ⊢ ∫ (x : Cfg), F x * F x = ⟪F, F⟫ -/ rfl
  have I0 : I 0 = Mol.energy F := by rw [(I2 0).2]; simp only [zero_smul, c3, one_mul]; /-> ⊢ ∫ (x : Cfg), kinetic (fun x => 1) (⇑F) x + (coulomb nuclei x + nuclearRepulsion nuclei) * F x ^ 2 = Mol.energy ⇑F -/ rfl
  let T := fun t => I t + ∑ i, ∑ d ∈ range 3, (t * J i d t + t ^ 2 / 2 * L i d t)
  have key : ∀ᶠ t in 𝓝[≠] (0 : ℝ), (∃ ψ, Mol.IsState ψ) ∧ Mol.groundEnergy ≤ T t / N t := by
    filter_upwards [self_mem_nhdsWithin, nhdsWithin_le_nhds ((N1.tendsto 0).eventually_const_lt (N0 ▸ hn))] with t (t0 : t ≠ 0) (ht : 0 < N t)
    --> t : ℝ;  t0 : t ≠ 0;  ht : 0 < N t
    obtain ⟨c, hc⟩ : ∃ c : ℝ, c ^ 2 = (N t)⁻¹ := ⟨_, Real.sq_sqrt (by positivity)⟩
    have st : Mol.IsState fun x => c * (χ (t • x) * F x) := by
      refine ⟨contDiff_const.mul ((c1.comp (contDiff_const_smul t)).mul hs), ((c2.comp_smul t0).mul_right).mul_left, fun i j e s x => ?_, ?_⟩
      --> i j : Fin 10;  e : i ≠ j;  s : ↑i < 5 ↔ ↑j < 5;  x : Fin 10 → Space
      --> ⊢ (fun x => c * (χ (t • x) * F x)) (x ∘ ⇑(Equiv.swap i j)) = -(fun x => c * (χ (t • x) * F x)) x
      · simp only [hp i j e s, show t • (x ∘ Equiv.swap i j) = (t • x) ∘ Equiv.swap i j from rfl, c4]; /-> ⊢ c * (χ (t • x) * -F x) = -(c * (χ (t • x) * F x)) -/ ring
      --> ⊢ ∫ (x : Fin 10 → Space), (fun x => c * (χ (t • x) * F x)) x ^ 2 = 1
      · rw [← inv_mul_cancel₀ ht.ne', ← hc, ((N2 t).mul _).2]; congr 1; funext x; /-> x : Fin 10 → Space  ⊢ … = (fun x => 1) x * (fun x => c ^ 2 * (χ (t • x) * χ (t • x) * (F x * F x))) x -/ ring
    refine ⟨⟨_, st⟩, (csInf_le hb ⟨_, st, rfl⟩).trans_eq ?_⟩
    --> ⊢ (Mol.energy fun x => c * (χ (t • x) * F x)) = T t / N t
    have dp : ∀ i d x, dpart (fun x => c * (χ (t • x) * F x)) i d x = c * (χ (t • x) * dpart F i d x + t * dpart χ i d (t • x) * F x) := fun i d x => by
      --> i : Fin 10;  d : ℕ;  x : Cfg
      --> ⊢ dpart (fun x => c * (χ (t • x) * F x)) i d x = c * (χ (t • x) * dpart (⇑F) i d x + t * dpart χ i d (t • x) * F x)
      have : HasFDerivAt (fun x => c * (χ (t • x) * F x)) _ x := (((c1.differentiable (by simp) _).hasFDerivAt.comp x
        ((hasFDerivAt_id (𝕜 := ℝ) x).const_smul t)).mul (hs.differentiable (by simp) x).hasFDerivAt).const_mul c
      --> this : HasFDerivAt (fun x => c * (χ (t • x) * F x)) (c • ((χ ∘ (t • id)) x • fderiv ℝ (⇑F) x + F x • fderiv ℝ χ ((t • id) x) ∘SL (t • ContinuousLinearMap.id ℝ Cfg))) x
      rw [dpart, this.fderiv]; simp [dpart]; /-> ⊢ c * (χ (t • x) * (fderiv ℝ (⇑F) x) (Pi.single i (ev d))) + c * (F x * (t * (fderiv ℝ χ (t • x)) (Pi.single i (ev d)))) = c * (χ (t • x) * (fderiv ℝ (⇑F) x) (Pi.single i (ev d)) + t * (fderiv ℝ χ (t • x)) (Pi.single i (ev d)) * F x) -/ ring
    have ke : ∀ ψ x, kinetic (fun _ => 1) ψ x = ∑ i, ∑ d ∈ range 3, dpart ψ i d x ^ 2 / 2 := fun ψ x => by simp only [kinetic, sum_fi, mul_one]; /-> ψ : (Fin 10 → Space) → ℝ;  x : Fin 10 → Space  ⊢ ∑ x_1, ∑ d ∈ range 3, (fderiv ℝ ψ x) (Pi.single x_1 (EuclideanSpace.single (fi d) 1)) ^ 2 / 2 = ∑ i, ∑ d ∈ range 3, dpart ψ i d x ^ 2 / 2 -/ rfl
    --> ke : ∀ (ψ : (Fin 10 → Space) → ℝ) (x : Fin 10 → Space), kinetic (fun x => 1) ψ x = ∑ i, ∑ d ∈ range 3, dpart ψ i d x ^ 2 / 2
    rw [div_eq_inv_mul, ← hc, (((I2 t).add (HasI.sum univ fun i => HasI.sum (range 3) fun d => ((J2 i d t).mul t).add ((L2 i d t).mul (t ^ 2 / 2)))).mul _).2]
    --> ⊢ … = ∫ (x : Cfg), (fun x => 1) x * (fun x => c ^ 2 * (χ (t • x) * χ (t • x) * (kinetic (fun x => 1) (⇑F) x + (coulomb nuclei x + nuclearRepulsion nuclei) * F x ^ 2) + ∑ i, ∑ i_1 ∈ range 3, (t * (χ (t • x) * dpart χ i i_1 (t • x) * (F x * (D i i_1) x)) + t ^ 2 / 2 * (dpart χ i i_1 (t • x) * dpart χ i i_1 (t • x) * (F x * F x))))) x
    refine integral_congr_ae (.of_forall fun x => ?_)
    --> x : Fin 10 → Space
    --> ⊢ (fun x => kinetic Mol.mass (fun x => c * (χ (t • x) * F x)) x + Mol.potential x * (fun x => c * (χ (t • x) * F x)) x ^ 2) x = (fun x => …) x
    have : kinetic (fun _ => 1) (fun x => c * (χ (t • x) * F x)) x = c ^ 2 * (χ (t • x) ^ 2 * kinetic (fun _ => 1) F x + ∑ i, ∑ d ∈ range 3,
        (t * (χ (t • x) * dpart χ i d (t • x) * (F x * D i d x)) + t ^ 2 / 2 * (dpart χ i d (t • x) * dpart χ i d (t • x) * (F x * F x)))) := by
      simp only [ke, dp, hD, mul_sum, ← sum_add_distrib]; /-> ⊢ ∑ x_1, ∑ x_2 ∈ range 3, (c * (χ (t • x) * (D x_1 x_2) x + t * dpart χ x_1 x_2 (t • x) * F x)) ^ 2 / 2 = ∑ x_1, ∑ i ∈ range 3, c ^ 2 * (χ (t • x) ^ 2 * ((D x_1 i) x ^ 2 / 2) + (t * (χ (t • x) * dpart χ x_1 i (t • x) * (F x * (D x_1 i) x)) + t ^ 2 / 2 * (dpart χ x_1 i (t • x) * dpart χ x_1 i (t • x) * (F x * F x)))) -/ exact sum_congr rfl fun _ _ => sc fun _ _ => by ring
    --> this : kinetic (fun x => 1) (fun x => c * (χ (t • x) * F x)) x = c ^ 2 * (χ (t • x) ^ 2 * kinetic (fun x => 1) (⇑F) x + ∑ i, ∑ d ∈ range 3, (t * (χ (t • x) * dpart χ i d (t • x) * (F x * (D i d) x)) + t ^ 2 / 2 * (dpart χ i d (t • x) * dpart χ i d (t • x) * (F x * F x))))
    simp only [molecule]; rw [this]; /-> ⊢ c ^ 2 * (χ (t • x) ^ 2 * kinetic (fun x => 1) (⇑F) x + ∑ i, ∑ d ∈ range 3, (t * (χ (t • x) * dpart χ i d (t • x) * (F x * (D i d) x)) + t ^ 2 / 2 * (dpart χ i d (t • x) * dpart χ i d (t • x) * (F x * F x)))) + … * (c * (χ (t • x) * F x)) ^ 2 = 1 * (c ^ 2 * (χ (t • x) * χ (t • x) * (kinetic (fun x => 1) (⇑F) x + (coulomb nuclei x + nuclearRepulsion nuclei) * F x ^ 2) + …)) -/ ring
  refine ⟨key.exists.choose_spec.1, ge_of_tendsto (tendsto_nhdsWithin_of_tendsto_nhds ?_) (key.mono fun _ h => h.2)⟩
  --> ⊢ Tendsto (fun x => T x / N x) (𝓝 0) (𝓝 (Mol.energy ⇑F / ⟪F, F⟫))
  exact (Continuous.tendsto' (f := T) (by fun_prop) _ _ (by simp [T, I0])).div (N1.tendsto' _ _ N0) hn.ne'

/-! ### Product functions -/
def prd (f : Fin 10 → Sz) : V := pf fun i => io (f i)
lemma prd_ap (f x) : prd f x = ∏ i, f i (x i) := rfl
lemma prd_in (f g) : ⟪prd f, prd g⟫ = ∏ i, ip (f i) (g i) := by simp only [prd, pf_inner, ip_io]
lemma prd_up (f i u x y) : prd (update f i u) (update x i y) = u y * ∏ k ∈ univ.erase i, f k (x k) := by
  rw [prd_ap, ← mul_prod_erase _ _ (mem_univ i), update_self, update_self]; congr 1
  --> ⊢ ∏ x_1 ∈ univ.erase i, (update f i u x_1) (update x i y x_1) = ∏ k ∈ univ.erase i, (f k) (x k)
  exact prod_congr rfl fun k hk => by simp only [update_of_ne (ne_of_mem_erase hk)]
lemma prd_up1 (f : Fin 10 → Sz) (i x y) : prd f (update x i y) = f i y * ∏ k ∈ univ.erase i, f k (x k) := by rw [← prd_up, update_eq_self]
lemma prd_up2 (f i u) (x : Cfg) : prd (update f i u) x = u (x i) * ∏ k ∈ univ.erase i, f k (x k) := by rw [← prd_up, update_eq_self]
lemma O_prd (i u v f) : O i u v (prd f) = ip v (f i) • prd (update f i u) := by
  ext x; simp only [O_ap, Dm.smul_ap, prd_up1, prd_up2, ← mul_assoc, integral_mul_const, ip_def]; /-> x : Cfg  ⊢ (u (x i) * ∫ (a : X), v a * (f i) a) * ∏ k ∈ univ.erase i, (f k) (x k) = (∫ (x : X), v x * (f i) x) * u (x i) * ∏ k ∈ univ.erase i, (f k) (x k) -/ ring
lemma prd_cd (f) : ContDiff ℝ (⊤ : ℕ∞) (prd f) := contDiff_prod (t := univ) (f := fun i (x : Cfg) => f i (x i)) fun i _ => ((f i).smooth ⊤).comp (contDiff_apply _ _ i)
lemma prd_d (f i d x) : dpart (prd f) i d x = prd (update f i (dd d (f i))) x := by
  have := dpart_sl ((prd_cd f).differentiable (by simp)) (i := i) (x := x) (f := (∏ k ∈ univ.erase i, f k (x k)) • f i)
    (fun y => by simp [prd_up1, mul_comm]) d (x i)
  --> this : dpart (⇑(prd f)) i d (update x i (x i)) = ((dd d) ((∏ k ∈ univ.erase i, (f k) (x k)) • f i)) (x i)
  simpa [prd_up2, mul_comm] using this
lemma prd_in1 (f g : Fin 10 → Sz) (i u v) : ⟪prd (update f i u), prd (update g i v)⟫ = ip u v * ∏ k ∈ univ.erase i, ip (f k) (g k) := by
  rw [prd_in, ← mul_prod_erase _ _ (mem_univ i), update_self, update_self]; congr 1
  --> ⊢ ∏ x ∈ univ.erase i, (ip (update f i u x)) (update g i v x) = ∏ k ∈ univ.erase i, (ip (f k)) (g k)
  exact prod_congr rfl fun k hk => by simp only [update_of_ne (ne_of_mem_erase hk)]

def h1 : BilinForm ℝ Sz := (-1 / 2 : ℝ) • ip.compLeft lap - ∑ A ∈ range 7, nucZ A • mu.compr₂ (pot cou ker_cou (nucR A))
lemma h1_ap (f g) : h1 f g = -ip (lap f) g / 2 - ∑ A ∈ range 7, nucZ A * pot cou ker_cou (nucR A) (mu f g) := by simp [h1]; /-> ⊢ -1 / 2 * (ip (lap f)) g = -(ip (lap f)) g / 2 -/ ring
def h2 (a b c d : Sz) : ℝ := eri cou ker_cou (mu a b) (mu c d)
def M1 (f g : Fin 10 → Sz) (i : Fin 10) : ℝ := h1 (f i) (g i) * ∏ k ∈ univ.erase i, ip (f k) (g k)
def M2 (f g : Fin 10 → Sz) (i j : Fin 10) : ℝ := h2 (f i) (g i) (f j) (g j) * ∏ k ∈ (univ.erase i).erase j, ip (f k) (g k)

lemma prd_H (f g : Fin 10 → Sz) : 1 / 2 * ∑ i, ∑ d ∈ range 3, ⟪prd (update f i (dd d (f i))), prd (update g i (dd d (g i)))⟫ + PE (prd f) (prd g)
    = ∑ i, M1 f g i + 1 / 2 * EE (M2 f g) := by
  have e : ∀ f i, prd f = O i (f i) e0 (prd (update f i e0)) := fun f i => by simp [O_prd, e0_ip]
  have a1 : ∀ i y, wf (fun x => cou (x i - y)) (prd f) (prd g) = pot cou ker_cou y (mu (f i) (g i)) * ∏ k ∈ univ.erase i, ip (f k) (g k) := fun i y => by
    --> i : Fin 10;  y : X
    --> ⊢ wf (fun x => cou (x i - y)) (prd f) (prd g) = (pot cou ker_cou y) ((mu (f i)) (g i)) * ∏ k ∈ univ.erase i, (ip (f k)) (g k)
    rw [e f i, e g i, wf_one ker_cou]; /-> ⊢ … * ⟪(((O i) e0) e0) (prd (update f i e0)), (((O i) e0) e0) (prd (update g i e0))⟫ = (pot cou ker_cou y) ((mu (f i)) (g i)) * … -/ simp only [O_prd, update_self, e0_ip, one_smul, update_idem, prd_in1, one_mul]
  have a2 : ∀ i j, i ≠ j → wf (fun x => cou (x i - x j)) (prd f) (prd g) = M2 f g i j := fun i j h => by
    --> i j : Fin 10;  h : i ≠ j  ⊢ wf (fun x => cou (x i - x j)) (prd f) (prd g) = M2 f g i j
    rw [e f i, e g i, e (update f i e0) j, e (update g i e0) j, wf_two ker_cou h]
    --> ⊢ ((eri cou ker_cou) ((mu (f i)) (g i))) ((mu (update f i e0 j)) (update g i e0 j)) * ⟪(((O i) e0) e0) ((((O j) e0) e0) (prd (update (update f i e0) j e0))), (((O i) e0) e0) ((((O j) e0) e0) (prd (update (update g i e0) j e0)))⟫ = M2 f g i j
    simp only [O_prd, update_self, e0_ip, one_smul, update_idem, update_of_ne h, update_of_ne h.symm, prd_in1, one_mul]
    --> ⊢ … ((mu (f j)) (g j)) * ∏ k ∈ univ.erase i, (ip (update (update f i e0) j e0 k)) (update (update g i e0) j e0 k) = M2 f g i j
    rw [← mul_prod_erase _ _ (mem_erase.2 ⟨h.symm, mem_univ j⟩), update_self, update_self, e0_ip, one_mul, M2, h2]; congr 1
    --> ⊢ ∏ x ∈ (univ.erase i).erase j, (ip (update (update f i e0) j e0 x)) (update (update g i e0) j e0 x) = ∏ k ∈ (univ.erase i).erase j, (ip (f k)) (g k)
    exact prod_congr rfl fun k hk => by simp only [update_of_ne (ne_of_mem_erase hk), update_of_ne (ne_of_mem_erase (mem_of_mem_erase hk))]
  rw [PE, EE_congr a2, add_sub_left_comm, add_comm, mul_sum, ← sum_sub_distrib]; congr 1
  --> ⊢ ∑ x, (1 / 2 * ∑ d ∈ range 3, ⟪prd (update f x ((dd d) (f x))), prd (update g x ((dd d) (g x)))⟫ - ∑ A ∈ range 7, nucZ A * wf (fun x_1 => cou (x_1 x - nucR A)) (prd f) (prd g)) = ∑ i, M1 f g i
  refine sum_congr rfl fun i _ => ?_
  --> i : Fin 10;  x✝ : i ∈ univ
  --> ⊢ 1 / 2 * ∑ d ∈ range 3, ⟪prd (update f i ((dd d) (f i))), prd (update g i ((dd d) (g i)))⟫ - ∑ A ∈ range 7, nucZ A * wf (fun x => cou (x i - nucR A)) (prd f) (prd g) = M1 f g i
  simp only [a1, prd_in1, M1, h1_ap, ip_lap, ← mul_assoc, ← sum_mul]; /-> ⊢ (1 / 2 * ∑ i_1 ∈ range 3, (ip ((dd i_1) (f i))) ((dd i_1) (g i))) * ∏ k ∈ univ.erase i, (ip (f k)) (g k) - (∑ i_1 ∈ range 7, nucZ i_1 * (pot cou ker_cou (nucR i_1)) ((mu (f i)) (g i))) * ∏ k ∈ univ.erase i, (ip (f k)) (g k) = ((- -∑ i_1 ∈ range 3, (ip ((dd i_1) (f i))) ((dd i_1) (g i))) / 2 - ∑ A ∈ range 7, nucZ A * (pot cou ker_cou (nucR A)) ((mu (f i)) (g i))) * ∏ k ∈ univ.erase i, (ip (f k)) (g k) -/ ring

lemma ground_le_sum (hb : BddBelow (Mol.energy '' {ψ | Mol.IsState ψ})) {ι : Type} [Fintype ι] (c : ι → ℝ) (f : ι → Fin 10 → Sz)
    (hp : Pauli 5 (∑ a, c a • prd (f a) : V)) {N E : ℝ} (hN : 0 < N) (eN : ∑ a, ∑ b, c a * c b * ∏ i, ip (f a i) (f b i) = N)
    (eE : ∑ a, ∑ b, c a * c b * (∑ i, M1 (f a) (f b) i + 1 / 2 * EE (M2 (f a) (f b))) = N * E) :
    (∃ ψ, Mol.IsState ψ) ∧ Mol.groundEnergy ≤ E + nuclearRepulsion nuclei := by
  let F : V := ∑ a, c a • prd (f a)
  have eF : ⇑F = fun x => ∑ a, c a * prd (f a) x := by funext x; /-> x : Cfg  ⊢ F x = ∑ a, c a * (prd (f a)) x -/ simp [F]
  have ex : ∀ u : ι → V, ⟪∑ a, c a • u a, ∑ a, c a • u a⟫ = ∑ a, ∑ b, c a * c b * ⟪u a, u b⟫ := fun u => by
    --> u : ι → V  ⊢ ⟪∑ a, c a • u a, ∑ a, c a • u a⟫ = ∑ a, ∑ b, c a * c b * ⟪u a, u b⟫
    rw [sum_inner]; simp only [inner_sum, real_inner_smul_left, real_inner_smul_right]
    --> ⊢ ∑ x, ∑ x_1, c x_1 * (c x * ⟪u x, u x_1⟫) = ∑ a, ∑ b, c a * c b * ⟪u a, u b⟫
    exact sum_congr rfl fun _ _ => sum_congr rfl fun _ _ => by ring
  have n : ⟪F, F⟫ = N := by simp only [F, ex, prd_in, eN]
  have hD : ∀ i d, dpart F i d = (∑ a, c a • prd (update (f a) i (dd d (f a i))) : V) := fun i d => by
    --> i : Fin 10;  d : ℕ  ⊢ dpart (⇑F) i d = ⇑(∑ a, c a • prd (update (f a) i ((dd d) (f a i))))
    funext x
    --> x : Cfg  ⊢ dpart (⇑F) i d x = (∑ a, c a • prd (update (f a) i ((dd d) (f a i)))) x
    rw [dpart, eF, (HasFDerivAt.fun_sum fun a _ => ((prd_cd (f a)).differentiable (by simp) x).hasFDerivAt.const_mul (c a)).fderiv]
    --> ⊢ (∑ i, c i • fderiv ℝ (⇑(prd (f i))) x) (Pi.single i (ev d)) = …
    simp [← prd_d, dpart]
  have := ground_le hb (eF ▸ ContDiff.sum fun a _ => contDiff_const.mul (prd_cd _)) hD hp (n ▸ hN)
  --> this : (∃ ψ, Mol.IsState ψ) ∧ Mol.groundEnergy ≤ Mol.energy ⇑F / ⟪F, F⟫
  refine ⟨this.1, this.2.trans_eq ?_⟩
  --> ⊢ Mol.energy ⇑F / ⟪F, F⟫ = E + nuclearRepulsion nuclei
  have pe : PE F F = ∑ a, ∑ b, c a * c b * PE (prd (f a)) (prd (f b)) := by
    rw [(hasI_PE F F).2, (HasI.sum univ fun a => HasI.sum univ fun b => (hasI_PE (prd (f a)) (prd (f b))).mul (c a * c b)).2]
    --> ⊢ ∫ (x : Fin 10 → Space), (fun x => 1) x * (fun x => coulomb nuclei x * (F x * F x)) x = ∫ (x : Fin 10 → Space), (fun x => 1) x * (fun x => ∑ i, ∑ i_1, c i * c i_1 * (coulomb nuclei x * ((prd (f i)) x * (prd (f i_1)) x))) x
    congr 1; funext x; congr 1; simp only [eF]; rw [sum_mul_sum]; simp only [mul_sum]
    --> x : Fin 10 → Space
    --> ⊢ ∑ x_1, ∑ i, coulomb nuclei x * (c x_1 * (prd (f x_1)) x * (c i * (prd (f i)) x)) = …
    exact sum_congr rfl fun _ _ => sum_congr rfl fun _ _ => by ring
  rw [energy_eq hD, n, div_eq_iff hN.ne', add_mul, mul_comm E, ← eE, pe, KE]; congr 1
  --> ⊢ 1 / 2 * ∑ i, ∑ d ∈ range 3, ⟪∑ a, c a • prd (update (f a) i ((dd d) (f a i))), ∑ a, c a • prd (update (f a) i ((dd d) (f a i)))⟫ + ∑ a, ∑ b, c a * c b * PE (prd (f a)) (prd (f b)) = ∑ a, ∑ b, c a * c b * (∑ i, M1 (f a) (f b) i + 1 / 2 * EE (M2 (f a) (f b)))
  simp only [← prd_H, mul_add, sum_add_distrib, ex]; congr 1
  --> ⊢ 1 / 2 * ∑ x, ∑ x_1 ∈ range 3, ∑ a, ∑ b, c a * c b * ⟪prd (update (f a) x ((dd x_1) (f a x))), prd (update (f b) x ((dd x_1) (f b x)))⟫ = ∑ x, ∑ x_1, c x * c x_1 * (1 / 2 * ∑ i, ∑ d ∈ range 3, ⟪prd (update (f x) i ((dd d) (f x i))), prd (update (f x_1) i ((dd d) (f x_1 i)))⟫)
  simp only [mul_sum, sum_comm (γ := ℕ) (α := ι), sum_comm (γ := Fin 10) (α := ι), mul_left_comm (1 / 2 : ℝ)]

/-! ### An antisymmetrized product of geminals -/
def grp (i : Fin 10) : Fin 5 := ⟨i % 5, Nat.mod_lt _ (by norm_num)⟩
def SG : Subgroup (Equiv.Perm (Fin 10)) where
  carrier := {σ | ∀ i, (σ i).val < 5 ↔ i.val < 5}
  one_mem' _ := Iff.rfl
  mul_mem' h k i := (h _).trans (k i)
  inv_mem' {σ} h i := by simpa using (h (σ⁻¹ i)).symm
lemma swap_SG {i j : Fin 10} (h : i.val < 5 ↔ j.val < 5) : Equiv.swap i j ∈ SG := fun k => by
  rw [Equiv.swap_apply_def]; grind
def sgn (σ : SG) : ℝ := (Equiv.Perm.sign σ.1 : ℤ)
lemma sgn_mul (σ τ : SG) : sgn (σ * τ) = sgn σ * sgn τ := by simp [sgn]
lemma sgn_one : sgn 1 = 1 := by simp [sgn]
lemma sgn_sq (σ : SG) : sgn σ * sgn σ = 1 := by rcases Int.units_eq_one_or (Equiv.Perm.sign σ.1) with h | h <;> simp [sgn, h]
lemma sgn_swap {i j} (e : i ≠ j) (h) : sgn ⟨Equiv.swap i j, h⟩ = -1 := by simp [sgn, e]
attribute [irreducible] sgn

set_option maxHeartbeats 1000000 in
lemma apsg (hb : BddBelow (Mol.energy '' {ψ | Mol.IsState ψ})) {m : ℕ} (c : Fin 5 → Fin m → ℝ) (φ : Fin 5 → Fin m → Sz)
    (hc : ∀ A, ∑ k, c A k ^ 2 = 1) (hφ : ∀ A k B l, ip (φ A k) (φ B l) = if A = B ∧ k = l then 1 else 0) :
    (∃ ψ, Mol.IsState ψ) ∧ Mol.groundEnergy ≤ 2 * ∑ A, ∑ k, c A k ^ 2 * h1 (φ A k) (φ A k) + ∑ A, ∑ B, (∑ k, ∑ l,
      if A = B then c A k * c A l * h2 (φ A k) (φ A l) (φ A k) (φ A l)
      else c A k ^ 2 * c B l ^ 2 * (2 * h2 (φ A k) (φ A k) (φ B l) (φ B l) - h2 (φ A k) (φ B l) (φ B l) (φ A k))) + nuclearRepulsion nuclei := by
  obtain ⟨_⟩ := nonempty_fintype SG
  --> val✝ : Fintype ↥SG
  let f := fun (k : Fin 5 → Fin m) i => φ (grp i) (k (grp i))
  let w := fun k : Fin 5 → Fin m => ∏ A, c A (k A)
  let S := fun H : (Fin 10 → Sz) → (Fin 10 → Sz) → ℝ => ∑ k, ∑ l, w k * w l * H (f k) (f l)
  have red : ∀ H : (Fin 10 → Sz) → (Fin 10 → Sz) → ℝ, (∀ f g (σ : Equiv.Perm (Fin 10)), H (f ∘ σ) (g ∘ σ) = H f g) →
      ∑ a : SG × _, ∑ b : SG × _, (sgn a.1 * w a.2) * (sgn b.1 * w b.2) * H (f a.2 ∘ a.1.1) (f b.2 ∘ b.1.1) =
        Fintype.card SG * ∑ σ : SG, sgn σ * S fun f g => H f (g ∘ σ.1) := fun H h => by
    --> H : (Fin 10 → Sz) → (Fin 10 → Sz) → ℝ
    --> h : ∀ (f g : Fin 10 → Sz) (σ : Equiv.Perm (Fin 10)), H (f ∘ ⇑σ) (g ∘ ⇑σ) = H f g
    --> ⊢ ∑ a, ∑ b, sgn a.1 * w a.2 * (sgn b.1 * w b.2) * H (f a.2 ∘ ⇑↑a.1) (f b.2 ∘ ⇑↑b.1) = ↑(Fintype.card ↥SG) * ∑ σ, sgn σ * S fun f g => H f (g ∘ ⇑↑σ)
    rw [Fintype.sum_prod_type, ← nsmul_eq_mul, ← card_univ, ← sum_const]
    --> ⊢ ∑ x, ∑ y, ∑ b, sgn (x, y).1 * w (x, y).2 * (sgn b.1 * w b.2) * H (f (x, y).2 ∘ ⇑↑(x, y).1) (f b.2 ∘ ⇑↑b.1) = ∑ _x, …
    refine sum_congr rfl fun τ _ => ?_
    --> τ : ↥SG;  x✝ : τ ∈ univ
    --> ⊢ ∑ y, ∑ b, sgn (τ, y).1 * w (τ, y).2 * (sgn b.1 * w b.2) * H (f (τ, y).2 ∘ ⇑↑(τ, y).1) (f b.2 ∘ ⇑↑b.1) = …
    simp only [Fintype.sum_prod_type, S, mul_sum]; rw [sum_comm, ← Equiv.sum_comp (Equiv.mulRight τ)]
    --> ⊢ ∑ i, ∑ x, ∑ x_1, sgn τ * w x * (sgn ((Equiv.mulRight τ) i) * w x_1) * H (f x ∘ ⇑↑τ) (f x_1 ∘ ⇑↑((Equiv.mulRight τ) i)) = ∑ x, ∑ x_1, ∑ i, sgn x * (w x_1 * w i * H (f x_1) (f i ∘ ⇑↑x))
    refine sum_congr rfl fun σ _ => sum_congr rfl fun k _ => sum_congr rfl fun l _ => ?_
    --> σ : ↥SG;  x✝² : σ ∈ univ;  k : Fin 5 → Fin m;  x✝¹ : k ∈ univ;  l : Fin 5 → Fin m;  x✝ : l ∈ univ
    --> ⊢ sgn τ * w k * (sgn ((Equiv.mulRight τ) σ) * w l) * H (f k ∘ ⇑↑τ) (f l ∘ ⇑↑((Equiv.mulRight τ) σ)) = sgn σ * (w k * w l * H (f k) (f l ∘ ⇑↑σ))
    rw [← h (f k) _ τ.1]; simp only [Equiv.coe_mulRight, sgn_mul, Subgroup.coe_mul, Equiv.Perm.coe_mul, comp_assoc]
    --> ⊢ sgn τ * w k * (sgn σ * sgn τ * w l) * H (f k ∘ ⇑↑τ) (f l ∘ ⇑↑σ ∘ ⇑↑τ) = sgn σ * (w k * w l * H (f k ∘ ⇑↑τ) (f l ∘ ⇑↑σ ∘ ⇑↑τ))
    linear_combination (sgn σ * w k * w l * H (f k ∘ τ.1) (f l ∘ σ.1 ∘ τ.1)) * sgn_sq τ
  --> red : ∀ (H : (Fin 10 → Sz) → (Fin 10 → Sz) → ℝ), (∀ (f g : Fin 10 → Sz) (σ : Equiv.Perm (Fin 10)), H (f ∘ ⇑σ) (g ∘ ⇑σ) = H f g) → ∑ a, ∑ b, sgn a.1 * w a.2 * (sgn b.1 * w b.2) * H (f a.2 ∘ ⇑↑a.1) (f b.2 ∘ ⇑↑b.1) = ↑(Fintype.card ↥SG) * ∑ σ, sgn σ * S fun f g => H f (g ∘ ⇑↑σ)
  have zer : ∀ (σ : SG) (s : Finset (Fin 10)) (H : (Fin 10 → Sz) → (Fin 10 → Sz) → ℝ), (∃ i ∈ s, σ.1 i ≠ i) →
      S (fun f g => H f g * ∏ k ∈ s, ip (f k) ((g ∘ σ.1) k)) = 0 := fun σ s H ⟨i, hi, e⟩ =>
    sum_eq_zero fun k _ => sum_eq_zero fun l _ => by
      --> σ : ↥SG;  s : Finset (Fin 10);  H : (Fin 10 → Sz) → (Fin 10 → Sz) → ℝ;  x✝² : ∃ i ∈ s, ↑σ i ≠ i
      --> i : Fin 10;  hi : i ∈ s;  e : ↑σ i ≠ i;  k : Fin 5 → Fin m;  x✝¹ : k ∈ univ;  l : Fin 5 → Fin m
      --> x✝ : l ∈ univ  ⊢ w k * w l * (fun f g => H f g * ∏ k ∈ s, (ip (f k)) ((g ∘ ⇑↑σ) k)) (f k) (f l) = 0
      simp only []; rw [prod_eq_zero hi]; /-> ⊢ w k * w l * (H (f k) (f l) * 0) = 0 -/ · simp
      --> ⊢ (ip (f k i)) ((f l ∘ ⇑↑σ) i) = 0
      simp only [f, comp_apply, hφ]; rw [if_neg]
      --> ⊢ ¬(grp i = grp (↑σ i) ∧ k (grp i) = l (grp (↑σ i)))
      rintro ⟨a, -⟩; have := σ.2 i; simp only [grp, Fin.mk.injEq] at a; /-> this : ↑(↑σ i) < 5 ↔ ↑i < 5;  a : ↑i % 5 = ↑(↑σ i) % 5  ⊢ False -/ omega
  have two : ∀ (σ : SG) i j, σ ≠ 1 → σ.1 ≠ Equiv.swap i j → ∃ k ∈ (univ.erase i).erase j, σ.1 k ≠ k := fun σ i j a b => by
    --> σ : ↥SG;  i j : Fin 10;  a : σ ≠ 1;  b : ↑σ ≠ Equiv.swap i j
    --> ⊢ ∃ k ∈ (univ.erase i).erase j, ↑σ k ≠ k
    by_contra h; simp only [mem_erase, mem_univ, not_exists, not_and, not_not, and_true] at h
    --> h : ∀ (x : Fin 10), x ≠ j ∧ x ≠ i → ↑σ x = x  ⊢ False
    have inj := σ.1.injective
    --> inj : Injective ⇑↑σ
    have := h (σ.1 i); have := h (σ.1 j)
    --> this✝ : ↑σ i ≠ j ∧ ↑σ i ≠ i → ↑σ (↑σ i) = ↑σ i;  this : ↑σ j ≠ j ∧ ↑σ j ≠ i → ↑σ (↑σ j) = ↑σ j
    by_cases e : σ.1 i = i
    --> e : ↑σ i = i
    · exact a (Subtype.ext (Equiv.ext fun k => by show _ = k; /-> k : Fin 10  ⊢ ↑σ k = k -/ grind))
    --> e : ¬↑σ i = i
    · exact b (Equiv.ext fun k => by rw [Equiv.swap_apply_def]; /-> k : Fin 10  ⊢ ↑σ k = if k = i then j else if k = j then i else k -/ grind)
  have one : ∀ (σ : SG) i, σ ≠ 1 → ∃ k ∈ univ.erase i, σ.1 k ≠ k := fun σ i a => by
    --> σ : ↥SG;  i : Fin 10;  a : σ ≠ 1  ⊢ ∃ k ∈ univ.erase i, ↑σ k ≠ k
    simpa only [erase_idem] using two σ i i a fun e => a (Subtype.ext (e.trans (Equiv.swap_self i)))
  have diag : ∀ (s : Finset (Fin 10)) (H : (Fin 10 → Sz) → (Fin 10 → Sz) → ℝ), (∀ A, ∃ i ∈ s, grp i = A) →
      S (fun f g => H f g * ∏ k ∈ s, ip (f k) (g k)) = ∑ k, w k ^ 2 * H (f k) (f k) := fun s H h => sum_congr rfl fun k _ => by
    --> s : Finset (Fin 10);  H : (Fin 10 → Sz) → (Fin 10 → Sz) → ℝ;  h : ∀ (A : Fin 5), ∃ i ∈ s, grp i = A
    --> k : Fin 5 → Fin m;  x✝ : k ∈ univ
    --> ⊢ ∑ l, w k * w l * (fun f g => H f g * ∏ k ∈ s, (ip (f k)) (g k)) (f k) (f l) = w k ^ 2 * H (f k) (f k)
    rw [Fintype.sum_eq_single k]; /-> ⊢ w k * w k * (fun f g => H f g * ∏ k ∈ s, (ip (f k)) (g k)) (f k) (f k) = w k ^ 2 * H (f k) (f k) -/ · simp [f, hφ, sq]
    --> ⊢ ∀ (x : Fin 5 → Fin m), x ≠ k → w k * w x * (fun f g => H f g * ∏ k ∈ s, (ip (f k)) (g k)) (f k) (f x) = 0
    intro l e; obtain ⟨A, hA⟩ := ne_iff.1 e; obtain ⟨i, hi, rfl⟩ := h A
    --> l : Fin 5 → Fin m;  e : l ≠ k;  i : Fin 10;  hi : i ∈ s;  hA : l (grp i) ≠ k (grp i)
    --> ⊢ w k * w l * (fun f g => H f g * ∏ k ∈ s, (ip (f k)) (g k)) (f k) (f l) = 0
    simp only []; /-> ⊢ w k * w l * (H (f k) (f l) * ∏ k_1 ∈ s, (ip (f k k_1)) (f l k_1)) = 0 -/ rw [prod_eq_zero hi] <;> simp [f, hφ, hA.symm]
  have marg : ∀ (s : Finset (Fin 5)) (a : Fin 5 → Fin m), ∑ k : Fin 5 → Fin m, (if ∀ A ∈ s, k A = a A then ∏ A ∈ sᶜ, c A (k A) ^ 2 else 0) = 1 := fun s a => by
    --> s : Finset (Fin 5);  a : Fin 5 → Fin m
    --> ⊢ (∑ k, if ∀ A ∈ s, k A = a A then ∏ A ∈ sᶜ, c A (k A) ^ 2 else 0) = 1
    have := Fintype.prod_sum fun A k => if A ∈ s then (if k = a A then (1 : ℝ) else 0) else c A k ^ 2
    --> this : (∏ i, ∑ j, if i ∈ s then if j = a i then 1 else 0 else c i j ^ 2) = ∑ x, ∏ i, if i ∈ s then if x i = a i then 1 else 0 else c i (x i) ^ 2
    rw [prod_eq_one fun A _ => by by_cases h : A ∈ s <;> simp [h, hc]] at this
    --> this : 1 = ∑ x, ∏ i, if i ∈ s then if x i = a i then 1 else 0 else c i (x i) ^ 2
    refine Eq.trans (sum_congr rfl fun k _ => ?_) this.symm
    --> k : Fin 5 → Fin m;  x✝ : k ∈ univ
    --> ⊢ (if ∀ A ∈ s, k A = a A then ∏ A ∈ sᶜ, c A (k A) ^ 2 else 0) = ∏ i, if i ∈ s then if k i = a i then 1 else 0 else c i (k i) ^ 2
    rw [prod_ite, prod_boole]; /-> ⊢ … = (if ∀ i ∈ {x | x ∈ s}, k i = a i then 1 else 0) * ∏ x with x ∉ s, c x (k x) ^ 2 -/ simp [filter_not, compl_eq_univ_sdiff]
  have m1 : ∀ A (g : Fin m → ℝ), ∑ k : Fin 5 → Fin m, (∏ B ∈ {A}ᶜ, c B (k B) ^ 2) * g (k A) = ∑ a, g a := fun A g => by
    --> A : Fin 5;  g : Fin m → ℝ  ⊢ ∑ k, (∏ B ∈ {A}ᶜ, c B (k B) ^ 2) * g (k A) = ∑ a, g a
    conv_rhs => enter [2, a]; rw [← one_mul (g a), ← marg {A} fun _ => a, sum_mul]
    --> ⊢ … = ∑ a, ∑ i, (if ∀ A_1 ∈ {A}, i A_1 = a then ∏ A ∈ {A}ᶜ, c A (i A) ^ 2 else 0) * g a
    rw [sum_comm]; /-> ⊢ … = ∑ y, ∑ x, (if ∀ A_1 ∈ {A}, y A_1 = x then ∏ A ∈ {A}ᶜ, c A (y A) ^ 2 else 0) * g x -/ simp
  have m2 : ∀ A B, A ≠ B → ∀ g : Fin m → Fin m → ℝ, ∑ k, w k ^ 2 * g (k A) (k B) = ∑ a, ∑ b, c A a ^ 2 * c B b ^ 2 * g a b := fun A B e g => by
    --> A B : Fin 5;  e : A ≠ B;  g : Fin m → Fin m → ℝ
    --> ⊢ ∑ k, w k ^ 2 * g (k A) (k B) = ∑ a, ∑ b, c A a ^ 2 * c B b ^ 2 * g a b
    conv_rhs => enter [2, a, 2, b]; rw [← one_mul (_ * g a b), ← marg {A, B} fun C => if C = A then a else b, sum_mul]
    --> ⊢ ∑ k, w k ^ 2 * g (k A) (k B) = ∑ a, ∑ b, ∑ i, (if ∀ A_1 ∈ {A, B}, i A_1 = if A_1 = A then a else b then ∏ A ∈ {A, B}ᶜ, c A (i A) ^ 2 else 0) * (c A a ^ 2 * c B b ^ 2 * g a b)
    simp only [sum_comm (γ := Fin m) (α := Fin 5 → Fin m)]
    --> ⊢ ∑ k, w k ^ 2 * g (k A) (k B) = ∑ y, ∑ x, ∑ x_1, (if ∀ A_1 ∈ {A, B}, y A_1 = if A_1 = A then x else x_1 then ∏ A ∈ {A, B}ᶜ, c A (y A) ^ 2 else 0) * (c A x ^ 2 * c B x_1 ^ 2 * g x x_1)
    refine sum_congr rfl fun k _ => ?_
    --> k : Fin 5 → Fin m;  x✝ : k ∈ univ
    --> ⊢ w k ^ 2 * g (k A) (k B) = ∑ x, ∑ x_1, (if ∀ A_1 ∈ {A, B}, k A_1 = if A_1 = A then x else x_1 then ∏ A ∈ {A, B}ᶜ, c A (k A) ^ 2 else 0) * (c A x ^ 2 * c B x_1 ^ 2 * g x x_1)
    simp only [w, ← prod_pow univ]; rw [← prod_compl_mul_prod {A, B}, prod_pair e]
    --> ⊢ (∏ i ∈ {A, B}ᶜ, c i (k i) ^ 2) * (c A (k A) ^ 2 * c B (k B) ^ 2) * g (k A) (k B) = …
    simp [e.symm, ite_and, mul_assoc]
  have ws : ∀ k A, w k = (∏ B ∈ {A}ᶜ, c B (k B)) * c A (k A) := fun k A => by simp only [w]; /-> k : Fin 5 → Fin m;  A : Fin 5  ⊢ ∏ A, c A (k A) = (∏ A ∈ {A}ᶜ, c A (k A)) * c A (k A) -/ rw [← prod_compl_mul_prod {A}, prod_singleton]
  have m1' : ∀ A (g : Fin m → ℝ), ∑ k, w k ^ 2 * g (k A) = ∑ a, c A a ^ 2 * g a := fun A g => by
    --> A : Fin 5;  g : Fin m → ℝ  ⊢ ∑ k, w k ^ 2 * g (k A) = ∑ a, c A a ^ 2 * g a
    rw [← m1 A]; /-> ⊢ ∑ k, w k ^ 2 * g (k A) = ∑ k, (∏ B ∈ {A}ᶜ, c B (k B) ^ 2) * (c A (k A) ^ 2 * g (k A)) -/ simp only [ws _ A, mul_pow, prod_pow, mul_assoc]
  have N : (0 : ℝ) < Fintype.card SG := Nat.cast_pos.2 Fintype.card_pos
  refine ground_le_sum hb (fun a : SG × _ => sgn a.1 * w a.2) (fun a => f a.2 ∘ a.1.1) (fun i j e s x => ?_) N ?_ ?_
  --> i j : Fin 10;  e : i ≠ j;  s : ↑i < 5 ↔ ↑j < 5;  x : Fin 10 → Space
  --> ⊢ (∑ a, (sgn a.1 * w a.2) • prd (f a.2 ∘ ⇑↑a.1)) (x ∘ ⇑(Equiv.swap i j)) = -(∑ a, (sgn a.1 * w a.2) • prd (f a.2 ∘ ⇑↑a.1)) x
  · simp only [Dm.sum_ap, Dm.smul_ap, prd_ap, Fintype.sum_prod_type, ← sum_neg_distrib]
    --> ⊢ ∑ i_1, ∑ i_2, sgn i_1 * w i_2 * ∏ i_3, ((f i_2 ∘ ⇑↑i_1) i_3) ((x ∘ ⇑(Equiv.swap i j)) i_3) = ∑ x_1, ∑ x_2, -(sgn x_1 * w x_2 * ∏ i, ((f x_2 ∘ ⇑↑x_1) i) (x i))
    rw [← Equiv.sum_comp (Equiv.mulRight ⟨_, swap_SG s⟩)]
    --> ⊢ ∑ i_1, ∑ i_2, sgn ((Equiv.mulRight ⟨Equiv.swap i j, ⋯⟩) i_1) * w i_2 * ∏ i_3, ((f i_2 ∘ ⇑↑((Equiv.mulRight ⟨Equiv.swap i j, ⋯⟩) i_1)) i_3) ((x ∘ ⇑(Equiv.swap i j)) i_3) = …
    refine sum_congr rfl fun σ _ => sum_congr rfl fun k _ => ?_
    --> σ : ↥SG;  x✝¹ : σ ∈ univ;  k : Fin 5 → Fin m;  x✝ : k ∈ univ
    --> ⊢ sgn (… σ) * w k * ∏ i_1, ((f k ∘ ⇑↑(… σ)) i_1) ((x ∘ ⇑(Equiv.swap i j)) i_1) = -(sgn σ * w k * ∏ i, ((f k ∘ ⇑↑σ) i) (x i))
    rw [← Equiv.prod_comp (Equiv.swap i j)]; /-> ⊢ … * ∏ i_1, (… ((Equiv.swap i j) i_1)) ((x ∘ ⇑(Equiv.swap i j)) ((Equiv.swap i j) i_1)) = … -/ simp [sgn_mul, sgn_swap e]
  --> ⊢ ∑ a, ∑ b, sgn a.1 * w a.2 * (sgn b.1 * w b.2) * ∏ i, (ip ((f a.2 ∘ ⇑↑a.1) i)) ((f b.2 ∘ ⇑↑b.1) i) = ↑(Fintype.card ↥SG)
  · refine (red (fun f g => ∏ i, ip (f i) (g i)) fun f g σ => Equiv.prod_comp σ fun i => ip (f i) (g i)).trans ?_
    --> ⊢ (↑(Fintype.card ↥SG) * ∑ σ, sgn σ * S fun f g => ∏ i, (ip (f i)) ((g ∘ ⇑↑σ) i)) = ↑(Fintype.card ↥SG)
    rw [Fintype.sum_eq_single 1 fun σ e => ?_]
    --> ⊢ ↑(Fintype.card ↥SG) * (sgn 1 * S fun f g => ∏ i, (ip (f i)) ((g ∘ ⇑↑1) i)) = ↑(Fintype.card ↥SG)
    · have := (diag univ (fun _ _ => 1) (by decide)).trans (m1' 0 fun _ => 1)
      --> this : (S fun f g => 1 * ∏ k, (ip (f k)) (g k)) = ∑ a, c 0 a ^ 2 * 1
      simp only [one_mul, mul_one, hc] at this
      --> this : (S fun f g => ∏ k, (ip (f k)) (g k)) = 1
      simp [sgn_one, this]
    --> σ : ↥SG;  e : σ ≠ 1  ⊢ (sgn σ * S fun f g => ∏ i, (ip (f i)) ((g ∘ ⇑↑σ) i)) = 0
    · have := zer σ univ (fun _ _ => 1) ((one σ 0 e).imp fun _ h => ⟨mem_univ _, h.2⟩)
      --> this : (S fun f g => 1 * ∏ k, (ip (f k)) ((g ∘ ⇑↑σ) k)) = 0
      simp only [one_mul] at this; /-> this : (S fun f g => ∏ k, (ip (f k)) ((g ∘ ⇑↑σ) k)) = 0 -/ rw [this, mul_zero]
  --> ⊢ ∑ a, ∑ b, sgn a.1 * w a.2 * (sgn b.1 * w b.2) * (∑ i, M1 (f a.2 ∘ ⇑↑a.1) (f b.2 ∘ ⇑↑b.1) i + 1 / 2 * EE (M2 (f a.2 ∘ ⇑↑a.1) (f b.2 ∘ ⇑↑b.1))) = ↑(Fintype.card ↥SG) * …
  refine (red (fun f g => ∑ i, M1 f g i + 1 / 2 * EE (M2 f g)) fun f g σ => ?_).trans ?_
  --> red : ∀ (H : (Fin 10 → Sz) → (Fin 10 → Sz) → ℝ), … → ∑ a, ∑ b, sgn a.1 * w a.2 * (sgn b.1 * w b.2) * H (f✝ a.2 ∘ ⇑↑a.1) (f✝ b.2 ∘ ⇑↑b.1) = …
  --> diag : ∀ (s : Finset (Fin 10)) (H : (Fin 10 → Sz) → (Fin 10 → Sz) → ℝ), (∀ (A : Fin 5), ∃ i ∈ s, grp i = A) → … = ∑ k, w k ^ 2 * H (f✝ k) (f✝ k)
  --> f g : Fin 10 → Sz;  σ : Equiv.Perm (Fin 10)
  --> ⊢ ∑ i, M1 (f ∘ ⇑σ) (g ∘ ⇑σ) i + 1 / 2 * EE (M2 (f ∘ ⇑σ) (g ∘ ⇑σ)) = ∑ i, M1 f g i + 1 / 2 * EE (M2 f g)
  · congr 1
    --> ⊢ ∑ i, M1 (f ∘ ⇑σ) (g ∘ ⇑σ) i = ∑ i, M1 f g i
    · refine Fintype.sum_equiv σ _ _ fun i => ?_
      --> i : Fin 10  ⊢ M1 (f ∘ ⇑σ) (g ∘ ⇑σ) i = M1 f g (σ i)
      unfold M1; congr 1; /-> ⊢ ∏ k ∈ univ.erase i, (ip ((f ∘ ⇑σ) k)) ((g ∘ ⇑σ) k) = ∏ k ∈ univ.erase (σ i), (ip (f k)) (g k) -/ exact prod_equiv σ (by simp) fun _ _ => rfl
    --> ⊢ 1 / 2 * EE (M2 (f ∘ ⇑σ) (g ∘ ⇑σ)) = 1 / 2 * EE (M2 f g)
    · congr 1; refine Fintype.sum_equiv σ _ _ fun i => sum_equiv σ (by simp) fun j _ => ?_
      --> i j : Fin 10;  x✝ : j ∈ univ.erase i  ⊢ M2 (f ∘ ⇑σ) (g ∘ ⇑σ) i j = M2 f g (σ i) (σ j)
      unfold M2; congr 1; /-> ⊢ ∏ k ∈ (univ.erase i).erase j, (ip ((f ∘ ⇑σ) k)) ((g ∘ ⇑σ) k) = ∏ k ∈ (univ.erase (σ i)).erase (σ j), (ip (f k)) (g k) -/ exact prod_equiv σ (by simp) fun _ _ => rfl
  --> ⊢ (↑(Fintype.card ↥SG) * ∑ σ, sgn σ * S fun f g => ∑ i, M1 f (g ∘ ⇑↑σ) i + 1 / 2 * EE (M2 f (g ∘ ⇑↑σ))) = …
  congr 1
  --> ⊢ (∑ σ, sgn σ * S fun f g => ∑ i, M1 f (g ∘ ⇑↑σ) i + 1 / 2 * EE (M2 f (g ∘ ⇑↑σ))) = 2 * ∑ A, ∑ k, c A k ^ 2 * (h1 (φ A k)) (φ A k) + ∑ A, ∑ B, ∑ k, ∑ l, if A = B then c A k * c A l * h2 (φ A k) (φ A l) (φ A k) (φ A l) else c A k ^ 2 * c B l ^ 2 * (2 * h2 (φ A k) (φ A k) (φ B l) (φ B l) - h2 (φ A k) (φ B l) (φ B l) (φ A k))
  let a := fun A => ∑ k, c A k ^ 2 * h1 (φ A k) (φ A k)
  let G := fun A => ∑ k, ∑ l, c A k * c A l * h2 (φ A k) (φ A l) (φ A k) (φ A l)
  let J := fun A B => ∑ k, ∑ l, c A k ^ 2 * c B l ^ 2 * h2 (φ A k) (φ A k) (φ B l) (φ B l)
  let L := fun A B => ∑ k, ∑ l, c A k ^ 2 * c B l ^ 2 * h2 (φ A k) (φ B l) (φ B l) (φ A k)
  have t1 : ∀ i, ∑ σ : SG, sgn σ * S (fun f g => M1 f (g ∘ σ.1) i) = a (grp i) := fun i => by
    --> i : Fin 10  ⊢ (∑ σ, sgn σ * S fun f g => M1 f (g ∘ ⇑↑σ) i) = a (grp i)
    rw [Fintype.sum_eq_single (1 : SG) fun σ e => by simp only [M1]; rw [zer σ _ (fun f g => h1 (f i) ((g ∘ σ.1) i)) (one σ i e), mul_zero], sgn_one, one_mul]
    --> ⊢ (S fun f g => M1 f (g ∘ ⇑↑1) i) = a (grp i)
    exact (diag (univ.erase i) (fun f g => h1 (f i) (g i)) (by revert i; decide)).trans (m1' (grp i) fun k => h1 (φ _ k) (φ _ k))
  have cov : ∀ i j, grp i ≠ grp j → ∀ A, ∃ k ∈ (univ.erase i).erase j, grp k = A := by decide +kernel
  have t2 : ∀ i j, i ≠ j → S (fun f g => M2 f g i j) = if grp i = grp j then G (grp i) else J (grp i) (grp j) := fun i j e => by
    --> i j : Fin 10;  e : i ≠ j
    --> ⊢ (S fun f g => M2 f g i j) = if grp i = grp j then G (grp i) else J (grp i) (grp j)
    split_ifs with h
    swap
    --> h : ¬grp i = grp j  ⊢ (S fun f g => M2 f g i j) = J (grp i) (grp j)
    · exact (diag _ (fun f g => h2 (f i) (g i) (f j) (g j)) (cov i j h)).trans (m2 _ _ h fun k l => h2 (φ _ k) (φ _ k) (φ _ l) (φ _ l))
    --> h : grp i = grp j  ⊢ (S fun f g => M2 f g i j) = G (grp i)
    simp only [G]; rw [← m1 (grp i)]; refine sum_congr rfl fun k _ => ?_
    --> k : Fin 5 → Fin m;  x✝ : k ∈ univ
    --> ⊢ ∑ l, w k * w l * (fun f g => M2 f g i j) (f k) (f l) = (∏ B ∈ {grp i}ᶜ, c B (k B) ^ 2) * ∑ l, c (grp i) (k (grp i)) * c (grp i) l * h2 (φ (grp i) (k (grp i))) (φ (grp i) l) (φ (grp i) (k (grp i))) (φ (grp i) l)
    rw [mul_sum]; symm
    --> ⊢ ∑ i_1, (∏ B ∈ {grp i}ᶜ, c B (k B) ^ 2) * (c (grp i) (k (grp i)) * c (grp i) i_1 * h2 (φ (grp i) (k (grp i))) (φ (grp i) i_1) (φ (grp i) (k (grp i))) (φ (grp i) i_1)) = …
    refine Fintype.sum_of_injective (update k (grp i)) (update_injective _ _) _ _ (fun l hl => ?_) fun b => ?_
    --> l : Fin 5 → Fin m;  hl : l ∉ Set.range (update k (grp i))
    --> ⊢ w k * w l * (fun f g => M2 f g i j) (f k) (f l) = 0
    · obtain ⟨B, b1, b2⟩ : ∃ B, B ≠ grp i ∧ k B ≠ l B := by
        by_contra n; push Not at n; /-> n : ∀ (B : Fin 5), B ≠ grp i → k B = l B  ⊢ False -/ exact hl ⟨l (grp i), update_eq_iff.2 ⟨rfl, n⟩⟩
      obtain ⟨n, rfl⟩ : ∃ n, grp n = B := ⟨⟨B, by omega⟩, Fin.ext (Nat.mod_eq_of_lt B.2)⟩
      simp only [M2]; /-> ⊢ w k * w l * (h2 (f k i) (f l i) (f k j) (f l j) * ∏ k_1 ∈ (univ.erase i).erase j, (ip (f k k_1)) (f l k_1)) = 0 -/ rw [prod_eq_zero (i := n) (by simp; grind)] <;> simp [f, hφ, b2]
    --> b : Fin m
    --> ⊢ (∏ B ∈ {grp i}ᶜ, c B (k B) ^ 2) * (c (grp i) (k (grp i)) * c (grp i) b * h2 (φ (grp i) (k (grp i))) (φ (grp i) b) (φ (grp i) (k (grp i))) (φ (grp i) b)) = w k * w (update k (grp i) b) * (fun f g => M2 f g i j) (f k) (f (update k (grp i) b))
    · simp only [M2]; rw [prod_eq_one (s := erase _ _) fun n hn => ?_, ws k (grp i), ws _ (grp i), prod_pow,
        prod_congr rfl (f := fun B => c B (update k (grp i) b B)) fun B hB => by rw [update_of_ne (by simpa using hB)]]
      --> ⊢ (∏ x ∈ {grp i}ᶜ, c x (k x)) ^ 2 * … = (∏ B ∈ {grp i}ᶜ, c B (k B)) * c (grp i) (k (grp i)) * ((∏ B ∈ {grp i}ᶜ, c B (k B)) * c (grp i) (update k (grp i) b (grp i))) * (h2 (f k i) (f (update k (grp i) b) i) (f k j) (f (update k (grp i) b) j) * 1)
      · simp only [f, ← h, update_self]; /-> ⊢ … = (∏ x ∈ {grp i}ᶜ, c x (k x)) * c (grp i) (k (grp i)) * ((∏ x ∈ {grp i}ᶜ, c x (k x)) * c (grp i) b) * (h2 (φ (grp i) (k (grp i))) (φ (grp i) b) (φ (grp i) (k (grp i))) (φ (grp i) b) * 1) -/ ring
      --> n : Fin 10;  hn : n ∈ (univ.erase i).erase j  ⊢ (ip (f k n)) (f (update k (grp i) b) n) = 1
      · have : grp n ≠ grp i := by simp [grp] at h hn ⊢; /-> h : ↑i % 5 = ↑j % 5;  hn : ¬n = j ∧ ¬n = i  ⊢ ¬↑n % 5 = ↑i % 5 -/ omega
        simp [f, hφ, this]
  have z2 : ∀ (σ : SG) i j, σ ≠ 1 → σ.1 ≠ Equiv.swap i j → S (fun f g => M2 f (g ∘ σ.1) i j) = 0 := fun σ i j a b => by
    --> t1 : ∀ (i : Fin 10), (∑ σ, sgn σ * S fun f g => M1 f (g ∘ ⇑↑σ) i) = a✝ (grp i);  σ : ↥SG
    --> i j : Fin 10;  a : σ ≠ 1;  b : ↑σ ≠ Equiv.swap i j  ⊢ (S fun f g => M2 f (g ∘ ⇑↑σ) i j) = 0
    simp only [M2]; /-> ⊢ (S fun f g => h2 (f i) ((g ∘ ⇑↑σ) i) (f j) ((g ∘ ⇑↑σ) j) * ∏ k ∈ (univ.erase i).erase j, (ip (f k)) ((g ∘ ⇑↑σ) k)) = 0 -/ exact zer σ _ (fun f g => h2 (f i) ((g ∘ σ.1) i) (f j) ((g ∘ σ.1) j)) (two σ i j a b)
  have t3 : ∀ i j, i ≠ j → ∑ σ : SG, sgn σ * S (fun f g => M2 f (g ∘ σ.1) i j) =
      (if grp i = grp j then G (grp i) else J (grp i) (grp j)) - if (i.val < 5 ↔ j.val < 5) then L (grp i) (grp j) else 0 := fun i j e => by
    --> i j : Fin 10;  e : i ≠ j
    --> ⊢ (∑ σ, sgn σ * S fun f g => M2 f (g ∘ ⇑↑σ) i j) = (if grp i = grp j then G (grp i) else J (grp i) (grp j)) - if ↑i < 5 ↔ ↑j < 5 then L (grp i) (grp j) else 0
    rw [← t2 i j e]
    --> ⊢ … = (S fun f g => M2 f g i j) - …
    split_ifs with s
    --> s : ↑i < 5 ↔ ↑j < 5
    --> ⊢ (∑ σ, sgn σ * S fun f g => M2 f (g ∘ ⇑↑σ) i j) = (S fun f g => M2 f g i j) - L (grp i) (grp j)
    · have h : grp i ≠ grp j := by simp [grp]; /-> ⊢ ¬↑i % 5 = ↑j % 5 -/ omega
      rw [Fintype.sum_eq_add (1 : SG) ⟨_, swap_SG s⟩ (fun h => by have := congrArg sgn h; /-> h : 1 = ⟨Equiv.swap i j, ⋯⟩;  this : sgn 1 = sgn ⟨Equiv.swap i j, ⋯⟩  ⊢ False -/ norm_num [sgn_one, sgn_swap e] at this)
        fun σ h => by rw [z2 σ i j h.1 fun e => h.2 (Subtype.ext e), mul_zero], sgn_one, sgn_swap e, one_mul, neg_one_mul, sub_eq_add_neg]
      --> ⊢ ((S fun f g => M2 f (g ∘ ⇑↑1) i j) + -S fun f g => M2 f (g ∘ ⇑↑⟨Equiv.swap i j, ⋯⟩) i j) = (S fun f g => M2 f g i j) + -L (grp i) (grp j)
      refine congrArg₂ (· + -·) rfl ?_
      --> ⊢ (S fun f g => M2 f (g ∘ ⇑↑⟨Equiv.swap i j, ⋯⟩) i j) = L (grp i) (grp j)
      refine Eq.trans ?_ ((diag _ (fun f g => h2 (f i) (g j) (f j) (g i)) (cov i j h)).trans (m2 _ _ h fun k l => h2 (φ _ k) (φ _ l) (φ _ l) (φ _ k)))
      --> ⊢ … = S fun f g => h2 (f i) (g j) (f j) (g i) * ∏ k ∈ (univ.erase i).erase j, (ip (f k)) (g k)
      simp only [S]; refine sum_congr (by congr!) fun a _ => sum_congr (by congr!) fun b _ => ?_
      --> t1 : ∀ (i : Fin 10), (∑ σ, sgn σ * S fun f g => M1 f (g ∘ ⇑↑σ) i) = a✝ (grp i);  a : Fin 5 → Fin m
      --> x✝¹ : a ∈ univ;  b : Fin 5 → Fin m;  x✝ : b ∈ univ
      --> ⊢ w a * w b * M2 (f a) (f b ∘ ⇑(Equiv.swap i j)) i j = w a * w b * (h2 (f a i) (f b j) (f a j) (f b i) * ∏ k ∈ (univ.erase i).erase j, (ip (f a k)) (f b k))
      simp only [M2, comp_apply, Equiv.swap_apply_left, Equiv.swap_apply_right]; congr 2
      --> ⊢ ∏ x ∈ (univ.erase i).erase j, (ip (f a x)) (f b ((Equiv.swap i j) x)) = …
      exact prod_congr rfl fun k hk => by rw [Equiv.swap_apply_of_ne_of_ne (ne_of_mem_erase (mem_of_mem_erase hk)) (ne_of_mem_erase hk)]
    --> s : ¬(↑i < 5 ↔ ↑j < 5)
    --> ⊢ (∑ σ, sgn σ * S fun f g => M2 f (g ∘ ⇑↑σ) i j) = (S fun f g => M2 f g i j) - 0
    · rw [Fintype.sum_eq_single (1 : SG) fun σ h => by rw [z2 σ i j h fun e => s (by simpa [e] using σ.2 j), mul_zero], sgn_one, one_mul, sub_zero]; /-> ⊢ (S fun f g => M2 f (g ∘ ⇑↑1) i j) = S fun f g => M2 f g i j -/ rfl
  calc _ = ∑ i, ∑ σ : SG, sgn σ * S (fun f g => M1 f (g ∘ σ.1) i) + 1 / 2 * EE fun i j => ∑ σ : SG, sgn σ * S (fun f g => M2 f (g ∘ σ.1) i j) := by
        simp only [S, EE, mul_add, sum_add_distrib, mul_sum, sum_comm (γ := Fin 10) (α := SG), sum_comm (γ := Fin 10) (α := Fin 5 → Fin m), mul_left_comm (1 / 2 : ℝ)]
    _ = 2 * ∑ A, a A + ∑ A, ∑ B, if A = B then G A else 2 * J A B - L A B := by
        rw [EE_congr t3]; simp only [t1, EE, sum_erase_eq_sub (mem_univ _)]
        --> ⊢ ∑ x, a (grp x) + 1 / 2 * ∑ x, (∑ x_1, ((if grp x = grp x_1 then G (grp x) else J (grp x) (grp x_1)) - if ↑x < 5 ↔ ↑x_1 < 5 then L (grp x) (grp x_1) else 0) - ((if True then G (grp x) else J (grp x) (grp x)) - if True then L (grp x) (grp x) else 0)) = …
        clear_value a G J L
        simp [Fin.sum_univ_succ, grp]; ring
    _ = _ := by
        congr 1; refine sum_congr rfl fun A _ => sum_congr rfl fun B _ => ?_
        --> A : Fin 5;  x✝¹ : A ∈ univ;  B : Fin 5;  x✝ : B ∈ univ
        --> ⊢ (if A = B then G A else 2 * J A B - L A B) = …
        split_ifs; /-> h✝ : A = B  ⊢ G A = ∑ x, ∑ x_1, c A x * c A x_1 * h2 (φ A x) (φ A x_1) (φ A x) (φ A x_1) -/ · rfl
        --> h✝ : ¬A = B
        --> ⊢ 2 * J A B - L A B = ∑ x, ∑ x_1, c A x ^ 2 * c B x_1 ^ 2 * (2 * h2 (φ A x) (φ A x) (φ B x_1) (φ B x_1) - h2 (φ A x) (φ B x_1) (φ B x_1) (φ A x))
        simp only [J, L, mul_sum, ← sum_sub_distrib]; /-> ⊢ ∑ x, ∑ x_1, (2 * (c A x ^ 2 * c B x_1 ^ 2 * …) - c A x ^ 2 * c B x_1 ^ 2 * …) = ∑ x, ∑ x_1, c A x ^ 2 * c B x_1 ^ 2 * (2 * h2 (φ A x) (φ A x) (φ B x_1) (φ B x_1) - h2 (φ A x) (φ B x_1) (φ B x_1) (φ A x)) -/ exact sum_congr rfl fun _ _ => sum_congr rfl fun _ _ => by ring

/-! ### From energy inequalities to the claim -/
lemma conclude {l0 l1 L0 L1 U lo hi : ℝ} (h0 : 0 < l0) (h1 : l1 < 0)
    (a0 : ∀ ψ, Mol.IsState ψ → L0 ≤ Mol.energy ψ + l0 * momentumCorrelation ψ)
    (a1 : ∀ ψ, Mol.IsState ψ → L1 ≤ Mol.energy ψ + l1 * momentumCorrelation ψ)
    (up : BddBelow (Mol.energy '' {ψ | Mol.IsState ψ}) → (∃ ψ, Mol.IsState ψ) ∧ Mol.groundEnergy ≤ U)
    (b0 : U + l0 * lo < L0) (b1 : U + l1 * hi < L1) : Claim lo ∧ ¬Claim hi := by
  obtain ⟨⟨ψ0, s0⟩, hU⟩ := up ⟨(l0 * L1 - l1 * L0) / (l0 - l1), by
    --> ⊢ (l0 * L1 - l1 * L0) / (l0 - l1) ∈ lowerBounds (Mol.energy '' {ψ | Mol.IsState ψ})
    rintro _ ⟨ψ, s, rfl⟩; rw [div_le_iff₀ (by linarith)]; /-> ψ : (Fin 10 → Space) → ℝ;  s : ψ ∈ {ψ | Mol.IsState ψ}  ⊢ l0 * L1 - l1 * L0 ≤ Mol.energy ψ * (l0 - l1) -/ nlinarith [a0 ψ s, a1 ψ s]⟩
  --> hU : Mol.groundEnergy ≤ U;  ψ0 : (Fin 10 → Space) → ℝ;  s0 : Mol.IsState ψ0
  let S := {a | ∃ ε > 0, ∀ ψ, Mol.IsState ψ → Mol.energy ψ ≤ Mol.groundEnergy + ε → a ≤ momentumCorrelation ψ}
  have m : lo ∈ S := ⟨L0 - (U + l0 * lo), by linarith, fun ψ s e => le_of_mul_le_mul_left (by linarith [a0 ψ s]) h0⟩
  have u : ∀ a ∈ S, a ≤ (L1 - U) / l1 := by
    rintro a ⟨ε, hε, h⟩
    --> a ε : ℝ;  hε : ε > 0
    --> h : ∀ (ψ : (Fin 10 → Space) → ℝ), Mol.IsState ψ → Mol.energy ψ ≤ Mol.groundEnergy + ε → a ≤ momentumCorrelation ψ
    rw [le_div_iff_of_neg h1]; refine le_of_forall_pos_le_add fun δ hδ => ?_
    --> δ : ℝ;  hδ : 0 < δ  ⊢ L1 - U ≤ a * l1 + δ
    obtain ⟨_, ⟨ψ, s, rfl⟩, e⟩ := Real.lt_sInf_add_pos (s := Mol.energy '' {ψ | Mol.IsState ψ}) ⟨_, ψ0, s0, rfl⟩ (lt_min hε hδ)
    --> ψ : (Fin 10 → Space) → ℝ;  s : ψ ∈ {ψ | Mol.IsState ψ}
    --> e : Mol.energy ψ < sInf (Mol.energy '' {ψ | Mol.IsState ψ}) + min ε δ
    change _ < Mol.groundEnergy + _ at e
    --> e : Mol.energy ψ < Mol.groundEnergy + min ε δ
    nlinarith [h ψ s (by linarith [min_le_left ε δ]), a1 ψ s, min_le_right ε δ]
  refine ⟨le_csSup ⟨_, u⟩ m, fun h => ?_⟩
  --> h : Claim hi  ⊢ False
  have := le_trans h (csSup_le ⟨_, m⟩ u)
  --> this : hi ≤ (L1 - U) / l1
  rw [le_div_iff_of_neg h1] at this; /-> this : L1 - U ≤ hi * l1 -/ linarith
end Sol
end
noncomputable section
namespace Sol
open Finset Function
open LinearMap (BilinForm)
local notation "⟪" x ", " y "⟫" => inner ℝ x y
local notation "π" => Real.pi
/-- The assertions of `numerics.py`, by name. -/
structure FF : Prop where
  htri : (((0 : ℕ) < Numerics.«K») ∧ ((Numerics.«K» ≤ Numerics.«nP») ∧ ((Numerics.«nf» < Numerics.«nP») ∧ (∀ «a» : ℕ, «a» < Numerics.«nP» → (∀ «b» : ℕ, «b» < («a» + (1 : ℕ)) → (((Numerics.«ta» (Numerics.«tri» «a» «b»)) = … (the rest restates the numerics in Lean)
lemma ff (h : Facts) : FF := by
  obtain ⟨htri, hpar, hnuc, hnucp, hheat, hinv, hrot, hcopy, hcd, hOg, horb, hwpt, hnblk, hnpos, hxq, hgrid, hpc, heblk, helen, hxpos, hbig, hDx, hbblk, hoff, hMm, hcol, hside, hclQ, hclP, hZ, hD, hlow, hAg, hAw, hup, hfin, -⟩ := h
  --> htri : 0 < Numerics.K ∧ Numerics.K ≤ Numerics.nP ∧ Numerics.nf < Numerics.nP ∧ ∀ a < Numerics.nP, ∀ b < a + 1, Numerics.ta (Numerics.tri a b) = a ∧ Numerics.tb (Numerics.tri a b) = b
  --> hpar : 0 ≤ Numerics.eH ∧ 0 ≤ Numerics.kb ∧ 0 < Numerics.gA ∧ 0 < Numerics.gB
  --> hnuc : ∀ t < 2, Numerics.qok t 1 0 1 (-Numerics.eH) = 1
  --> hnucp : ∀ t < 2, ∀ k < Numerics.rn t + 1, 0 ≤ Numerics.rc t k
  --> hheat : Numerics.qok 2 (Numerics.kb / 2) Numerics.gA 0 1 = 1
  --> hinv : (∀ i < Numerics.nR, 0 < Numerics.tlo 1 0 0 (Numerics.G0 3 (Numerics.rr i)) (Numerics.G1 3 (Numerics.rr i)) (Numerics.G2 3 (Numerics.rr i) (Numerics.rr (i + 1) - Numerics.rr i)) (Numerics.rr (i + 1) - Numerics.rr i) 0 ∧ Numerics.rr i ≤ Numerics.ulo (Numerics.rr i) (Numerics.rr (i + 1) - Numerics.rr i)) ∧ 0 < Numerics.G3 3 ∧ 1 ≤ Numerics.G3 4 * Numerics.G3 3
  --> hrot : ∀ a < Numerics.nh, Numerics.gl (2 * a + 1) = Numerics.gl (2 * a) ∧ Numerics.gr (2 * a + 1) 0 = -Numerics.gr (2 * a) 0 ∧ Numerics.gr (2 * a + 1) 1 = -Numerics.gr (2 * a) 1 ∧ Numerics.gr (2 * a + 1) 2 = Numerics.gr (2 * a) 2
  --> hcopy : ∀ t < 5, ∀ i < Numerics.nP, Numerics.gt (Numerics.oF + t * Numerics.nP + i) = t ∧ Numerics.gl (Numerics.oF + t * Numerics.nP + i) = Numerics.gl i ∧ ∀ d < 3, Numerics.gr (Numerics.oF + t * Numerics.nP + i) d = Numerics.gr i d
  --> hcd : ∀ p < Numerics.K, ∀ k < Numerics.K, Numerics.pf2 k = Numerics.pf2 p ∨ Numerics.cd p k = 0
  --> hOg : ∀ p < Numerics.K, 0 < ∑ b ∈ range Numerics.K, Numerics.Og p 1 b * Numerics.Og p 2 b
  --> horb : (∀ p < Numerics.K, ∀ k < Numerics.ln1 p, Numerics.ix1 p k < Numerics.nP ∧ Numerics.pf1 (Numerics.ix1 p k) = Numerics.pf2 p) ∧ (∀ p < Numerics.K, ∀ k < Numerics.K, Numerics.pf2 k = Numerics.pf2 p ∨ Numerics.co2 p k = 0) ∧ ∀ p < Numerics.K, Numerics.at2 (Numerics.pf2 p % 2) (Numerics.po2 p) = p
  --> hwpt : (∀ t < Numerics.rn 4, Numerics.rc 4 t ≤ 0) ∧ ∀ m < Numerics.nf, Numerics.ft m < Numerics.rn 4 ∧ Numerics.gl (Numerics.oW + m) = Numerics.rl 4 (Numerics.ft m)
  --> hnblk : Numerics.no 0 = 0 ∧ ∀ A < 7, Numerics.no (A + 1) = Numerics.no A + Numerics.rn (Numerics.nT A) ∧ ∀ k < Numerics.rn (Numerics.nT A), Numerics.nb (Numerics.no A + k) = A ∧ Numerics.nl (Numerics.no A + k) = k
  --> hnpos : ∀ j < Numerics.nV, Numerics.gl (Numerics.oW + (Numerics.nf + j)) = Numerics.rl (Numerics.nT (Numerics.nb j)) (Numerics.nl j) ∧ ∀ d < 3, Numerics.gr (Numerics.oW + (Numerics.nf + j)) d = Numerics.nC (Numerics.nb j) d
  --> hxq : ∀ k < 3, ∀ d < 3, ∀ i < Numerics.gn k d + 1, ∀ j < Numerics.gm k, if 0 ≤ Numerics.gc k j then Numerics.xw k d j * Numerics.xv k d i j ≤ ↑(Numerics.xq k d i j) else Numerics.xq k d i j = 0 ∨ ↑(Numerics.xq k d i j) ≤ Numerics.xw k d j * Numerics.xv k d i j
  --> hgrid : ∀ k < 3, (∀ j < Numerics.gm k, ∀ d < 3, Numerics.gp k d 0 ≤ Numerics.gz (Numerics.oW + j) d ∧ Numerics.gz (Numerics.oW + j) d ≤ Numerics.gp k d (Numerics.gn k d)) ∧ ∀ a < Numerics.gn k 0 + 1, ∀ b < Numerics.gn k 1 + 1, Numerics.gok k a b = 1
  --> hpc : Numerics.gm0 ≤ Numerics.nL ∧ Numerics.nf + Numerics.nV ≤ Numerics.nL ∧ ∀ j < Numerics.nL, 0 < Numerics.pc j
  --> heblk : Numerics.eo 0 = 0 ∧ ∀ b < Numerics.nX + 2, Numerics.eo (b + 1) = Numerics.eo b + Numerics.en b ∧ ∀ k < Numerics.en b, Numerics.eb (Numerics.eo b + k) = b ∧ Numerics.ek (Numerics.eo b + k) = k
  --> helen : Numerics.en 0 = 5 * Numerics.K ∧ Numerics.en 1 = Numerics.nL ∧ Numerics.eg 1 = Numerics.oW ∧ ∀ b < Numerics.nX + 1, ∀ k < Numerics.en (b + 1), 5 * Numerics.K ≤ Numerics.eo (b + 1) ∧ Numerics.gt (Numerics.eg (b + 1) + k) = 3
  --> hxpos : Numerics.oF = Numerics.oW + Numerics.nL ∧ ∀ k < Numerics.nL, Numerics.gt (Numerics.oW + k) = 3
  --> hbig : Numerics.psd Numerics.nE fun i j => (if Numerics.eb i = Numerics.eb j then Numerics.Db (Numerics.eb i) (Numerics.ek i) (Numerics.ek j) else 0) + 2 * Numerics.Nx i (Numerics.eb j) (Numerics.ek j) - Numerics.Yd (Numerics.K + i) (Numerics.K + j) + ∑ p ∈ range Numerics.K, Numerics.Na i p * Numerics.Nb j p
  --> hDx : 0 < Numerics.par 6 ∧ ∀ b < Numerics.nX, Numerics.psd (Numerics.en (b + 2)) fun k l => Numerics.Dx (b + 2) k l - if k = l then Numerics.par 6 else 0
  --> hbblk : Numerics.bo 0 = 0 ∧ ∀ b < 4, Numerics.bo (b + 1) = Numerics.bo b + Numerics.bn b ∧ ∀ k < Numerics.bn b, Numerics.bk (Numerics.bo b + k) = b ∧ Numerics.bl (Numerics.bo b + k) = k
  --> hoff : Numerics.psd Numerics.nB fun i j => (if Numerics.bk i = Numerics.bk j then Numerics.Ub (Numerics.bk i) (Numerics.bl j) (Numerics.bl i) else 0) - Numerics.Ue i j
  --> hMm : ∀ b < 4, Numerics.psd (Numerics.bn b) fun i j => if j < i then 2 * Numerics.Mm b i j else if i = j then Numerics.Mm b i j else 0
  --> hcol : (∀ j < Numerics.nB, Numerics.ba j < Numerics.K ∧ Numerics.bb j < Numerics.K ∧ ∀ p < Numerics.K, ∀ q < Numerics.K, Numerics.dl (Numerics.ba j) p * Numerics.dl (Numerics.bb j) q + Numerics.bs j * (Numerics.dl (Numerics.bb j) p * Numerics.dl (Numerics.ba j) q) = ∑ t ∈ range 2, Numerics.dl (Numerics.ci p q t) j * Numerics.cc p q t) ∧ ∀ p < Numerics.K, ∀ q < Numerics.K, ∀ t < 2, Numerics.ci p q t < Numerics.nB
  --> hside : (∀ s < 2, 0 ≤ Numerics.kap s ∧ Numerics.nu s ≠ 0 ∧ Numerics.kb + Numerics.gb 2 ≤ Numerics.ka s ∧ ∀ c < 2, 0 < Numerics.om s c) ∧ ∀ p < Numerics.K, Numerics.cl p < 2
  --> hclQ : ∀ s < 2, Numerics.psd (4 * Numerics.K + Numerics.K) fun i j => Numerics.Ht s i j - 9 * |Numerics.nu s| * ∑ d ∈ range 3, ∑ p ∈ range Numerics.K, Numerics.row s 2 d p i * Numerics.row s 2 d p j - if 4 * Numerics.K ≤ i ∧ 4 * Numerics.K ≤ j then Numerics.hq s (i - 4 * Numerics.K) (j - 4 * Numerics.K) else 0
  --> hZ : (∀ c < 3, 0 ≤ Numerics.zq c ∧ (∀ i < Numerics.K * Numerics.K + 1, Numerics.zx c i < Numerics.zn c) ∧ (∀ v < 2, Numerics.psd (Numerics.zn c) fun i j => Numerics.Zm c v i j) ∧ Numerics.psd Numerics.K fun i j => Numerics.Xc c i j) ∧ Numerics.zl 0 = 0 ∧ Numerics.zl 2 = 0
  --> hD : ∀ c < 3, Numerics.psd (Numerics.K * Numerics.K) fun i j => Numerics.Dc c (i / Numerics.K) (i % Numerics.K) (j / Numerics.K) (j % Numerics.K) + Numerics.Dc c (i % Numerics.K) (i / Numerics.K) (j % Numerics.K) (j / Numerics.K)
  --> hlow : Numerics.par 7 ≤ Numerics.Lo 0 ∧ Numerics.par 8 ≤ Numerics.Lo 1 ∧ Numerics.par 8 ≤ Numerics.Lo 2
  --> hAg : ∀ p < Numerics.nO, 0 < ∑ b ∈ range Numerics.nO, Numerics.Ag p 1 b * Numerics.Ag p 2 b
  --> hAw : Numerics.nA ≤ Numerics.nP ∧ ∀ A < 5, 0 < ∑ l ∈ range Numerics.mA, Numerics.Aw A l ^ 2
  --> hup : 2 * ∑ a ∈ range Numerics.nA, ∑ b ∈ range Numerics.nA, (∑ A ∈ range 5, Numerics.AD a b A) * Numerics.Ah (Numerics.oA + a) (Numerics.oA + b) + (∑ i ∈ range (Numerics.tri Numerics.nA 0), Numerics.Av i) / 2 ≤ Numerics.par 9
  --> hfin : 0 < Numerics.lam 0 ∧ Numerics.lam 1 < 0 ∧ Numerics.par 9 + Numerics.lam 0 * -3.7537 < Numerics.par 7 ∧ Numerics.par 9 + Numerics.lam 1 * 13.1982 < Numerics.par 8
  exact ⟨htri, hpar, hnuc, hnucp, hheat, hinv, hrot, hcopy, hcd, hOg, horb, hwpt, hnblk, hnpos, hxq, hgrid, hpc, heblk, helen, hxpos, hbig, hDx, hbblk, hoff, hMm, hcol, hside, hclQ, hclP, hZ, hD, hlow, hAg, hAw, hup, hfin⟩
end Sol
end
noncomputable section
namespace Sol
open Finset Function
open LinearMap (BilinForm)
local notation "⟪" x ", " y "⟫" => inner ℝ x y
local notation "π" => Real.pi
open Numerics
open Real (exp)

/-! ### What the numerical tables mean: basics -/
section
variable {E : Type*} [AddCommGroup E] [Module ℝ E]
lemma lc_lc (n m c) (a : ℕ → ℕ → ℝ) (f : ℕ → E) : lc n c (fun q => lc m (a q) f) = lc m (fun i => ∑ q ∈ range n, c q * a q i) f := by
  simp only [lc, smul_sum, sum_smul, mul_smul]; exact sum_comm
lemma lc_dl {n j} (h : j < n) (f : ℕ → E) : lc n (dl j) f = f j := by simp [lc, dl, h]
lemma lc_congr {n c} {f g : ℕ → E} (h : ∀ i < n, f i = g i) : lc n c f = lc n c g := sc fun i hi => by rw [h i hi]
lemma lc_congr' {n c d} {f : ℕ → E} (h : ∀ i < n, c i = d i) : lc n c f = lc n d f := sc fun i hi => by rw [h i hi]
lemma lcf (L : E →ₗ[ℝ] ℝ) (n c f) : L (lc n c f) = ∑ i ∈ range n, c i * L (f i) := map_lc ..
end
lemma dl_kd : dl = kd := rfl
lemma mu_l (L : Sz →ₗ[ℝ] ℝ) (n c f g) : L (mu (lc n c f) g) = ∑ i ∈ range n, c i * L (mu (f i) g) := lcl (mu.compr₂ L) ..
lemma mu_r (L : Sz →ₗ[ℝ] ℝ) (n c f g) : L (mu g (lc n c f)) = ∑ i ∈ range n, c i * L (mu g (f i)) := lcr (mu.compr₂ L) ..
lemma mu_lr (L : Sz →ₗ[ℝ] ℝ) (n c f m d g) : L (mu (lc n c f) (lc m d g)) = ∑ i ∈ range n, c i * ∑ j ∈ range m, d j * L (mu (f i) (g j)) := by
  rw [mu_l]; /-> ⊢ ∑ i ∈ range n, c i * L ((mu (f i)) (lc m d g)) = … -/ simp only [mu_r]

def Zc (i : ℕ) : X := !₂[gz i 0, gz i 1, gz i 2]
def PZ (i j : ℕ) : X := !₂[pz i j 0, pz i j 1, pz i j 2]
def G (i : ℕ) : Sz := NG (gs i) (Zc i)
def Atm (i : ℕ) : Sz := op (gt i) (G i)
lemma gs_pos (i) : 0 < gs i := Real.exp_pos _
lemma ps_pos (i j) : 0 < ps i j := by have := gs_pos i; have := gs_pos j; unfold ps; positivity
lemma rs_pos (t k) : 0 < rs t k := Real.exp_pos _
lemma rb_nn (t k) : 0 ≤ rb t k := by have := rs_pos t k; unfold rb; /-> this : 0 < rs t k  ⊢ 0 ≤ if k < rn t then π / rs t k else 0 -/ split_ifs <;> positivity
lemma qq_mk (a b c x y z : ℝ) : qq !₂[a, b, c] !₂[x, y, z] = sq3 (a - x) (b - y) (c - z) := by
  rw [qq, nsq]; /-> ⊢ -π * ((!₂[a, b, c] - !₂[x, y, z]).ofLp 0 ^ 2 + (!₂[a, b, c] - !₂[x, y, z]).ofLp 1 ^ 2 + (!₂[a, b, c] - !₂[x, y, z]).ofLp 2 ^ 2) = sq3 (a - x) (b - y) (c - z) -/ simp [sq3, mpi, sq]
lemma G_mul (i j) : mu (G i) (G j) = pw i j • NG (ps i j) (PZ i j) := by
  rw [G, G, NG_mul (gs_pos _) (gs_pos _)]; congr 1
  --> ⊢ nd (gs i + gs j) (qq (Zc i) (Zc j)) = pw i j
  · rw [Zc, Zc, qq_mk]; /-> ⊢ nd (gs i + gs j) (sq3 (gz i 0 - gz j 0) (gz i 1 - gz j 1) (gz i 2 - gz j 2)) = pw i j -/ rfl
  --> ⊢ NG (gs i * gs j / (gs i + gs j)) (cen (gs i) (gs j) (Zc i) (Zc j)) = NG (ps i j) (PZ i j)
  · congr 1; ext d; /-> d : Fin 3  ⊢ (cen (gs i) (gs j) (Zc i) (Zc j)).ofLp d = (PZ i j).ofLp d -/ fin_cases d <;> simp [cen, Zc, PZ, pz] <;> ring
lemma G_ip (i j) : ip (G i) (G j) = pw i j := by rw [G, G, NG_ip (gs_pos _) (gs_pos _), Zc, Zc, qq_mk]; rfl
lemma op3 (f) : op 3 f = f := rfl
lemma aov_eq {s t} (hs : 0 < s) (ht : 0 < t) (n m) (a b c x y z : ℝ) :
    ip (op n (NG s !₂[a, b, c])) (op m (NG t !₂[x, y, z])) = aov n m (s + t) (a - x) (b - y) (c - z) := by
  have : ∀ n, (!₂[a, b, c] - !₂[x, y, z] : X) (fi n) = if n % 3 = 0 then a - x else if n % 3 = 1 then b - y else c - z := fun n => by
    --> ⊢ (!₂[a, b, c] - !₂[x, y, z]).ofLp (fi n) = if n % 3 = 0 then a - x else if n % 3 = 1 then b - y else c - z
    have : n % 3 = 0 ∨ n % 3 = 1 ∨ n % 3 = 2 := by omega
    rcases this with h | h | h <;> simp [fi, h]
  rw [op_ip hs ht, qq_mk, this, this]; /-> ⊢ ova n m (s + t) (sq3 (a - x) (b - y) (c - z)) (if n % 3 = 0 then a - x else if n % 3 = 1 then b - y else c - z) (if m % 3 = 0 then a - x else if m % 3 = 1 then b - y else c - z) = … -/ rfl
lemma Atm_ip (i j) : ip (Atm i) (Atm j) = ah 0 i j := by rw [ah, add_zero]; /-> ⊢ (ip (Atm i)) (Atm j) = aov (gt i) (gt j) (gs i + gs j) (gz i 0 - gz j 0) (gz i 1 - gz j 1) (gz i 2 - gz j 2) -/ exact aov_eq (gs_pos _) (gs_pos _) ..

def RF (t : ℕ) (r : ℝ) : ℝ := GS (rn t + 1) (rc t) (rb t) r
lemma RF_eq (t) (x z : X) : RF t ‖x - z‖ = ∑ k ∈ range (rn t), rv t k * NG (rs t k) z x + rc t (rn t) := by
  rw [RF, GS, sum_range_succ]; congr 1
  --> ⊢ ∑ x_1 ∈ range (rn t), rc t x_1 * exp (-rb t x_1 * ‖x - z‖ ^ 2) = …
  · refine sc fun k hk => ?_
    --> k : ℕ;  hk : k < rn t  ⊢ rc t k * exp (-rb t k * ‖x - z‖ ^ 2) = rv t k * (NG (rs t k) z) x
    have h := rs_pos t k; have := Real.sqrt_pos.2 h
    --> h : 0 < rs t k;  this : 0 < √(rs t k)
    rw [NG_ap h, rb, if_pos hk, rv, nd, qq]; /-> ⊢ rc t k * exp (-(π / rs t k) * ‖x - z‖ ^ 2) = rc t k * (rs t k * √(rs t k)) * (exp (-π * ‖x - z‖ ^ 2 / rs t k) / (rs t k * √(rs t k))) -/ field_simp
  --> ⊢ rc t (rn t) * exp (-rb t (rn t) * ‖x - z‖ ^ 2) = rc t (rn t)
  · simp [rb]
lemma RF_ker (t) : Ker fun x : X => RF t ‖x‖ := Bd.ker ⟨by unfold RF GS; fun_prop, ∑ k ∈ range (rn t + 1), |rc t k|, fun x =>
  (abs_sum_le_sum_abs _ _).trans (sle fun k _ => by
    --> ⊢ |rc t k * exp (-rb t k * ‖x‖ ^ 2)| ≤ |rc t k|
    rw [abs_mul]; refine mul_le_of_le_one_right (abs_nonneg _) ?_
    --> ⊢ |exp (-rb t k * ‖x‖ ^ 2)| ≤ 1
    have := rb_nn t k; simp; /-> this : 0 ≤ rb t k  ⊢ 0 ≤ rb t k * ‖x‖ ^ 2 -/ positivity)⟩
lemma rr_grid : Grid nR rr := ⟨by simp [rr], fun i _ => by unfold rr; /-> ⊢ 0 ≤ if i = 0 then 0 else exp (par 0 * (↑i / ↑nR - 0.53) + par 1 * (↑i / ↑nR - 0.53) ^ 3) -/ split_ifs <;> positivity⟩
lemma of_ite {p : Prop} {_ : Decidable p} (h : (if p then 1 else 0) = 1) : p := by by_contra n; simp [n] at h
lemma qok_ok {t a g k l} (h : qok t a g k l = 1) (ha : 0 ≤ a) (hg : 0 ≤ g) (r) (hr : 0 ≤ r) : l + k * r ≤ (a * r ^ 2 + g) * RF t r := by
  obtain ⟨h0, h1, h2, h3⟩ := of_ite h
  --> h0 : ∀ i < nR, l + k * rr i ≤ qlo t a g k (rr i) (rr (i + 1) - rr i);  h1 : 0 ≤ G3 t
  --> h2 : k ≤ a * rr nR * G3 t;  h3 : l ≤ rr nR * (a * rr nR * G3 t - k)
  exact quad_ineq (fun _ _ => rb_nn _ _) rr_grid ha hg h0 h1 h2 h3 r hr

def hh (a : ℕ) : Sz := lc 2 (fun e => sg (a * e)) fun e => G (2 * (a / 2) + e)
def pre (p : ℕ) : Sz := lc (ln1 p) (co1 p) fun k => hh (ix1 p k)
def orb (p : ℕ) : Sz := lc nP (C p) G

def rot : X ≃ₗᵢ[ℝ] X := LinearIsometryEquiv.piLpCongrRight 2 fun i : Fin 3 => if i = 2 then LinearIsometryEquiv.refl ℝ ℝ else LinearIsometryEquiv.neg ℝ
lemma rot_mk (a b c : ℝ) : rot !₂[a, b, c] = !₂[-a, -b, c] := by ext i; /-> i : Fin 3  ⊢ (rot !₂[a, b, c]).ofLp i = !₂[-a, -b, c].ofLp i -/ fin_cases i <;> simp [rot]
attribute [irreducible] rot
def Par (m : ℕ) (f : Sz) : Prop := ∀ x, f (rot x) = sg m * f x
lemma sg_add (a b) : sg (a + b) = sg a * sg b := by unfold sg; split_ifs <;> first | omega | simp
lemma Par.mu {a b f g} (h : Par a f) (k : Par b g) : Par (a + b) (mu f g) := fun x => by simp only [mu_ap, h x, k x, sg_add]; /-> ⊢ sg a * f x * (sg b * g x) = sg a * sg b * (f x * g x) -/ ring
lemma Par.orth {a b f g} (h : Par a f) (k : Par b g) (e : (a + b) % 2 ≠ 0) : ip f g = 0 := by
  have := rot.measurePreserving.integral_comp rot.toHomeomorph.measurableEmbedding (Sol.mu f g)
  --> this : ∫ (x : X), ((Sol.mu f) g) (rot x) ∂volume = ∫ (y : X), ((Sol.mu f) g) y ∂volume
  simp only [h.mu k _, integral_const_mul, sg, if_neg e] at this
  --> this : -1 * ∫ (a : X), ((Sol.mu f) g) a ∂volume = ∫ (a : X), ((Sol.mu f) g) a ∂volume
  simp only [mu_ap, ← ip_def] at this; /-> this : -1 * (ip f) g = (ip f) g -/ linarith

lemma gs_on {n m : ℕ} {T : ℕ → ℕ → ℕ → ℝ} {S c : ℕ → ℕ → ℝ} {f : ℕ → Sz}
    (hS : ∀ p < n, ∀ q < n, S p q = ∑ i ∈ range m, c p i * ∑ j ∈ range m, c q j * ip (f i) (f j))
    (hT : ∀ p t a, T p t a = if t = 0 then (if a < p then ∑ b ∈ range n, T a 3 b * S b p else 0) else if t = 1 then dl a p - ∑ q ∈ range p, T p 0 q * T q 3 a
      else if t = 2 then ∑ b ∈ range n, T p 1 b * S a b else T p 1 a / √(∑ b ∈ range n, T p 1 b * T p 2 b))
    (hp : ∀ p < n, 0 < ∑ b ∈ range n, T p 1 b * T p 2 b) : ON n fun p => lc m (fun i => ∑ q ∈ range n, T p 3 q * c q i) f := by
  simp only [← lc_lc]
  --> ⊢ ON n fun p => lc n (T p 3) fun q => lc m (c q) f
  exact gram_schmidt ip ip_comm n _ T S (fun a ha b hb => by rw [hS a ha b hb, lcl]; simp only [lcr]) (fun p q h => by rw [hT]; /-> p q : ℕ;  h : q < p  ⊢ (if 0 = 0 then if q < p then ∑ b ∈ range n, T q 3 b * S b p else 0 else if 0 = 1 then dl q p - ∑ q_1 ∈ range p, T p 0 q_1 * T q_1 3 q else if 0 = 2 then ∑ b ∈ range n, T p 1 b * S q b else T p 1 q / √(∑ b ∈ range n, T p 1 b * T p 2 b)) = ∑ a ∈ range n, T q 3 a * S a p -/ simp [h])
    (fun p a => hT p 1 a) (fun p a => hT p 2 a) (fun p a => hT p 3 a) hp

namespace FF
variable (H : FF)
include H
lemma Kpos : 0 < K := H.htri.1
lemma KP {p} (h : p < K) : p < nP := h.trans_le H.htri.2.1
lemma tab {a b} (ha : a < nP) (h : b ≤ a) : ta (tri a b) = a ∧ tb (tri a b) = b := H.htri.2.2.2 a ha b (by omega)
lemma t2 {α : Type} {a b} (ha : a < nP) (hb : b < nP) (f : ℕ → ℕ → α) (hf : f b a = f a b) : f (ta (tr2 a b)) (tb (tr2 a b)) = f a b := by
  have := H.tab (max_lt ha hb) min_le_max
  --> this : ta (tri (max a b) (min a b)) = max a b ∧ tb (tri (max a b) (min a b)) = min a b
  rw [tr2, this.1, this.2]; /-> ⊢ f (max a b) (min a b) = f a b -/ rcases le_total a b with h | h <;> simp [h, hf]
lemma t2mu {a b} (ha : a < nP) (hb : b < nP) (f : ℕ → Sz) : mu (f (ta (tr2 a b))) (f (tb (tr2 a b))) = mu (f a) (f b) :=
  H.t2 ha hb (fun a b => mu (f a) (f b)) (mu_comm ..)

lemma inv (r) (hr : 0 < r) : 0 < RF 3 r ∧ 1 ≤ (1 / r + RF 4 r) * RF 3 r :=
  inv_ineq (fun _ _ => rb_nn _ _) (fun _ _ => rb_nn _ _) rr_grid H.hinv.1 H.hinv.2.1 H.hinv.2.2 r hr

lemma pre_eq {p} (hp : p < K) : pre p = lc nP (Ca p) G := by
  unfold Ca; simp only [← lc_lc]
  --> ⊢ pre p = lc (ln1 p) (co1 p) fun q => lc 2 (fun q_1 => sg (ix1 p q * q_1)) fun q_1 => lc nP (dl (2 * (ix1 p q / 2) + q_1)) G
  refine lc_congr fun k hk => lc_congr fun e he => (lc_dl ?_ _).symm
  --> k : ℕ;  hk : k < ln1 p;  e : ℕ;  he : e < 2  ⊢ 2 * (ix1 p k / 2) + e < nP
  have := (H.horb.1 p hp k hk).1; unfold nP at *; /-> this : ix1 p k < 2 * nh  ⊢ 2 * (ix1 p k / 2) + e < 2 * nh -/ omega
lemma orb_eq (p) : orb p = lc K (co2 p) pre := by rw [lc_congr fun q hq => H.pre_eq hq, lc_lc]; /-> ⊢ orb p = lc nP (fun i => ∑ q ∈ range K, co2 p q * Ca q i) G -/ rfl
lemma G_rot {a} (ha : a < nP) (x) : G (2 * (a / 2) + 1) (rot x) = G (2 * (a / 2)) x ∧ G (2 * (a / 2)) (rot x) = G (2 * (a / 2) + 1) x := by
  obtain ⟨e, e0, e1, e2⟩ := H.hrot (a / 2) (by unfold nP at ha; /-> ha : a < 2 * nh  ⊢ a / 2 < nh -/ omega)
  --> e : gl (2 * (a / 2) + 1) = gl (2 * (a / 2));  e0 : gr (2 * (a / 2) + 1) 0 = -gr (2 * (a / 2)) 0
  --> e1 : gr (2 * (a / 2) + 1) 1 = -gr (2 * (a / 2)) 1;  e2 : gr (2 * (a / 2) + 1) 2 = gr (2 * (a / 2)) 2
  have a1 : Zc (2 * (a / 2) + 1) = rot (Zc (2 * (a / 2))) := by simp only [Zc, rot_mk, gz, e0, e1, e2, neg_div]
  have a2 : Zc (2 * (a / 2)) = rot (Zc (2 * (a / 2) + 1)) := by simp only [Zc, rot_mk, gz, e0, e1, e2, neg_div, neg_neg]
  simp only [G, NG_ap (gs_pos _)]; simp only [gs, e, qq]; constructor
  --> ⊢ nd (exp (gl (2 * (a / 2)))) (-π * ‖rot x - Zc (2 * (a / 2) + 1)‖ ^ 2) = nd (exp (gl (2 * (a / 2)))) (-π * ‖x - Zc (2 * (a / 2))‖ ^ 2)
  · rw [a1, ← map_sub, rot.norm_map]
  --> ⊢ nd (exp (gl (2 * (a / 2)))) (-π * ‖rot x - Zc (2 * (a / 2))‖ ^ 2) = nd (exp (gl (2 * (a / 2)))) (-π * ‖x - Zc (2 * (a / 2) + 1)‖ ^ 2)
  · rw [a2, ← map_sub, rot.norm_map]
omit H in
lemma hh_eq (a) : hh a = G (2 * (a / 2)) + sg a • G (2 * (a / 2) + 1) := by simp [hh, lc, sum_range_succ, show sg 0 = 1 from rfl]
lemma hh_par {a} (ha : a < nP) : Par a (hh a) := fun x => by
  --> ⊢ (hh a) (rot x) = sg a * (hh a) x
  simp only [hh_eq, add_apply, smul_apply, H.G_rot ha, sg]; /-> ⊢ (G (2 * (a / 2) + 1)) x + (if a % 2 = 0 then 1 else -1) • (G (2 * (a / 2))) x = (if a % 2 = 0 then 1 else -1) * ((G (2 * (a / 2))) x + (if a % 2 = 0 then 1 else -1) • (G (2 * (a / 2) + 1)) x) -/ split_ifs <;> simp <;> ring
lemma hh_par' {a} (ha : a < nP) : Par (pf1 a) (hh a) := fun x => by rw [H.hh_par ha]; /-> ⊢ sg a * (hh a) x = sg (pf1 a) * (hh a) x -/ simp [sg, pf1]
lemma pre_par (p) (hp : p < K) : Par (pf2 p) (pre p) := fun x => by
  --> ⊢ (pre p) (rot x) = sg (pf2 p) * (pre p) x
  simp only [pre, lc, _root_.sum_apply, smul_apply, mul_sum]; refine sc fun k hk => ?_
  --> k : ℕ;  hk : k < ln1 p  ⊢ co1 p k • (hh (ix1 p k)) (rot x) = sg (pf2 p) * co1 p k • (hh (ix1 p k)) x
  have := H.horb.1 p hp k hk
  --> this : ix1 p k < nP ∧ pf1 (ix1 p k) = pf2 p
  rw [H.hh_par' this.1, this.2, mul_smul_comm]
lemma orth : ON K orb := by
  have P : ∀ p < K, Par (pf2 p) (lc nP (Cb p) G) := fun p hp x => by
    --> p : ℕ;  hp : p < K;  x : X  ⊢ (lc nP (Cb p) G) (rot x) = sg (pf2 p) * (lc nP (Cb p) G) x
    unfold Cb; rw [← lc_lc, ← lc_congr fun q hq => H.pre_eq hq]
    --> ⊢ (lc K (cd p) fun q => pre q) (rot x) = sg (pf2 p) * (lc K (cd p) fun q => pre q) x
    simp only [lc, _root_.sum_apply, smul_apply, mul_sum]; refine sc fun k hk => ?_
    --> k : ℕ;  hk : k < K  ⊢ cd p k • (pre k) (rot x) = sg (pf2 p) * cd p k • (pre k) x
    rcases H.hcd p hp k hk with e | e
    --> e : pf2 k = pf2 p
    · rw [H.pre_par k hk, e, mul_smul_comm]
    --> e : cd p k = 0
    · simp [e]
  convert gs_on (m := nP) (S := Sb) (c := Cb) (f := G) (fun p hp q hq => by
    --> p : ℕ;  hp : p < K;  q : ℕ;  hq : q < K
    --> ⊢ Sb p q = ∑ i ∈ range nP, Cb p i * ∑ j ∈ range nP, Cb q j * (ip (G i)) (G j)
    unfold Sb; split_ifs with e
    --> e : (pf2 p + pf2 q) % 2 = 0
    --> ⊢ ∑ i ∈ range nP, Cb p i * Sa i q = ∑ i ∈ range nP, Cb p i * ∑ j ∈ range nP, Cb q j * (ip (G i)) (G j)
    · simp only [G_ip]; /-> ⊢ ∑ i ∈ range nP, Cb p i * Sa i q = ∑ x ∈ range nP, Cb p x * ∑ x_1 ∈ range nP, Cb q x_1 * pw x x_1 -/ rfl
    --> e : ¬(pf2 p + pf2 q) % 2 = 0
    --> ⊢ 0 = ∑ i ∈ range nP, Cb p i * ∑ j ∈ range nP, Cb q j * (ip (G i)) (G j)
    · rw [← (P p hp).orth (P q hq) e, lcl]; simp only [lcr]) (fun p t a => by rw [Og]) H.hOg with p
  --> p : ℕ  ⊢ orb p = lc nP (fun i => ∑ q ∈ range K, Og p 3 q * Cb q i) G
  unfold orb C co2 Cb; /-> ⊢ lc nP (fun i => ∑ q ∈ range K, (∑ q_1 ∈ range K, Og p 3 q_1 * cd q_1 q) * Ca q i) G = lc nP (fun i => ∑ q ∈ range K, Og p 3 q * ∑ q_1 ∈ range K, cd q q_1 * Ca q_1 i) G -/ simp only [← lc_lc]

lemma copy {t} (ht : t < 5) (c) : lc nP c (fun i => Atm (oF + t * nP + i)) = op t (lc nP c G) := by
  rw [lc_congr (g := fun i => op t (G i)) fun i hi => ?_]
  --> ⊢ (lc nP c fun i => op t (G i)) = op t (lc nP c G)
  · unfold op; /-> ⊢ (lc nP c fun i => if t = 3 then G i else if t < 3 then (dd t) (G i) else lap (G i)) = if t = 3 then lc nP c G else if t < 3 then (dd t) (lc nP c G) else lap (lc nP c G) -/ split_ifs <;> simp only [map_lc]
  --> i : ℕ;  hi : i < nP  ⊢ Atm (oF + t * nP + i) = op t (G i)
  obtain ⟨a, b, c⟩ := H.hcopy t ht i hi
  --> a : gt (oF + t * nP + i) = t;  b : gl (oF + t * nP + i) = gl i
  --> c : ∀ d < 3, gr (oF + t * nP + i) d = gr i d
  simp only [Atm, G, gs, Zc, gz, a, b, c 0 (by omega), c 1 (by omega), c 2 (by omega)]
lemma Zo_eq {t} (ht : t < 5) (p q) : Zo t p q = ip (orb p) (op t (orb q)) := by
  rw [← op3 (orb p), orb, orb, ← H.copy ht, ← H.copy (by omega), lcl]; simp only [lcr, Atm_ip]; /-> ⊢ Zo t p q = ∑ x ∈ range nP, C p x * ∑ x_1 ∈ range nP, C q x_1 * ah 0 (oF + 3 * nP + x) (oF + t * nP + x_1) -/ rfl
end FF
lemma OZ_eq (j p) : OZ j p = ip (orb p) (G j) := by rw [ip_comm, orb, lcr]; simp only [G_ip]; /-> ⊢ OZ j p = ∑ x ∈ range nP, C p x * pw j x -/ rfl
lemma nuc_eq {A} (h : A < 7) : nucZ A = nZ A ∧ nucR A = !₂[nC A 0 / 1000, nC A 1 / 1000, nC A 2 / 1000] := by
  interval_cases A <;> norm_num [nucZ, nucR, nuclei, nZ, nC]

/-- The part of a function outside the active space. -/
def Pp (f : Sz) : Sz := lc K (fun p => ip (orb p) f) orb
def Qp (f : Sz) : Sz := f - Pp f
def chi0 (b : ℕ) : Pr := lc (en (b + 2)) (fun k => cm (zi b k)) fun k => G (zi b k) ⊗ₜ G (zi b k)
def Lz (b k : ℕ) : Sz := lc K (OL b k) orb
def chi (b : ℕ) : Pr := chi0 b - lc (en (b + 2)) (fun k => cm (zi b k)) fun k => Lz b k ⊗ₜ Lz b k
end Sol
end
noncomputable section
namespace Sol
open Finset Function
open LinearMap (BilinForm)
local notation "⟪" x ", " y "⟫" => inner ℝ x y
local notation "π" => Real.pi
open Numerics
open Real (exp)

/-! ### The one-electron inequality -/
def Fm (m : ℕ) : Sz := lc (fl m) (fun k => fc (m + k)) fun k => G (oW + (m + k))
def Wp : Sz := lc (nf + 1) wc Fm
def Fq (q : ℕ) : Sz := ∑ m ∈ range (nf + 1), lc K (Co q m) fun p => mu (Fm m) (orb p)
def fit (q : ℕ) : Sz := lc nF (Xf q) fun j => Atm (oF + j)
lemma Fm_lt {m} (h : m < nf) : Fm m = fc m • G (oW + m) := by simp [Fm, fl, h, lc]
lemma Fm_nf : Fm nf = lc nV (fun k => fc (nf + k)) fun k => G (oW + (nf + k)) := by simp [Fm, fl]

lemma FA_eq (j q) : FA j q = ip (Atm (oF + j)) (Fq q) := by
  rw [Fq, map_sum]; refine sc fun m _ => ?_
  --> m : ℕ;  x✝ : m < nf + 1
  --> ⊢ ∑ i ∈ range nP, Cp q m i * FAa j m i = (ip (Atm (oF + j))) (lc K (Co q m) fun p => (mu (Fm m)) (orb p))
  rw [← map_lc]; unfold orb; rw [lc_lc, mu_r]; refine sc fun i _ => ?_
  --> i : ℕ;  x✝ : i < nP
  --> ⊢ Cp q m i * FAa j m i = (∑ q_1 ∈ range K, Co q m q_1 * C q_1 i) * (ip (Atm (oF + j))) ((mu (Fm m)) (G i))
  congr 1; rw [Fm, mu_l]; refine sc fun k _ => ?_
  --> k : ℕ;  x✝ : k < fl m
  --> ⊢ fc (m + k) * (pw (oW + (m + k)) i * aov (gt (oF + j)) 3 (gs (oF + j) + ps (oW + (m + k)) i) (gz (oF + j) 0 - pz (oW + (m + k)) i 0) (gz (oF + j) 1 - pz (oW + (m + k)) i 1) (gz (oF + j) 2 - pz (oW + (m + k)) i 2)) = fc (m + k) * (ip (Atm (oF + j))) ((mu (G (oW + (m + k)))) (G i))
  rw [G_mul, map_smul, smul_eq_mul]; congr 2
  --> ⊢ … = (ip (Atm (oF + j))) (NG (ps (oW + (m + k)) i) (PZ (oW + (m + k)) i))
  exact (aov_eq (gs_pos _) (ps_pos _ _) ..).symm
lemma Fo_eq (m p q) : Fo m p q = ip (Fm m) (mu (orb p) (orb q)) := by
  have : ∀ i j, ip (Fm m) (mu (G i) (G j)) = Fa m i j := fun i j => by
    --> i j : ℕ  ⊢ (ip (Fm m)) ((mu (G i)) (G j)) = Fa m i j
    rw [Fm, lcl]; refine sc fun k _ => ?_
    --> k : ℕ;  x✝ : k < fl m
    --> ⊢ fc (m + k) * (ip (G (oW + (m + k)))) ((mu (G i)) (G j)) = fc (m + k) * (pw i j * aov 3 3 (gs (oW + (m + k)) + ps i j) (gz (oW + (m + k)) 0 - pz i j 0) (gz (oW + (m + k)) 1 - pz i j 1) (gz (oW + (m + k)) 2 - pz i j 2))
    rw [G_mul, map_smul, smul_eq_mul]; congr 2
    --> ⊢ (ip (G (oW + (m + k)))) (NG (ps i j) (PZ i j)) = …
    exact aov_eq (gs_pos _) (ps_pos _ _) 3 3 ..
  rw [orb, orb, mu_lr]; simp only [this]; /-> ⊢ Fo m p q = ∑ x ∈ range nP, C p x * ∑ x_1 ∈ range nP, C q x_1 * Fa m x x_1 -/ rfl
lemma f5_eq (m n a b) : f5 m n a b = ip (mu (Fm m) (Fm n)) (mu (G a) (G b)) := by
  have k : ∀ k l, f4 k l a b = fc k * (fc l * ip (NG (ps a b) (PZ a b)) (mu (G (oW + k)) (G (oW + l)))) := fun k l => by
    --> k l : ℕ  ⊢ f4 k l a b = fc k * (fc l * (ip (NG (ps a b) (PZ a b))) ((mu (G (oW + k))) (G (oW + l))))
    rw [G_mul, map_smul, ip_comm, NG_ip (ps_pos ..) (ps_pos ..), PZ, PZ, qq_mk, f4, fw]; simp only [mul_assoc]; /-> ⊢ fc k * (fc l * (pw (oW + k) (oW + l) * gd (ps (oW + k) (oW + l) + ps a b) (pq (oW + k) (oW + l) a b))) = fc k * (fc l * pw (oW + k) (oW + l) • nd (ps (oW + k) (oW + l) + ps a b) (sq3 (pz (oW + k) (oW + l) 0 - pz a b 0) (pz (oW + k) (oW + l) 1 - pz a b 1) (pz (oW + k) (oW + l) 2 - pz a b 2))) -/ rfl
  rw [G_mul, map_smul, ip_comm, Fm, Fm, mu_lr, f5, smul_eq_mul]; congr 1; simp only [mul_sum (s := range (fl n)), ← k]
  --> ⊢ (if m = n then ∑ k ∈ range (fl m), (f4 (m + k) (m + k) a b + 2 * ∑ l ∈ range k, f4 (m + k) (m + l) a b) else ∑ k ∈ range (fl m), ∑ l ∈ range (fl n), f4 (m + k) (n + l) a b) = ∑ x ∈ range (fl m), ∑ x_1 ∈ range (fl n), f4 (m + x) (n + x_1) a b
  split_ifs with e
  --> e : m = n
  --> ⊢ ∑ k ∈ range (fl m), (f4 (m + k) (m + k) a b + 2 * ∑ l ∈ range k, f4 (m + k) (m + l) a b) = ∑ x ∈ range (fl m), ∑ x_1 ∈ range (fl n), f4 (m + x) (n + x_1) a b
  · subst e; /-> ⊢ … = ∑ x ∈ range (fl m), ∑ x_1 ∈ range (fl m), f4 (m + x) (m + x_1) a b -/ exact (tri_sum _ (fun k l => f4 (m + k) (m + l) a b) fun _ _ => by rw [k, k, mu_comm, mul_left_comm]).symm
  --> e : ¬m = n
  --> ⊢ ∑ k ∈ range (fl m), ∑ l ∈ range (fl n), f4 (m + k) (n + l) a b = ∑ x ∈ range (fl m), ∑ x_1 ∈ range (fl n), f4 (m + x) (n + x_1) a b
  · rfl

lemma FF.RR_eq (H : FF) (p q) : RR p q = ip (Fq p - fit p) (Fq q - fit q) := by
  have a : ip (Fq p) (Fq q) = ∑ m ∈ range (nf + 1), ∑ r ∈ range K, Co p m r * FFd m r q := by
    rw [Fq, BilinForm.sum_left]; simp only [lcl]; refine sc2 fun m hm r hr => ?_
    --> m : ℕ;  hm : m < nf + 1;  r : ℕ;  hr : r < K
    --> ⊢ Co p m r * (ip ((mu (Fm m)) (orb r))) (Fq q) = Co p m r * FFd m r q
    congr 1; rw [Fq, map_sum]; simp only [lcr]; refine sc2 fun n hn s hs => ?_
    --> n : ℕ;  hn : n < nf + 1;  s : ℕ;  hs : s < K
    --> ⊢ Co q n s * (ip ((mu (Fm m)) (orb r))) ((mu (Fm n)) (orb s)) = Co q n s * FFc (tr2 m n) (tr2 r s)
    have := H.htri.2.2.1
    --> this : nf < nP
    congr 1
    --> ⊢ (ip ((mu (Fm m)) (orb r))) ((mu (Fm n)) (orb s)) = FFc (tr2 m n) (tr2 r s)
    trans ip (mu (Fm m) (Fm n)) (mu (orb r) (orb s))
    --> ⊢ (ip ((mu (Fm m)) (orb r))) ((mu (Fm n)) (orb s)) = (ip ((mu (Fm m)) (Fm n))) ((mu (orb r)) (orb s))
    · simp only [ip_def, mu_ap, mul_mul_mul_comm (Fm m _) (Fm n _)]
    --> ⊢ (ip ((mu (Fm m)) (Fm n))) ((mu (orb r)) (orb s)) = FFc (tr2 m n) (tr2 r s)
    rw [← H.t2mu (H.KP hr) (H.KP hs), orb, orb, mu_lr]; refine sc fun a ha => ?_
    --> a : ℕ;  ha : a < nP
    --> ⊢ C (ta (tr2 r s)) a * ∑ j ∈ range nP, C (tb (tr2 r s)) j * (ip ((mu (Fm m)) (Fm n))) ((mu (G a)) (G j)) = C (ta (tr2 r s)) a * FFb (tr2 m n) a (tb (tr2 r s))
    congr 1; refine sc fun b hb => ?_
    --> b : ℕ;  hb : b < nP
    --> ⊢ C (tb (tr2 r s)) b * (ip ((mu (Fm m)) (Fm n))) ((mu (G a)) (G b)) = C (tb (tr2 r s)) b * FFa (tr2 a b) (tr2 m n)
    rw [FFa, f5_eq, H.t2mu ha hb, H.t2mu (by omega) (by omega)]
  have b : ∀ j, SX j q = ip (Atm (oF + j)) (fit q) := fun j => by rw [fit, lcr]; simp only [Atm_ip]; /-> j : ℕ  ⊢ SX j q = ∑ x ∈ range nF, Xf q x * ah 0 (oF + j) (oF + x) -/ rfl
  rw [RR, ← a]; simp only [FA_eq, b, mul_sub, sum_sub_distrib, ← lcl ip nF _ fun j => Atm (oF + j), map_sub, LinearMap.sub_apply, fit]
  --> ⊢ (ip (Fq p)) (Fq q) - (ip (lc nF (Xf q) fun j => Atm (oF + j))) (Fq p) - ((ip (lc nF (Xf p) fun j => Atm (oF + j))) (Fq q) - (ip (lc nF (Xf p) fun j => Atm (oF + j))) (lc nF (Xf q) fun j => Atm (oF + j))) = (ip (Fq p)) (Fq q) - (ip (lc nF (Xf p) fun j => Atm (oF + j))) (Fq q) - ((ip (Fq p)) (lc nF (Xf q) fun j => Atm (oF + j)) - (ip (lc nF (Xf p) fun j => Atm (oF + j))) (lc nF (Xf q) fun j => Atm (oF + j)))
  rw [ip_comm (Fq p) (lc ..)]; /-> ⊢ … = … - ((ip …) (Fq p) - …) -/ ring

lemma gok_le {k a b e} (hk : k < 3) (h : gok k a b = 1) (he : e < gn k 2 + 1) :
    ((∑ j ∈ range (gm k), (if xp k j = 1 then xq k 0 a j * xq k 1 b j else 0) * xq k 2 e j : ℕ) : ℝ)
      - ((∑ j ∈ range (gm k), (if xp k j = 0 then xq k 0 a j * xq k 1 b j else 0) * xq k 2 e j : ℕ) : ℝ) ≤ xS * gb k := by
  obtain ⟨h1, h2⟩ := of_ite h
  --> h1 : ∀ j < gm k, j < xqm k (xp k j)
  --> h2 : ∀ e < gn k 2 + 1, ↑(∑ j ∈ range (xqm k 1), (fun j => if xp k j = 1 then xq k 0 a j * xq k 1 b j else 0) j * xqz (3 * e + k) j) - ↑(∑ j ∈ range (xqm k 0), (fun j => if xp k j = 0 then xq k 0 a j * xq k 1 b j else 0) j * xqz (3 * e + k) j) ≤ xS * gb k
  have E : ∀ t, ∑ j ∈ range (gm k), (if xp k j = t then xq k 0 a j * xq k 1 b j else 0) * xq k 2 e j
      = ∑ j ∈ range (xqm k t), (if xp k j = t then xq k 0 a j * xq k 1 b j else 0) * xqz (3 * e + k) j := fun t => by
    --> t : ℕ
    --> ⊢ ∑ j ∈ range (gm k), (if xp k j = t then xq k 0 a j * xq k 1 b j else 0) * xq k 2 e j = ∑ j ∈ range (xqm k t), (if xp k j = t then xq k 0 a j * xq k 1 b j else 0) * xqz (3 * e + k) j
    have e1 : (3 * e + k) % 3 = k := by omega
    have e2 : (3 * e + k) / 3 = e := by omega
    have e3 : xqm k t ≤ gm k := by unfold xqm; /-> ⊢ (if k = 1 ∧ t = 1 then min (gm k) gm0 else if k = 2 ∧ t = 0 then 0 else gm k) ≤ gm k -/ split_ifs <;> omega
    simp only [xqz, e1, e2]
    --> ⊢ … = ∑ j ∈ range (xqm k t), … * xq k 2 e j
    refine (sum_subset (range_mono e3) fun j hj hn => ?_).symm
    --> j : ℕ;  hj : j ∈ range (gm k);  hn : j ∉ range (xqm k t)
    --> ⊢ (if xp k j = t then xq k 0 a j * xq k 1 b j else 0) * xq k 2 e j = 0
    rw [if_neg, zero_mul]; rintro rfl; /-> e3 : xqm k (xp k j) ≤ gm k;  hn : j ∉ range (xqm k (xp k j))  ⊢ False -/ exact hn (mem_range.2 (h1 j (mem_range.1 hj)))
  rw [E, E]; /-> ⊢ ↑(∑ j ∈ range (xqm k 1), … * xqz (3 * e + k) j) - ↑(∑ j ∈ range (xqm k 0), … * xqz (3 * e + k) j) ≤ xS * gb k -/ exact h2 e he

lemma FF.node (H : FF) {k a b e} (hk : k < 3) (ha : a < gn k 0 + 1) (hb : b < gn k 1 + 1) (he : e < gn k 2 + 1) :
    ∑ j ∈ range (gm k), xc k j * xv k 0 a j * xv k 1 b j * xv k 2 e j ≤ gb k := by
  have S : 0 < xS := by unfold xS; /-> ⊢ 0 < 18014398509481984 -/ norm_num
  refine le_of_mul_le_mul_left (le_trans ?_ (gok_le hk ((H.hgrid k hk).2 a ha b hb) he)) S
  --> ⊢ xS * … ≤ ↑(∑ j ∈ range (gm k), (if xp k j = 1 then xq k 0 a j * xq k 1 b j else 0) * xq k 2 e j) - ↑(∑ j ∈ range (gm k), (if xp k j = 0 then xq k 0 a j * xq k 1 b j else 0) * xq k 2 e j)
  rw [Nat.cast_sum, Nat.cast_sum, ← sum_sub_distrib, mul_sum]; refine sle fun j hj => ?_
  --> j : ℕ;  hj : j < gm k
  --> ⊢ xS * (xc k j * xv k 0 a j * xv k 1 b j * xv k 2 e j) ≤ ↑(… * xq k 2 e j) - ↑(… * xq k 2 e j)
  have q0 := H.hxq k hk 0 (by omega) a ha j hj
  --> q0 : if 0 ≤ gc k j then xw k 0 j * xv k 0 a j ≤ ↑(xq k 0 a j) else xq k 0 a j = 0 ∨ ↑(xq k 0 a j) ≤ xw k 0 j * xv k 0 a j
  have q1 := H.hxq k hk 1 (by omega) b hb j hj
  --> q1 : if 0 ≤ gc k j then xw k 1 j * xv k 1 b j ≤ ↑(xq k 1 b j) else xq k 1 b j = 0 ∨ ↑(xq k 1 b j) ≤ xw k 1 j * xv k 1 b j
  have q2 := H.hxq k hk 2 (by omega) e he j hj
  --> q2 : if 0 ≤ gc k j then xw k 2 j * xv k 2 e j ≤ ↑(xq k 2 e j) else xq k 2 e j = 0 ∨ ↑(xq k 2 e j) ≤ xw k 2 j * xv k 2 e j
  have nn : ∀ d i, 0 ≤ xw k d j * xv k d i j := fun d i => mul_nonneg (by unfold xw; split_ifs <;> positivity) (by
    --> d i : ℕ  ⊢ 0 ≤ xv k d i j
    show 0 ≤ nodeV (gn k d) (gp k d) (gc k j) (gs (oW + j)) (gz (oW + j) d) i
    unfold nodeV; split_ifs
    --> h✝ : 0 ≤ gc k j  ⊢ 0 ≤ upN (gn k d) (gp k d) (gs (oW + j)) (gz (oW + j) d) i
    · refine le_max_of_le_left ?_; unfold up1; /-> ⊢ 0 ≤ if π * (gp k d i - gz (oW + j) d - (gp k d (i - 1) - gz (oW + j) d)) ^ 2 < gs (oW + j) then exp (ex1 (gs (oW + j)) (gp k d i - gz (oW + j) d) - ex1 (gs (oW + j)) (gp k d i - gz (oW + j) d - (gp k d (i - 1) - gz (oW + j) d)) / 4) else exp (ex1 (gs (oW + j)) (max 0 (max (min (gp k d i - gz (oW + j) d) (gp k d (i - 1) - gz (oW + j) d)) (-max (gp k d i - gz (oW + j) d) (gp k d (i - 1) - gz (oW + j) d))))) -/ split_ifs <;> positivity
    --> h✝ : ¬0 ≤ gc k j  ⊢ 0 ≤ loN (gn k d) (gp k d) (gs (oW + j)) (gz (oW + j) d) i
    · exact loN_nn ..)
  have E : xS * (|xc k j| * xv k 0 a j * xv k 1 b j * xv k 2 e j) = xw k 0 j * xv k 0 a j * (xw k 1 j * xv k 1 b j) * (xw k 2 j * xv k 2 e j) := by
    simp [xw]; /-> ⊢ … = |xc k j| * xS / exp (xs k j) ^ 2 * xv k 0 a j * (exp (xs k j) * xv k 1 b j) * (exp (xs k j) * xv k 2 e j) -/ field_simp
  have g := gs_pos (oW + j)
  --> g : 0 < gs (oW + j)
  by_cases c : 0 ≤ gc k j <;> simp only [xp, c, if_true, if_false, one_ne_zero, zero_ne_one] at q0 q1 q2 ⊢ <;> push_cast
  --> c : 0 ≤ gc k j;  q0 : xw k 0 j * xv k 0 a j ≤ ↑(xq k 0 a j)
  --> q1 : xw k 1 j * xv k 1 b j ≤ ↑(xq k 1 b j);  q2 : xw k 2 j * xv k 2 e j ≤ ↑(xq k 2 e j)
  --> ⊢ … ≤ ↑(xq k 0 a j) * ↑(xq k 1 b j) * ↑(xq k 2 e j) - 0 * ↑(xq k 2 e j)
  · rw [abs_of_nonneg (by unfold xc; positivity)] at E
    --> E : xS * (xc k j * xv k 0 a j * xv k 1 b j * xv k 2 e j) = …
    linarith [mul_le_mul (mul_le_mul q0 q1 (nn ..) (by positivity)) q2 (nn ..) (by positivity)]
  --> c : ¬0 ≤ gc k j;  q0 : xq k 0 a j = 0 ∨ ↑(xq k 0 a j) ≤ xw k 0 j * xv k 0 a j
  --> q1 : xq k 1 b j = 0 ∨ ↑(xq k 1 b j) ≤ xw k 1 j * xv k 1 b j
  --> q2 : xq k 2 e j = 0 ∨ ↑(xq k 2 e j) ≤ xw k 2 j * xv k 2 e j
  --> ⊢ … ≤ 0 * ↑(xq k 2 e j) - ↑(xq k 0 a j) * ↑(xq k 1 b j) * ↑(xq k 2 e j)
  · rw [abs_of_nonpos (by unfold xc; exact div_nonpos_of_nonpos_of_nonneg (by linarith) (by positivity))] at E
    --> E : xS * (-xc k j * xv k 0 a j * xv k 1 b j * xv k 2 e j) = …
    have f : ∀ {d i}, (xq k d i j = 0 ∨ xq k d i j ≤ xw k d j * xv k d i j) → xq k d i j ≤ xw k d j * xv k d i j :=
      fun h => h.elim (fun h => by rw [h, Nat.cast_zero]; exact nn ..) id
    linarith [mul_le_mul (mul_le_mul (f q0) (f q1) (by positivity) (nn ..)) (f q2) (by positivity) (mul_nonneg (nn ..) (nn ..))]

lemma FF.grid (H : FF) {k} (hk : k < 3) (f : Sz) : ∑ j ∈ range (gm k), gc k j * ip (G (oW + j)) (mu f f) ≤ gb k * ip f f := by
  have := grid_bound (m := gm k) (c := gc k) (s := fun j => gs (oW + j)) (z := fun j => Zc (oW + j)) (n := gn k) (t := gp k) (B := gb k)
    (fun _ _ => gs_pos _) (fun j hj d hd => by have := (H.hgrid k hk).1 j hj d hd; /-> j : ℕ;  hj : j < gm k;  d : ℕ;  hd : d < 3;  this : gp k d 0 ≤ gz (oW + j) d ∧ gz (oW + j) d ≤ gp k d (gn k d)  ⊢ gp k d 0 ≤ (Zc (oW + j)).ofLp (fi d) ∧ (Zc (oW + j)).ofLp (fi d) ≤ gp k d (gn k d) -/ interval_cases d <;> exact this)
    fun a ha b hb e he => H.node hk ha hb he
  --> this : ∀ (x : X), ∑ j ∈ range (gm k), gc k j * (NG (gs (oW + j)) (Zc (oW + j))) x ≤ gb k
  rw [← lcl ip _ _ fun j => G (oW + j), ip_def, ip_def, ← integral_const_mul]
  --> ⊢ ∫ (x : X), (lc (gm k) (gc k) fun j => G (oW + j)) x * ((mu f) f) x ≤ ∫ (a : X), gb k * (f a * f a)
  refine integral_mono ((io _).int (io _)) (((io f).int (io f)).const_mul _) fun x => ?_
  --> x : X  ⊢ (lc (gm k) (gc k) fun j => G (oW + j)) x * ((mu f) f) x ≤ gb k * (f x * f x)
  simp only [mu_ap]; /-> ⊢ (lc (gm k) (gc k) fun j => G (oW + j)) x * (f x * f x) ≤ gb k * (f x * f x) -/ exact mul_le_mul_of_nonneg_right (by simpa [lc, G] using this x) (mul_self_nonneg _)

lemma FF.crude (H : FF) (f : Sz) : 0 ≤ gb 2 / 2 * kin f + ip Wp (mu f f) + (gb 0 + gb 1) * ip f f + ∑ j ∈ range nL, pc j * ip (G (oW + j)) f ^ 2 := by
  have a0 := H.grid (k := 0) (by omega) f
  --> a0 : ∑ j ∈ range (gm 0), gc 0 j * (ip (G (oW + j))) ((mu f) f) ≤ gb 0 * (ip f) f
  have a1 := H.grid (k := 1) (by omega) f
  --> a1 : ∑ j ∈ range (gm 1), gc 1 j * (ip (G (oW + j))) ((mu f) f) ≤ gb 1 * (ip f) f
  have a2 := sle (n := 3) fun d _ => H.grid (k := 2) (by omega) (dd d f)
  --> a2 : ∑ i ∈ range 3, ∑ j ∈ range (gm 2), gc 2 j * (ip (G (oW + j))) ((mu ((dd i) f)) ((dd i) f)) ≤ ∑ i ∈ range 3, gb 2 * (ip ((dd i) f)) ((dd i) f)
  have a3 := sle (n := nL) (g := fun j => pc j * ip (G (oW + j)) f ^ 2 + 1 / 2 * ∑ d ∈ range 3, gc 2 j * ip (G (oW + j)) (mu (dd d f) (dd d f)))
    fun j hj => (mul_le_mul_of_nonneg_left (poinc (gs_pos (oW + j)) (Zc (oW + j)) f) (H.hpc.2.2 j hj).le).trans_eq (by
      --> j : ℕ;  hj : j < nL
      --> ⊢ pc j * ((ip (NG (gs (oW + j)) (Zc (oW + j)))) f ^ 2 + gs (oW + j) / (2 * π) * ∑ d ∈ range 3, (ip (NG (gs (oW + j)) (Zc (oW + j)))) ((mu ((dd d) f)) ((dd d) f))) = pc j * (ip (G (oW + j))) f ^ 2 + 1 / 2 * ∑ d ∈ range 3, gc 2 j * (ip (G (oW + j))) ((mu ((dd d) f)) ((dd d) f))
      rw [← mul_sum, show gc 2 j = pc j * gs (oW + j) / π from rfl, G]; /-> ⊢ … = pc j * (ip (NG (gs (oW + j)) (Zc (oW + j)))) f ^ 2 + 1 / 2 * (pc j * gs (oW + j) / π * ∑ i ∈ range 3, (ip (NG (gs (oW + j)) (Zc (oW + j)))) ((mu ((dd i) f)) ((dd i) f))) -/ ring)
  --> a3 : ∑ i ∈ range nL, pc i * (ip (NG (gs (oW + i)) (Zc (oW + i)))) ((mu f) f) ≤ ∑ i ∈ range nL, (pc i * (ip (G (oW + i))) f ^ 2 + 1 / 2 * ∑ d ∈ range 3, gc 2 i * (ip (G (oW + i))) ((mu ((dd d) f)) ((dd d) f)))
  rw [sum_comm, ← mul_sum, ← kin, show gm 2 = nL from rfl] at a2
  --> a2 : ∑ y ∈ range nL, ∑ x ∈ range 3, gc 2 y * (ip (G (oW + y))) ((mu ((dd x) f)) ((dd x) f)) ≤ gb 2 * kin f
  rw [sum_add_distrib, ← mul_sum] at a3
  --> a3 : … ≤ ∑ x ∈ range nL, pc x * (ip (G (oW + x))) f ^ 2 + 1 / 2 * ∑ i ∈ range nL, …
  simp only [gm, gc, if_true, one_ne_zero, if_false, sub_mul, neg_mul, ite_mul, zero_mul, sum_sub_distrib, sum_neg_distrib, sum_lt H.hpc.1, sum_lt H.hpc.2.1] at a0 a1
  --> a0 : ∑ x ∈ range gm0, gc0 x * (ip (G (oW + x))) ((mu f) f) ≤ gb 0 * (ip f) f
  --> a1 : -∑ i ∈ range (nf + nV), wc i * fc i * (ip (G (oW + i))) ((mu f) f) - ∑ x ∈ range nL, pc x * (ip (G (oW + x))) ((mu f) f) - ∑ i ∈ range gm0, gc0 i * (ip (G (oW + i))) ((mu f) f) ≤ gb 1 * (ip f) f
  have : ip Wp (mu f f) = ∑ j ∈ range (nf + nV), wc j * fc j * ip (G (oW + j)) (mu f f) := by
    rw [Wp, lcl, sum_range_succ, sum_range_add, Fm_nf, lcl, mul_sum]; congr 1
    --> ⊢ ∑ x ∈ range nf, wc x * (ip (Fm x)) ((mu f) f) = ∑ x ∈ range nf, wc x * fc x * (ip (G (oW + x))) ((mu f) f)
    · exact sc fun m h => by simp [Fm_lt h, mul_assoc]
    --> ⊢ ∑ i ∈ range nV, wc nf * (fc (nf + i) * (ip (G (oW + (nf + i)))) ((mu f) f)) = ∑ x ∈ range nV, wc (nf + x) * fc (nf + x) * (ip (G (oW + (nf + x)))) ((mu f) f)
    · exact sc fun k _ => by simp [wc]
  unfold G at *; linarith

def HS : Submodule ℝ (Sz × (ℕ → Sz)) where
  carrier := {p | ∀ m, Heat (ht m) p.1 (p.2 m)}
  zero_mem' m k := by simp
  add_mem' a b m k := by simp [a m k, b m k, mul_add]
  smul_mem' c p h m := (h m).smul c
def hv : HS →ₗ[ℝ] Sz := LinearMap.fst _ _ _ ∘ₗ HS.subtype
def Yf : BilinForm ℝ HS := ∑ m ∈ range (rn 2 + 1), rc 2 m • ip.compl₁₂ hv (LinearMap.proj m ∘ₗ LinearMap.snd _ _ _ ∘ₗ HS.subtype)
lemma Yf_ap (a b : HS) : Yf a b = ∑ m ∈ range (rn 2 + 1), rc 2 m * ip (hv a) (b.1.2 m) := by simp [Yf]
lemma ht_nn (m) : 0 ≤ ht m := by have := rb_nn 2 m; unfold ht; /-> this : 0 ≤ rb 2 m  ⊢ 0 ≤ 4 * π * rb 2 m -/ positivity
def AH (i : ℕ) : HS := ⟨(Atm i, fun m => op (gt i) (NG (gs i + ht m) (Zc i))), fun m => (heat_NG (gs_pos i) (ht_nn m) _).op _⟩
lemma hv_AH (i) : hv (AH i) = Atm i := rfl
lemma Yb_eq (i j) : Yf (AH i) (AH j) = Yb i j := by
  have a : ∀ i j, Yf (AH i) (AH j) = yh i j := fun i j => by
    --> ⊢ (Yf (AH i)) (AH j) = yh i j
    rw [Yf_ap, sc fun m _ => congrArg (rc 2 m * ·) (show ip (hv (AH i)) ((AH j).1.2 m) = _ from aov_eq (gs_pos i) (add_pos_of_pos_of_nonneg (gs_pos j) (ht_nn m)) ..)]
    --> ⊢ ∑ i_1 ∈ range (rn 2 + 1), rc 2 i_1 * aov (gt i) (gt j) (gs i + (gs j + ht i_1)) (gz i 0 - gz j 0) (gz i 1 - gz j 1) (gz i 2 - gz j 2) = yh i j
    simp only [yh, ← add_assoc]; split_ifs with e
    --> e : gt i = 3 ∧ gt j = 3
    --> ⊢ ∑ x ∈ range (rn 2 + 1), rc 2 x * aov (gt i) (gt j) (gs i + gs j + ht x) (gz i 0 - gz j 0) (gz i 1 - gz j 1) (gz i 2 - gz j 2) = ∑ m ∈ range (rn 2 + 1), rc 2 m * gd (gs i + gs j + ht m) (sq3 (gz i 0 - gz j 0) (gz i 1 - gz j 1) (gz i 2 - gz j 2))
    · simp only [aov, if_pos e]
    --> e : ¬(gt i = 3 ∧ gt j = 3)
    --> ⊢ ∑ x ∈ range (rn 2 + 1), rc 2 x * aov (gt i) (gt j) (gs i + gs j + ht x) (gz i 0 - gz j 0) (gz i 1 - gz j 1) (gz i 2 - gz j 2) = ∑ m ∈ range (rn 2 + 1), rc 2 m * aov (gt i) (gt j) (gs i + gs j + ht m) (gz i 0 - gz j 0) (gz i 1 - gz j 1) (gz i 2 - gz j 2)
    · rfl
  have s : Yf (AH i) (AH j) = Yf (AH j) (AH i) := by
    simp only [Yf_ap]; refine sc fun m _ => ?_
    --> m : ℕ;  x✝ : m < rn 2 + 1
    --> ⊢ rc 2 m * (ip (hv (AH i))) ((↑(AH j)).2 m) = rc 2 m * (ip (hv (AH j))) ((↑(AH i)).2 m)
    rw [ip_comm (hv (AH j)), (planch' _ _).2, (planch' _ _).2]
    --> ⊢ rc 2 m * ∫ (x : X), (fun x => 1) x * (fun k => ⟪(FT (hv (AH i))) k, (FT ((↑(AH j)).2 m)) k⟫) x = rc 2 m * ∫ (x : X), (fun x => 1) x * (fun k => ⟪(FT ((↑(AH i)).2 m)) k, (FT (hv (AH j))) k⟫) x
    simp only [(AH i).2 m _, (AH j).2 m _, ← Complex.real_smul, real_inner_smul_left, real_inner_smul_right]; /-> ⊢ rc 2 m * ∫ (x : X), 1 * (exp (-π * ht m * ‖x‖ ^ 2) * ⟪(FT (hv (AH i))) x, (FT (↑(AH j)).1) x⟫) = rc 2 m * ∫ (x : X), 1 * (exp (-π * ht m * ‖x‖ ^ 2) * ⟪(FT (↑(AH i)).1) x, (FT (hv (AH j))) x⟫) -/ rfl
  rw [Yb, Ya, if_pos min_le_max, ← a]; /-> ⊢ (Yf (AH i)) (AH j) = (Yf (AH (max i j))) (AH (min i j)) -/ rcases le_total i j with h | h <;> simp [h, s]
def Ex (I : ℕ) : HS := if I < K + 5 * K then lc (el I) (ed I) fun k => AH (es I + k) else AH (es I)
lemma Yd_eq (I J) : Yf (Ex I) (Ex J) = Yd J I := by
  have : ∀ i, Yf (AH i) (Ex J) = Yc i J := fun i => by simp only [Ex, Yc]; /-> i : ℕ  ⊢ (Yf (AH i)) (if J < K + 5 * K then lc (el J) (ed J) fun k => AH (es J + k) else AH (es J)) = if J < K + 5 * K then ∑ k ∈ range (el J), ed J k * Yb i (es J + k) else Yb i (es J) -/ split_ifs <;> simp only [lcr, Yb_eq]
  rw [Ex.eq_1 I]; simp only [Yd]; /-> ⊢ (Yf (if I < K + 5 * K then lc (el I) (ed I) fun k => AH (es I + k) else AH (es I))) (Ex J) = if I < K + 5 * K then ∑ k ∈ range (el I), ed I k * Yc (es I + k) J else Yc (es I) J -/ split_ifs <;> simp only [lcl, this]
lemma Yd_s (I J) : Yd J I = Yd I J := by
  have s : ∀ i j, Yb i j = Yb j i := fun i j => by rw [Yb, Yb, max_comm, min_comm]
  have : ∀ i, Yf (Ex I) (AH i) = Yc i I := fun i => by simp only [Ex, Yc]; /-> i : ℕ  ⊢ (Yf (if I < K + 5 * K then lc (el I) (ed I) fun k => AH (es I + k) else AH (es I))) (AH i) = if I < K + 5 * K then ∑ k ∈ range (el I), ed I k * Yb i (es I + k) else Yb i (es I) -/ split_ifs <;> simp only [lcl, Yb_eq, s i]
  rw [← Yd_eq, Ex.eq_1 J]; simp only [Yd]; /-> ⊢ (Yf (Ex I)) (if J < K + 5 * K then lc (el J) (ed J) fun k => AH (es J + k) else AH (es J)) = if J < K + 5 * K then ∑ k ∈ range (el J), ed J k * Yc (es J + k) I else Yc (es J) I -/ split_ifs <;> simp only [lcr, this]
def xf (a : ℕ) : Sz := hv (Ex (K + a))
def ext (a : ℕ) : Sz := if a < 4 * K then Qp (xf a) else orb (a - 4 * K)
lemma ext_c (p) : ext (4 * K + p) = orb p := by simp [ext]
lemma Qp_adj (f g) : ip (Qp f) g = ip f (Qp g) := by
  simp only [Qp, Pp, map_sub, LinearMap.sub_apply, lcl, lcr, ip_comm f (orb _), mul_comm]

lemma dual {n} {D : ℕ → ℕ → ℝ} {ε : ℝ} (hε : 0 < ε) (h : PSD n fun i j => D i j - if i = j then ε else 0) : ∃ (d : Fin n → ℝ) (v : Fin n → ℕ → ℝ),
    (∀ k, 0 < d k) ∧ (∀ t : ℕ → ℝ, ∃ y : ℕ → ℝ, 2 * ∑ i ∈ range n, y i * t i - Qf n D y = ∑ k, (d k)⁻¹ * ((∑ i ∈ range n, v k i * t i) * ∑ i ∈ range n, v k i * t i)) ∧
    (∀ g : ℕ → ℕ → ℝ, (∀ i j, g i j = g j i) → tr n D g = ∑ k, d k * Qf n g (v k)) ∧ ∀ i < n, ∀ j < n, ∑ k, v k i * v k j = if i = j then 1 else 0 := by
  obtain ⟨v, a, b, c⟩ := spectral' n D
  --> v : Fin n → ℕ → ℝ
  --> a : ∀ (g : ℕ → ℕ → ℝ), (∀ (i j : ℕ), g i j = g j i) → tr n D g = ∑ k, Qf n D (v k) * Qf n g (v k)
  --> b : ∀ i < n, ∀ j < n, ∑ k, v k i * v k j = if i = j then 1 else 0
  --> c : ∀ (k l : Fin n), ∑ i ∈ range n, v k i * v l i = if k = l then 1 else 0
  have p : ∀ k, 0 < Qf n D (v k) := fun k => by
    --> k : Fin n  ⊢ 0 < Qf n D (v k)
    have := h (v k); simp only [Qf_sub, Qf_diag, ← mul_sum, sq, c, if_true] at this; /-> this : 0 ≤ Qf n D (v k) - ε * 1 -/ linarith
  refine ⟨_, v, p, fun t => ?_, a, b⟩
  --> t : ℕ → ℝ  ⊢ ∃ y, … = ∑ k, (Qf n D (v k))⁻¹ * …
  let w := fun k => (Qf n D (v k))⁻¹ * ∑ i ∈ range n, v k i * t i
  refine ⟨fun i => ∑ k, w k * v k i, ?_⟩
  --> ⊢ (2 * ∑ i ∈ range n, (fun i => ∑ k, w k * v k i) i * t i - Qf n D fun i => ∑ k, w k * v k i) = …
  have e : ∀ t : ℕ → ℝ, ∑ i ∈ range n, (∑ k, w k * v k i) * t i = ∑ k, w k * ∑ i ∈ range n, v k i * t i := fun t => by
    --> ⊢ ∑ i ∈ range n, (∑ k, w k * v k i) * t i = ∑ k, w k * ∑ i ∈ range n, v k i * t i
    simp only [sum_mul, mul_sum, mul_assoc]; /-> ⊢ ∑ x ∈ range n, ∑ x_1, w x_1 * (v x_1 x * t x) = ∑ x, ∑ i ∈ range n, w x * (v x i * t i) -/ exact sum_comm
  have f : ∀ y t : ℕ → ℝ, Qf n (fun i j => y i * y j) t = (∑ i ∈ range n, y i * t i) * ∑ i ∈ range n, y i * t i := fun y t => by
    --> y : ℕ → ℝ  ⊢ Qf n (fun i j => y i * y j) t = (∑ i ∈ range n, y i * t i) * ∑ i ∈ range n, y i * t i
    rw [sum_mul_sum]; /-> ⊢ Qf n (fun i j => y i * y j) t = ∑ i ∈ range n, ∑ j ∈ range n, y i * t i * (y j * t j) -/ exact sc2 fun _ _ _ _ => by ring
  rw [Qf_tr, a _ fun _ _ => mul_comm _ _]; simp only [f, e, c]
  --> ⊢ 2 * ∑ k, w k * ∑ i ∈ range n, v k i * t i - ∑ x, Qf n D (v x) * ((∑ x_1, w x_1 * if x_1 = x then 1 else 0) * ∑ x_1, w x_1 * if x_1 = x then 1 else 0) = …
  rw [mul_sum, ← sum_sub_distrib]; refine sum_congr rfl fun k _ => ?_
  --> k : Fin n;  x✝ : k ∈ univ
  --> ⊢ 2 * (w k * ∑ i ∈ range n, v k i * t i) - Qf n D (v k) * ((∑ x, w x * if x = k then 1 else 0) * ∑ x, w x * if x = k then 1 else 0) = …
  have := p k; simp [w]; field_simp; /-> this : 0 < Qf n D (v k)  ⊢ (∑ x ∈ range n, v k x * t x) ^ 2 * (2 - 1) = (∑ x ∈ range n, v k x * t x) ^ 2 -/ ring

/-- `r` is the mean of the finite-rank quadratic form `q`. -/
def Lf (F : V) (q : Sz → ℝ) (r : ℝ) : Prop := ∃ (ι : Type) (s : Finset ι) (u v : ι → Sz), (∀ f, q f = ∑ k ∈ s, ip (u k) f * ip (v k) f) ∧ r = ∑ k ∈ s, g1 F (u k) (v k)
lemma Lf.one (F u v) : Lf F (fun f => ip u f * ip v f) (g1 F u v) := ⟨Unit, univ, fun _ => u, fun _ => v, by simp, by simp⟩
lemma Lf.mul {F q r} (c : ℝ) : Lf F q r → Lf F (fun f => c * q f) (c * r) := fun ⟨ι, s, u, v, a, b⟩ =>
  ⟨ι, s, fun k => c • u k, v, by simp [a, mul_sum, mul_assoc], by simp [b, mul_sum]⟩
lemma Lf.add {F q r q' r'} : Lf F q r → Lf F q' r' → Lf F (fun f => q f + q' f) (r + r') := fun ⟨ι, s, u, v, a, b⟩ ⟨ι', s', u', v', a', b'⟩ =>
  ⟨ι ⊕ ι', s.disjSum s', Sum.elim u u', Sum.elim v v', by simp [a, a'], by simp [b, b']⟩
lemma Lf.sum {F} {ι : Type} (s : Finset ι) {q : ι → Sz → ℝ} {r : ι → ℝ} (h : ∀ i, Lf F (q i) (r i)) : Lf F (fun f => ∑ i ∈ s, q i f) (∑ i ∈ s, r i) := by
  classical
  induction s using Finset.induction with
  --> ⊢ Lf F (fun f => ∑ i ∈ ∅, q i f) (∑ i ∈ ∅, r i)
  | empty => simpa using Lf.one F 0 0
  --> i : ι;  hi : i ∉ s;  ih : Lf F (fun f => ∑ i ∈ s, q i f) (∑ i ∈ s, r i)
  --> ⊢ Lf F (fun f => ∑ i ∈ insert i s, q i f) (∑ i ∈ insert i s, r i)
  | insert i s hi ih => simpa only [sum_insert hi] using (h i).add ih
lemma Lf.tr (F n M) (u v : ℕ → Sz) : Lf F (fun f => tr n M fun i j => ip (u i) f * ip (v j) f) (tr n M fun i j => g1 F (u i) (v j)) :=
  Lf.sum _ fun i => Lf.sum _ fun j => (Lf.one F _ _).mul _

def vq (t q : ℕ) : Sz := lc K (Th t · q) orb
lemma OV_eq (j q) : OV j q = ip (G (oW + j)) (vq 2 q) := by rw [ip_comm, vq, lcl]; simp only [← OZ_eq]; /-> ⊢ OV j q = ∑ x ∈ range K, Th 2 x q * OZ (oW + j) x -/ rfl
lemma tr_Th (t) (B : BilinForm ℝ Sz) {M : ℕ → ℕ → ℝ} (h : ∀ p < K, ∀ q < K, M p q = B (orb p) (orb q)) (c : ℕ → ℝ) :
    tr K (fun p q => ∑ r ∈ range K, ∑ s ∈ range K, Th t r p * Th t s q * M r s) (fun p q => c p * c q) = B (lc K c (vq t)) (lc K c (vq t)) := by
  rw [← Qf_tr, lclc]; /-> ⊢ Qf K … c = Qf K (fun i j => (B (vq t i)) (vq t j)) c -/ exact Qf_congr _ fun p _ q _ => (tr_congr' _ h).trans (tr_lc ..)
lemma tr_one (n) (a b c : ℕ → ℝ) : tr n (fun p q => a p * b q) (fun p q => c p * c q) = (∑ p ∈ range n, c p * a p) * ∑ p ∈ range n, c p * b p := by
  rw [sum_mul_sum]; /-> ⊢ (tr n (fun p q => a p * b q) fun p q => c p * c q) = ∑ i ∈ range n, ∑ j ∈ range n, c i * a i * (c j * b j) -/ exact sc2 fun _ _ _ _ => by ring

namespace FF
variable (H : FF)
include H
lemma Ex_c {p} (hp : p < K) : hv (Ex p) = orb p := by
  rw [Ex, if_pos (by omega), map_lc]; simp only [el, es, hp, if_true, hv_AH]
  --> ⊢ (lc nP (ed p) fun i => Atm (oF + 3 * nP + i)) = orb p
  rw [H.copy (by omega)]; /-> ⊢ op 3 (lc nP (ed p) G) = orb p -/ exact lc_congr' fun i hi => by simp [ed, el, hp, hi]
lemma xf_eq {t p} (ht : t < 4) (hp : p < K) : xf (t * K + p) = -op (if t = 3 then 4 else t) (orb p) := by
  have := ixlt (show t < 5 by omega) hp
  --> this : t * K + p < 5 * K
  have a : ¬K + (t * K + p) < K := by omega
  rw [xf, Ex, if_pos (by omega), map_lc, lc_congr' fun i hi => by rw [ed, if_pos hi]]
  --> ⊢ (lc (el (K + (t * K + p))) (fun i => if K + (t * K + p) < K then C (K + (t * K + p)) i else if (K + (t * K + p) - K) / K = 4 then if i < nL then -(pc i * OV i ((K + (t * K + p) - K) % K)) else Xf ((K + (t * K + p) - K) % K) (i - nL) else -C ((K + (t * K + p) - K) % K) i) fun i => hv (AH (es (K + (t * K + p)) + i))) = …
  simp only [el, es, a, this, if_true, if_false, hv_AH, Nat.add_sub_cancel_left, dv hp, md hp, ht.ne]
  --> ⊢ (lc nP (fun i => -C p i) fun i => Atm (oF + (if t = 3 then 4 else t) * nP + i)) = …
  rw [orb, ← H.copy (by split_ifs <;> omega)]; /-> ⊢ … = -lc nP (C p) fun i => Atm (oF + (if t = 3 then 4 else t) * nP + i) -/ simp [lc]
lemma xf_4 {p} (hp : p < K) (f) : ip (xf (4 * K + p)) f = -∑ j ∈ range nL, pc j * OV j p * ip (G (oW + j)) f + ip (fit p) f := by
  have : 4 * K + p < 5 * K := by omega
  have a : ¬K + (4 * K + p) < K := by omega
  rw [xf, Ex, if_pos (by omega), map_lc, lc_congr' fun i hi => by rw [ed, if_pos hi]]
  --> ⊢ (ip (lc (el (K + (4 * K + p))) (fun i => if K + (4 * K + p) < K then C (K + (4 * K + p)) i else if (K + (4 * K + p) - K) / K = 4 then if i < nL then -(pc i * OV i ((K + (4 * K + p) - K) % K)) else Xf ((K + (4 * K + p) - K) % K) (i - nL) else -C ((K + (4 * K + p) - K) % K) i) fun i => hv (AH (es (K + (4 * K + p)) + i)))) f = …
  simp only [el, es, a, this, if_true, if_false, hv_AH, Nat.add_sub_cancel_left, dv hp, md hp]
  --> ⊢ (ip (lc (nL + nF) (fun i => if i < nL then -(pc i * OV i p) else Xf p (i - nL)) fun i => Atm (oW + i))) f = …
  rw [fit, lcl, lcl, sum_range_add, ← sum_neg_distrib]; congr 1
  --> ⊢ ∑ x ∈ range nL, (if x < nL then -(pc x * OV x p) else Xf p (x - nL)) * (ip (Atm (oW + x))) f = ∑ x ∈ range nL, -(pc x * OV x p * (ip (G (oW + x))) f)
  · exact sc fun k hk => by rw [if_pos hk, Atm, H.hxpos.2 k hk, op3, neg_mul]
  --> ⊢ ∑ x ∈ range nF, (if nL + x < nL then -(pc (nL + x) * OV (nL + x) p) else Xf p (nL + x - nL)) * (ip (Atm (oW + (nL + x)))) f = ∑ i ∈ range nF, Xf p i * (ip (Atm (oF + i))) f
  · exact sc fun j _ => by rw [if_neg (by omega), Nat.add_sub_cancel_left, H.hxpos.1, add_assoc]
lemma xf_G {b k} (hb : b < nX + 1) (hk : k < en (b + 1)) : xf (eo (b + 1) + k) = G (eg (b + 1) + k) := by
  obtain ⟨a, c⟩ := H.helen.2.2.2 b hb k hk
  --> a : 5 * K ≤ eo (b + 1);  c : gt (eg (b + 1) + k) = 3
  obtain ⟨d, e⟩ := (H.heblk.2 (b + 1) (by omega)).2 k hk
  --> d : eb (eo (b + 1) + k) = b + 1;  e : ek (eo (b + 1) + k) = k
  rw [xf, Ex, if_neg (by omega), es, if_neg (by omega), if_neg (by omega), Nat.add_sub_cancel_left, d, e, hv_AH, Atm, c, op3]
lemma orb_Qp {p} (hp : p < K) (f) : ip (orb p) (Qp f) = 0 := by rw [Qp, map_sub, Pp, H.orth.lc hp, sub_self]

lemma big {f : Sz} (hf : ∀ p < K, ip (orb p) f = 0) (y : ℕ → ℕ → ℝ) :
    ∑ b ∈ range (nX + 2), (2 * ∑ k ∈ range (en b), y b k * ip (xf (eo b + k)) f - Qf (en b) (Db b) (y b))
      - 2 * ∑ q ∈ range K, ∑ b ∈ range nX, ∑ k ∈ range (en (b + 2)), Nd (zi b k) q * (y 0 (4 * K + q) * y (b + 2) k) ≤ kb / 2 * kin f + gA * ip f f := by
  let e := fun I => Ex (K + I) - lc K (Na I) Ex
  have B : Blocks (nX + 2) eo en eb ek := H.heblk
  have a : PSD nE fun i j => (if eb i = eb j then Db (eb i) (ek i) (ek j) else 0) + 2 * Nx i (eb j) (ek j) - Yf (e i) (e j) := fun x => (H.hbig x).trans_eq (by
    --> x : ℕ → ℝ
    --> ⊢ ∑ i ∈ range nE, ∑ j ∈ range nE, x i * (fun i j => (if eb i = eb j then Db (eb i) (ek i) (ek j) else 0) + 2 * Nx i (eb j) (ek j) - Yd (K + i) (K + j) + ∑ p ∈ range K, Na i p * Nb j p) i j * x j = Qf nE (fun i j => (if eb i = eb j then Db (eb i) (ek i) (ek j) else 0) + 2 * Nx i (eb j) (ek j) - (Yf (e i)) (e j)) x
    have k : ∀ i j, Yf (e i) (e j) = Yd (K + i) (K + j) - ∑ p ∈ range K, Na i p * Nb j p + (∑ p ∈ range K, Na i p * Yd (K + j) p - ∑ p ∈ range K, Na j p * Yd (K + i) p) := fun i j => by
      --> i j : ℕ
      --> ⊢ (Yf (e i)) (e j) = Yd (K + i) (K + j) - ∑ p ∈ range K, Na i p * Nb j p + (∑ p ∈ range K, Na i p * Yd (K + j) p - ∑ p ∈ range K, Na j p * Yd (K + i) p)
      simp only [e, map_sub, LinearMap.sub_apply]; simp only [lcl]
      --> ⊢ (Yf (Ex (K + i))) (Ex (K + j)) - ∑ i_1 ∈ range K, Na i i_1 * (Yf (Ex i_1)) (Ex (K + j)) - ((Yf (Ex (K + i))) (lc K (Na j) Ex) - ∑ i_1 ∈ range K, Na i i_1 * (Yf (Ex i_1)) (lc K (Na j) Ex)) = …
      simp only [lcr, Yd_eq, Nb, mul_sub, sum_sub_distrib, mul_left_comm _ (2 : ℝ), ← mul_sum, Yd_s (K + i) _]; /-> ⊢ Yd (K + i) (K + j) - ∑ x ∈ range K, Na i x * Yd (K + j) x - (∑ x ∈ range K, Na j x * Yd (K + i) x - ∑ x ∈ range K, Na i x * ∑ x_1 ∈ range K, Na j x_1 * Yd x_1 x) = Yd (K + i) (K + j) - (2 * ∑ i_1 ∈ range K, Na i i_1 * Yd (K + j) i_1 - ∑ x ∈ range K, Na i x * ∑ q ∈ range K, Na j q * Yd q x) + (∑ x ∈ range K, Na i x * Yd (K + j) x - ∑ x ∈ range K, Na j x * Yd (K + i) x) -/ ring
    change Qf nE _ x = Qf nE _ x
    --> ⊢ Qf nE … x = …
    rw [Qf_tr, Qf_tr, tr_symm _ fun _ _ => mul_comm _ _]; symm; rw [tr_symm _ fun _ _ => mul_comm _ _]
    exact tr_congr _ fun i _ j _ => by rw [k, k]; /-> i : ℕ;  x✝¹ : i < nE;  j : ℕ;  x✝ : j < nE  ⊢ (long) -/ ring)
  replace a := a fun i => y (eb i) (ek i)
  --> a : 0 ≤ Qf nE (fun i j => …) fun i => y (eb i) (ek i)
  rw [Qf_sub, ← lclc, Qf_tr, tr_add, tr_mul, nE, B.tr, lc, B.sum fun i b k => y b k • e i, sc (g := fun b => Qf (en b) (Db b) (y b)) fun b hb => by
    --> a : 0 ≤ ((∑ b ∈ range (nX + 2), tr (en b) (Db b) fun k l => y (eb (eo b + k)) (ek (eo b + k)) * y (eb (eo b + l)) (ek (eo b + l))) + 2 * tr (eo (nX + 2)) (fun i j => Nx i (eb j) (ek j)) fun i j => y (eb i) (ek i) * y (eb j) (ek j)) - (Yf (∑ b ∈ range (nX + 2), ∑ k ∈ range (en b), y b k • e (eo b + k))) (∑ b ∈ range (nX + 2), ∑ k ∈ range (en b), y b k • e (eo b + k))
    --> b : ℕ;  hb : b < nX + 2
    --> ⊢ (tr (en b) (Db b) fun k l => y (eb (eo b + k)) (ek (eo b + k)) * y (eb (eo b + l)) (ek (eo b + l))) = Qf (en b) (Db b) (y b)
    rw [Qf_tr]; exact tr_congr' _ fun k hk l hl => by simp only [(B.2 b hb).2 k hk, (B.2 b hb).2 l hl]] at a
  --> a : 0 ≤ (∑ i ∈ range (nX + 2), Qf (en i) (Db i) (y i) + 2 * tr (eo (nX + 2)) (fun i j => Nx i (eb j) (ek j)) fun i j => y (eb i) (ek i) * y (eb j) (ek j)) - (Yf (∑ b ∈ range (nX + 2), ∑ k ∈ range (en b), y b k • e (eo b + k))) (∑ b ∈ range (nX + 2), ∑ k ∈ range (en b), y b k • e (eo b + k))
  have x : tr (eo (nX + 2)) (fun i j => Nx i (eb j) (ek j)) (fun i j => y (eb i) (ek i) * y (eb j) (ek j)) =
      ∑ q ∈ range K, ∑ b ∈ range nX, ∑ k ∈ range (en (b + 2)), Nd (zi b k) q * (y 0 (4 * K + q) * y (b + 2) k) := by
    rw [tr, B.sum fun i b k => ∑ j ∈ range (eo (nX + 2)), Nx i (eb j) (ek j) * (y b k * y (eb j) (ek j)), sum_range_succ' _ (nX + 1),
      sc (n := nX + 1) (g := fun _ => 0) fun b hb => sum_eq_zero fun k hk => by have := (H.helen.2.2.2 b hb k (mem_range.1 hk)).1; /-> b : ℕ;  hb : b < nX + 1;  k : ℕ;  hk : k ∈ range (en (b + 1));  this : 5 * K ≤ eo (b + 1)  ⊢ ∑ j ∈ range (eo (nX + 2)), Nx (eo (b + 1) + k) (eb j) (ek j) * (y (b + 1) k * y (eb j) (ek j)) = 0 -/ simp [Nx, show ¬eo (b + 1) + k < 5 * K by omega],
      H.helen.1, show 5 * K = 4 * K + K by ring, sum_range_add _ (4 * K), sc (n := 4 * K) (g := fun _ => 0) fun k hk => by simp [Nx, B.1, hk.not_ge]]
    --> ⊢ ∑ i ∈ range (nX + 1), 0 + (∑ i ∈ range (4 * K), 0 + ∑ x ∈ range K, ∑ j ∈ range (eo (nX + 2)), Nx (eo 0 + (4 * K + x)) (eb j) (ek j) * (y 0 (4 * K + x) * y (eb j) (ek j))) = …
    simp only [sum_const_zero, zero_add, B.1]; refine sc fun q hq => ?_
    --> q : ℕ;  hq : q < K
    --> ⊢ ∑ x ∈ range (eo (nX + 2)), Nx (4 * K + q) (eb x) (ek x) * (y 0 (4 * K + q) * y (eb x) (ek x)) = …
    rw [B.sum fun _ b k => Nx (4 * K + q) b k * (y 0 (4 * K + q) * y b k), sum_range_succ' _ (nX + 1), sum_range_succ' _ nX]
    --> ⊢ ∑ k ∈ range nX, ∑ k_1 ∈ range (en (k + 1 + 1)), Nx (4 * K + q) (k + 1 + 1) k_1 * (y 0 (4 * K + q) * y (k + 1 + 1) k_1) + ∑ k ∈ range (en (0 + 1)), Nx (4 * K + q) (0 + 1) k * (y 0 (4 * K + q) * y (0 + 1) k) + ∑ k ∈ range (en 0), Nx (4 * K + q) 0 k * (y 0 (4 * K + q) * y 0 k) = …
    simp [Nx, show 4 * K + q < 5 * K by omega]
  rw [x, show ∑ b ∈ range (nX + 2), ∑ k ∈ range (en b), y b k • e (eo b + k) = ∑ b ∈ range (nX + 2), lc (en b) (y b) fun k => e (eo b + k) from rfl] at a
  --> a : 0 ≤ … + 2 * ∑ q ∈ range K, ∑ b ∈ range nX, ∑ k ∈ range (en (b + 2)), Nd (zi b k) q * (y 0 (4 * K + q) * y (b + 2) k) - (Yf (∑ b ∈ range (nX + 2), lc (en b) (y b) fun k => e (eo b + k))) (∑ b ∈ range (nX + 2), lc (en b) (y b) fun k => e (eo b + k))
  set E := ∑ b ∈ range (nX + 2), lc (en b) (y b) fun k => e (eo b + k)
  have b := heat_bound (n := rn 2 + 1) (c := rc 2) (t := ht) (fun r hr => by
    --> r : ℝ;  hr : 0 ≤ r
    --> ⊢ 1 ≤ (kb / 2 * r ^ 2 + gA) * ∑ m ∈ range (rn 2 + 1), rc 2 m * exp (-(ht m / (4 * π)) * r ^ 2)
    have := qok_ok H.hheat (by linarith [H.hpar.2.1]) H.hpar.2.2.1.le r hr
    --> this : 1 + 0 * r ≤ (kb / 2 * r ^ 2 + gA) * RF 2 r
    simpa [RF, GS, ht] using this) H.hpar.2.1 H.hpar.2.2.1 (e := hv E) (fun m _ => E.2 m) f
  --> b : 2 * (ip (hv E)) f - ∑ m ∈ range (rn 2 + 1), rc 2 m * (ip (hv E)) ((↑E).2 m) ≤ kb / 2 * ∑ d ∈ range 3, (ip ((dd d) f)) ((dd d) f) + gA * (ip f) f
  have c : ∀ I, ip (hv (e I)) f = ip (xf I) f := fun I => by
    --> I : ℕ  ⊢ (ip (hv (e I))) f = (ip (xf I)) f
    simp only [e, map_sub, LinearMap.sub_apply, map_lc hv, lcl, xf]
    --> ⊢ (ip (hv (Ex (K + I)))) f - ∑ i ∈ range K, Na I i * (ip (hv (Ex i))) f = (ip (hv (Ex (K + I)))) f
    rw [sc fun p hp => by rw [H.Ex_c hp, hf p hp]]; /-> ⊢ (ip (hv (Ex (K + I)))) f - ∑ i ∈ range K, Na I i * 0 = (ip (hv (Ex (K + I)))) f -/ simp
  have d : ip (hv E) f = ∑ b ∈ range (nX + 2), ∑ k ∈ range (en b), y b k * ip (xf (eo b + k)) f := by
    simp only [E, map_sum hv, BilinForm.sum_left, map_lc hv, lcl, c]
  rw [← Yf_ap, d, ← kin] at b
  --> b : 2 * ∑ b ∈ range (nX + 2), ∑ k ∈ range (en b), y b k * (ip (xf (eo b + k))) f - (Yf E) E ≤ kb / 2 * kin f + gA * (ip f) f
  rw [sum_sub_distrib, ← mul_sum]; /-> ⊢ 2 * ∑ i ∈ range (nX + 2), ∑ k ∈ range (en i), y i k * (ip (xf (eo i + k))) f - ∑ x ∈ range (nX + 2), Qf (en x) (Db x) (y x) - … ≤ kb / 2 * kin f + gA * (ip f) f -/ linarith

lemma outside {f : Sz} (hf : ∀ p < K, ip (orb p) f = 0) (y : ℕ → ℕ → ℝ) {l : ℕ → ℝ} (hl : ∀ a < 4 * K, l a = ip (xf a) f) :
    Qf (4 * K + K) Hx l - 2 * ∑ q ∈ range K, l (4 * K + q) * ip (xf (4 * K + q)) f
      + ∑ b ∈ range nX, (2 * ∑ k ∈ range (en (b + 2)), y b k * ip (G (zi b k)) f - Qf (en (b + 2)) (Dx (b + 2)) (y b))
      + ∑ j ∈ range nL, pc j * ip (G (oW + j)) f ^ 2
      - 2 * ∑ q ∈ range K, ∑ b ∈ range nX, ∑ k ∈ range (en (b + 2)), Nd (zi b k) q * (-l (4 * K + q) * y b k) ≤ kb / 2 * kin f + gA * ip f f := by
  have a := H.big hf fun b k => if b = 0 then ∑ j ∈ range (4 * K + K), Mx k j * l j else if b = 1 then pc k * ip (G (oW + k)) f else y (b - 2) k
  have m : ∀ q < K, ∑ j ∈ range (4 * K + K), Mx (4 * K + q) j * l j = -l (4 * K + q) := fun q hq => by simp [Mx, dl, hq]
  rw [add_rotate]; refine le_trans (le_of_eq ?_) a
  congr 1; swap
  --> ⊢ … = 2 * ∑ q ∈ range K, ∑ b ∈ range nX, ∑ k ∈ range (en (b + 2)), Nd (zi b k) q * ((if 0 = 0 then ∑ j ∈ range (4 * K + K), Mx (4 * K + q) j * l j else if 0 = 1 then pc (4 * K + q) * (ip (G (oW + (4 * K + q)))) f else y (0 - 2) (4 * K + q)) * if b + 2 = 0 then ∑ j ∈ range (4 * K + K), Mx k j * l j else if b + 2 = 1 then pc k * (ip (G (oW + k))) f else y (b + 2 - 2) k)
  · congr 1; exact sc fun q hq => by simp [m q hq]
  rw [sum_range_succ' _ (nX + 1), sum_range_succ' _ nX]; congr 1; congr 1
  · refine sc fun b hb => ?_
    --> b : ℕ;  hb : b < nX  ⊢ (long)
    congr 2; /-> ⊢ … = ∑ k ∈ range (en (b + 1 + 1)), (if b + 1 + 1 = 0 then ∑ j ∈ range (4 * K + K), Mx k j * l j else if b + 1 + 1 = 1 then pc k * (ip (G (oW + k))) f else y (b + 1 + 1 - 2) k) * (ip (xf (eo (b + 1 + 1) + k))) f -/ exact sc fun k hk => by rw [H.xf_G (by omega) hk]; /-> k : ℕ;  hk : k < en (b + 2)  ⊢ y b k * (ip (G (zi b k))) f = … * (ip (G (eg (b + 1 + 1) + k))) f -/ rfl
  --> ⊢ … = 2 * ∑ k ∈ range (en (0 + 1)), (if 0 + 1 = 0 then ∑ j ∈ range (4 * K + K), Mx k j * l j else if 0 + 1 = 1 then pc k * (ip (G (oW + k))) f else y (0 + 1 - 2) k) * (ip (xf (eo (0 + 1) + k))) f - Qf (en (0 + 1)) (Db (0 + 1)) fun k => if 0 + 1 = 0 then ∑ j ∈ range (4 * K + K), Mx k j * l j else if 0 + 1 = 1 then pc k * (ip (G (oW + k))) f else y (0 + 1 - 2) k
  · rw [show Db (0 + 1) = fun k l => if k = l then 1 / pc k else 0 from rfl, Qf_diag, mul_sum, ← sum_sub_distrib, ← H.helen.2.1]
    --> ⊢ ∑ j ∈ range (en 1), pc j * (ip (G (oW + j))) f ^ 2 = ∑ x ∈ range (en (0 + 1)), (2 * ((if 0 + 1 = 0 then ∑ j ∈ range (4 * K + K), Mx x j * l j else if 0 + 1 = 1 then pc x * (ip (G (oW + x))) f else y (0 + 1 - 2) x) * (ip (xf (eo (0 + 1) + x))) f) - 1 / pc x * (if 0 + 1 = 0 then ∑ j ∈ range (4 * K + K), Mx x j * l j else if 0 + 1 = 1 then pc x * (ip (G (oW + x))) f else y (0 + 1 - 2) x) ^ 2)
    refine sc fun k hk => ?_
    --> k : ℕ;  hk : k < en 1
    --> ⊢ pc k * (ip (G (oW + k))) f ^ 2 = 2 * ((if 0 + 1 = 0 then ∑ j ∈ range (4 * K + K), Mx k j * l j else if 0 + 1 = 1 then pc k * (ip (G (oW + k))) f else y (0 + 1 - 2) k) * (ip (xf (eo (0 + 1) + k))) f) - 1 / pc k * (if 0 + 1 = 0 then ∑ j ∈ range (4 * K + K), Mx k j * l j else if 0 + 1 = 1 then pc k * (ip (G (oW + k))) f else y (0 + 1 - 2) k) ^ 2
    have := H.hpc.2.2 k (H.helen.2.1 ▸ hk)
    --> this : 0 < pc k
    rw [H.xf_G (by omega) hk]; simp [H.helen.2.2.1]; field_simp; /-> ⊢ (ip (G (oW + k))) f ^ 2 = (ip (G (oW + k))) f ^ 2 * (2 - 1) -/ ring
  --> ⊢ … = 2 * ∑ k ∈ range (en 0), (if 0 = 0 then ∑ j ∈ range (4 * K + K), Mx k j * l j else if 0 = 1 then pc k * (ip (G (oW + k))) f else y (0 - 2) k) * (ip (xf (eo 0 + k))) f - Qf (en 0) (Db 0) fun k => if 0 = 0 then ∑ j ∈ range (4 * K + K), Mx k j * l j else if 0 = 1 then pc k * (ip (G (oW + k))) f else y (0 - 2) k
  · simp only [if_true, H.helen.1, H.heblk.1, zero_add, show 5 * K = 4 * K + K by ring]; unfold Hx Ha
    --> ⊢ Qf (4 * K + K) (fun i j => (if i < 4 * K then 2 * Mx i j else 0) - ∑ k ∈ range (4 * K + K), Mx k i * ∑ l ∈ range (4 * K + K), D0 k l * Mx l j) l - … = 2 * ∑ x ∈ range (4 * K + K), (∑ j ∈ range (4 * K + K), Mx x j * l j) * (ip (xf x)) f - Qf (4 * K + K) (Db 0) fun k => …
    rw [Qf_sub, show Db 0 = D0 from rfl, sub_right_comm]; congr 1
    --> ⊢ Qf (4 * K + K) (fun i j => if i < 4 * K then 2 * Mx i j else 0) l - … = …
    · rw [Qf]; simp only [mul_ite, ite_mul, mul_zero, zero_mul, sum_ite_irrel, sum_const_zero]
      --> ⊢ (∑ x ∈ range (4 * K + K), if x < 4 * K then ∑ x_1 ∈ range (4 * K + K), l x * (2 * Mx x x_1) * l x_1 else 0) - … = …
      rw [sum_lt (by omega), sum_range_add, mul_add, sub_eq_add_neg, ← mul_neg, ← sum_neg_distrib]; congr 1
      --> ⊢ ∑ i ∈ range (4 * K), ∑ x ∈ range (4 * K + K), l i * (2 * Mx i x) * l x = 2 * ∑ x ∈ range (4 * K), …
      · simp only [mul_sum, sum_mul]; /-> ⊢ … = ∑ x ∈ range (4 * K), ∑ i ∈ range (4 * K + K), 2 * (Mx x i * l i * (ip (xf x)) f) -/ exact sc2 fun i hi j _ => by rw [hl i hi]; /-> i : ℕ;  hi : i < 4 * K;  j : ℕ;  x✝ : j < 4 * K + K  ⊢ (ip (xf i)) f * (2 * Mx i j) * l j = 2 * (Mx i j * l j * (ip (xf i)) f) -/ ring
      --> ⊢ 2 * ∑ x ∈ range K, -(l (4 * K + x) * (ip (xf (4 * K + x))) f) = 2 * ∑ x ∈ range K, (∑ j ∈ range (4 * K + K), Mx (4 * K + x) j * l j) * (ip (xf (4 * K + x))) f
      · congr 1; /-> ⊢ ∑ x ∈ range K, -(l (4 * K + x) * (ip (xf (4 * K + x))) f) = ∑ x ∈ range K, (∑ j ∈ range (4 * K + K), Mx (4 * K + x) j * l j) * (ip (xf (4 * K + x))) f -/ exact sc fun q hq => by rw [m q hq, neg_mul]
    --> ⊢ Qf (4 * K + K) (fun i j => …) l = Qf (4 * K + K) D0 …
    · simp only [Qf, mul_sum, sum_mul]; change S4 _ _ = S4 _ _
      --> ⊢ (S4 (4 * K + K) fun p q r s => l p * (Mx r p * (D0 r s * Mx s q)) * l q) = S4 (4 * K + K) fun p q r s => Mx p s * l s * D0 p q * (Mx q r * l r)
      rw [S4_12, S4_23, S4_34, S4_12, S4_23]; /-> ⊢ (S4 (4 * K + K) fun p q r s => l s * (Mx p s * (D0 p q * Mx q r)) * l r) = … -/ exact S4_congr fun _ _ _ _ _ _ _ _ => by ring

set_option maxHeartbeats 1000000 in
lemma one_body (s) {a} (ha : kb + gb 2 ≤ a) (f : Sz) (y : ℕ → ℕ → ℝ) :
    Qf (4 * K + K) (Hf s a) (fun i => ip (ext i) f) + ∑ b ∈ range nX, (2 * ∑ k ∈ range (en (b + 2)), y b k * ip (G (zi b k) - Lz b k) f - Qf (en (b + 2)) (Dx (b + 2)) (y b))
      ≤ a / 2 * kin f + ip Wp (mu f f) + gT * ip f f + ∑ m ∈ range (nf + 1), tr K (Am m) fun p q => ip (mu (Fm m) (orb p)) f * ip (orb q) f := by
  have o := fun p hp => H.orb_Qp (p := p) hp f
  --> o : ∀ p < K, (ip (orb p)) (Qp f) = 0
  obtain ⟨c, hc⟩ : ∃ c : ℕ → ℝ, ∀ p, ip (orb p) f = c p := ⟨_, fun _ => rfl⟩
  have a1 := H.outside o y (l := fun i => ip (ext i) f) fun a h => by rw [ext, if_pos h, Qp_adj]
  simp only [ext_c, hc] at a1
  have f0 : ∑ b ∈ range nX, (2 * ∑ k ∈ range (en (b + 2)), y b k * ip (G (zi b k) - Lz b k) f - Qf (en (b + 2)) (Dx (b + 2)) (y b))
      = ∑ b ∈ range nX, (2 * ∑ k ∈ range (en (b + 2)), y b k * ip (G (zi b k)) (Qp f) - Qf (en (b + 2)) (Dx (b + 2)) (y b))
      - 2 * ∑ q ∈ range K, ∑ b ∈ range nX, ∑ k ∈ range (en (b + 2)), Nd (zi b k) q * (-c q * y b k) := by
    rw [sum_comm (s := range K), mul_sum, ← sum_sub_distrib]; refine sc fun b _ => ?_
    --> b : ℕ;  x✝ : b < nX
    --> ⊢ … - Qf (en (b + 2)) (Dx (b + 2)) (y b) = … - Qf (en (b + 2)) (Dx (b + 2)) (y b) - 2 * ∑ x ∈ range K, ∑ k ∈ range (en (b + 2)), Nd (zi b k) x * (-c x * y b k)
    rw [sub_right_comm, ← mul_sub, sum_comm, ← sum_sub_distrib]; congr 2; refine sc fun k _ => ?_
    --> k : ℕ;  x✝ : k < en (b + 2)
    --> ⊢ … = y b k * (ip (G (zi b k))) (Qp f) - ∑ x ∈ range K, Nd (zi b k) x * (-c x * y b k)
    rw [← Qp_adj]; simp only [Qp, Pp, Lz, map_sub, LinearMap.sub_apply, lcl, hc, OL, OZ_eq, sub_mul, sum_sub_distrib, ← mul_assoc (Nd _ _), ← sum_mul, mul_neg, sum_neg_distrib]; /-> ⊢ y b k * ((ip (G (zi b k))) f - (∑ x ∈ range K, (ip (orb x)) (G (zi b k)) * c x - ∑ x ∈ range K, Nd (zi b k) x * c x)) = y b k * ((ip (G (zi b k))) f - ∑ x ∈ range K, (ip (orb x)) (G (zi b k)) * c x) - (-∑ x ∈ range K, Nd (zi b k) x * c x) * y b k -/ ring
  have ef : f = lc K c orb + Qp f := by simp only [Qp, Pp, hc]; /-> ⊢ f = lc K c orb + (f - lc K (fun p => c p) orb) -/ abel
  have e1 : Qf (4 * K + K) (Hh s a) (fun i => ip (ext i) f) = 0
      + (gb 2 * ip (lap (lc K c (vq 2))) (Qp f) + (a - kb - gb 2) * ip (lap (lc K c (vq s))) (Qp f) - a * ip (lap (lc K c orb)) (Qp f))
      + tr K (Hg s a) fun p q => c p * c q := by
    rw [Qf]; simp only [sum_range_add _ (4 * K), sum_add_distrib]; congr 1; congr 1
    --> ⊢ ∑ x ∈ range (4 * K), ∑ j ∈ range (4 * K), (ip (ext x)) f * Hh s a x j * (ip (ext j)) f = 0
    · rw [sc2 (g := fun _ _ => 0) fun i _ j hj => by simp [Hh, hj]]; /-> ⊢ ∑ i ∈ range (4 * K), ∑ j ∈ range (4 * K), 0 = 0 -/ simp
    --> ⊢ ∑ x ∈ range (4 * K), ∑ x_1 ∈ range K, (ip (ext x)) f * Hh s a x (4 * K + x_1) * (ip (ext (4 * K + x_1))) f = … - a * (ip (lap (lc K c orb))) (Qp f)
    · rw [sum_comm]; simp only [map_lc lap, lcl, mul_sum, ← sum_sub_distrib, ← sum_add_distrib]
      --> ⊢ ∑ y ∈ range K, ∑ x ∈ range (4 * K), (ip (ext x)) f * Hh s a x (4 * K + y) * (ip (ext (4 * K + y))) f = ∑ x ∈ range K, (gb 2 * (c x * (ip (lap (vq 2 x))) (Qp f)) + (a - kb - gb 2) * (c x * (ip (lap (vq s x))) (Qp f)) - a * (c x * (ip (lap (orb x))) (Qp f)))
      refine sc fun p hp => ?_
      --> p : ℕ;  hp : p < K
      --> ⊢ ∑ x ∈ range (4 * K), (ip (ext x)) f * Hh s a x (4 * K + p) * (ip (ext (4 * K + p))) f = gb 2 * (c p * (ip (lap (vq 2 p))) (Qp f)) + (a - kb - gb 2) * (c p * (ip (lap (vq s p))) (Qp f)) - a * (c p * (ip (lap (orb p))) (Qp f))
      rw [ext_c, hc, sc fun i hi => by rw [ext, Hh, if_pos hi, if_pos hi, Qp_adj, if_neg (by omega), Nat.add_sub_cancel_left], ← lc_dl hp orb]
      --> ⊢ ∑ i ∈ range (4 * K), ((ip (xf i)) (Qp f) * ∑ p_1 ∈ range K, (a * dl p p_1 - gb 2 * Th 2 p_1 p - (a - kb - gb 2) * Th s p_1 p) * dl i (3 * K + p_1)) * c p = … - a * (c p * (ip (lap (lc K (dl p) orb))) (Qp f))
      simp only [vq, map_lc lap, lcl, mul_sum, sum_mul, ← sum_sub_distrib, ← sum_add_distrib]; rw [sum_comm]; refine sc fun r hr => ?_
      --> r : ℕ;  hr : r < K
      --> ⊢ ∑ x ∈ range (4 * K), (ip (xf x)) (Qp f) * ((a * dl p r - gb 2 * Th 2 r p - (a - kb - gb 2) * Th s r p) * dl x (3 * K + r)) * c p = gb 2 * (c p * (Th 2 r p * (ip (lap (orb r))) (Qp f))) + (a - kb - gb 2) * (c p * (Th s r p * (ip (lap (orb r))) (Qp f))) - a * (c p * (dl p r * (ip (lap (orb r))) (Qp f)))
      rw [sum_eq_single_of_mem (3 * K + r) (mem_range.2 (by omega)) fun i _ e => by simp [dl, e], H.xf_eq (t := 3) (by omega) hr]
      --> ⊢ (ip (-op (if 3 = 3 then 4 else 3) (orb r))) (Qp f) * (… * dl (3 * K + r) (3 * K + r)) * c p = …
      simp [op, show ∀ n, dl n n = 1 by simp [dl]]; /-> ⊢ -((ip (lap (orb r))) (Qp f) * … * c p) = … -/ ring
    --> ⊢ ∑ x ∈ range K, ∑ j ∈ range (4 * K), (ip (ext (4 * K + x))) f * Hh s a (4 * K + x) j * (ip (ext j)) f + ∑ x ∈ range K, ∑ x_1 ∈ range K, (ip (ext (4 * K + x))) f * Hh s a (4 * K + x) (4 * K + x_1) * (ip (ext (4 * K + x_1))) f = tr K (Hg s a) fun p q => c p * c q
    · rw [sc2 (g := fun _ _ => 0) fun i _ j hj => by simp [Hh, hj]]; simp only [sum_const_zero, zero_add]
      --> ⊢ … = tr K (Hg s a) fun p q => c p * c q
      exact sc2 fun p _ q _ => by simp [Hh, ext_c, hc]; /-> p : ℕ;  x✝¹ : p < K;  q : ℕ;  x✝ : q < K  ⊢ c p * Hg s a p q * c q = Hg s a p q * (c p * c q) -/ ring
  have f1 : ∑ p ∈ range K, c p * ip (xf (4 * K + p)) (Qp f) =
      -∑ j ∈ range nL, pc j * (ip (G (oW + j)) (lc K c (vq 2)) * ip (G (oW + j)) (Qp f)) + ip (lc K c fit) (Qp f) := by
    rw [sc fun p hp => by rw [H.xf_4 hp, mul_add, mul_neg], sum_add_distrib, sum_neg_distrib, lcl]; simp only [lcr, ← OV_eq, mul_sum, sum_mul]; congr 2
    --> ⊢ ∑ x ∈ range K, ∑ i ∈ range nL, c x * (pc i * OV i x * (ip (G (oW + i))) (Qp f)) = ∑ x ∈ range nL, ∑ i ∈ range K, pc x * (c i * OV x i * (ip (G (oW + x))) (Qp f))
    exact sum_comm.trans (sc2 fun _ _ _ _ => by ring)
  have f2 : ∀ t, tr K (TL t) (fun p q => c p * c q) = ip (lap (lc K c (vq t))) (lc K c (vq t)) := fun t =>
    (tr_Th t (ip.compRight lap) (fun p _ q _ => H.Zo_eq (t := 4) (by omega) p q) c).trans (ip_comm _ _)
  have f3 : tr K TW (fun p q => c p * c q) = ip Wp (mu (lc K c (vq 2)) (lc K c (vq 2))) + (gb 0 + gb 1) * ip (lc K c (vq 2)) (lc K c (vq 2))
      + ∑ j ∈ range nL, pc j * ip (G (oW + j)) (lc K c (vq 2)) ^ 2 := by
    unfold TW; rw [tr_add]; congr 1
    --> ⊢ (tr K (fun p q => ∑ r ∈ range K, ∑ s ∈ range K, Th 2 r p * Th 2 s q * Wa r s) fun p q => c p * c q) = …
    · exact tr_Th 2 (mu.compr₂ (ip Wp) + (gb 0 + gb 1) • ip) (fun p hp q hq => by simp [Wa, Wp, lcl, Fo_eq, H.orth p hp q hq, dl]) c
    --> ⊢ (tr K (fun p q => ∑ j ∈ range nL, pc j * (OV j p * OV j q)) fun p q => c p * c q) = …
    · rw [tr_sum]; /-> ⊢ (∑ k ∈ range nL, tr K (fun p q => pc k * (OV k p * OV k q)) fun p q => c p * c q) = … -/ exact sc fun j _ => by rw [tr_mul, tr_one, lcr, sq]; /-> j : ℕ;  x✝ : j < nL  ⊢ pc j * ((∑ p ∈ range K, c p * OV j p) * ∑ p ∈ range K, c p * OV j p) = pc j * ((∑ i ∈ range K, c i * (ip (G (oW + j))) (vq 2 i)) * ∑ i ∈ range K, c i * (ip (G (oW + j))) (vq 2 i)) -/ simp only [OV_eq]
  have a2 : 0 ≤ gB * ip (Qp f) (Qp f) + 2 * (ip (lc K c Fq) (Qp f) - ip (lc K c fit) (Qp f)) + 1 / gB * tr K RR fun p q => c p * c q := by
    have g := H.hpar.2.2.2
    --> g : 0 < gB
    rw [← Qf_tr, Qf_congr _ fun p _ q _ => H.RR_eq p q, ← lclc ip K c fun p => Fq p - fit p, ← LinearMap.sub_apply, ← map_sub,
      show lc K c Fq - lc K c fit = lc K c fun p => Fq p - fit p by simp [lc, smul_sub]]
    --> ⊢ 0 ≤ gB * (ip (Qp f)) (Qp f) + 2 * (ip (lc K c fun p => Fq p - fit p)) (Qp f) + 1 / gB * (ip (lc K c fun p => Fq p - fit p)) (lc K c fun p => Fq p - fit p)
    generalize (lc K c fun p => Fq p - fit p) = r
    --> r : Sz  ⊢ 0 ≤ gB * (ip (Qp f)) (Qp f) + 2 * (ip r) (Qp f) + 1 / gB * (ip r) r
    refine (div_nonneg (ip_nn (gB • Qp f + r)) g.le).trans_eq ?_
    --> ⊢ (ip (gB • Qp f + r)) (gB • Qp f + r) / gB = gB * (ip (Qp f)) (Qp f) + 2 * (ip r) (Qp f) + 1 / gB * (ip r) r
    simp [ip_comm _ r]; field_simp; /-> ⊢ gB * (gB * (ip (Qp f)) (Qp f) + (ip r) (Qp f)) + (gB * (ip r) (Qp f) + (ip r) r) = gB * (gB * (ip (Qp f)) (Qp f) + (ip r) (Qp f) * 2) + (ip r) r -/ ring
  have e2 : ∀ g, ip (lc K c Fq) g = ip Wp (mu (lc K c orb) g) - ip Wp (mu (lc K c (vq 2)) g) + 1 / 2 * ∑ m ∈ range (nf + 1), tr K (Am m) fun p q => ip (mu (Fm m) (orb p)) g * c q := fun g => by
    --> g : Sz
    --> ⊢ (ip (lc K c Fq)) g = (ip Wp) ((mu (lc K c orb)) g) - (ip Wp) ((mu (lc K c (vq 2))) g) + 1 / 2 * ∑ m ∈ range (nf + 1), tr K (Am m) fun p q => (ip ((mu (Fm m)) (orb p))) g * c q
    rw [lcl, Wp, lcl, lcl, mul_sum, ← sum_sub_distrib, ← sum_add_distrib]; simp only [Fq, BilinForm.sum_left, lcl, mul_sum, mu_l, vq]; rw [sum_comm]
    --> ⊢ ∑ y ∈ range (nf + 1), ∑ x ∈ range K, ∑ i ∈ range K, c x * (Co x y i * (ip ((mu (Fm y)) (orb i))) g) = ∑ x ∈ range (nf + 1), (∑ i ∈ range K, wc x * (c i * (ip (Fm x)) ((mu (orb i)) g)) - ∑ x_1 ∈ range K, ∑ i ∈ range K, wc x * (c x_1 * (Th 2 i x_1 * (ip (Fm x)) ((mu (orb i)) g))) + 1 / 2 * tr K (Am x) fun p q => (ip ((mu (Fm x)) (orb p))) g * c q)
    refine sc fun m _ => ?_
    --> m : ℕ;  x✝ : m < nf + 1
    --> ⊢ ∑ x ∈ range K, ∑ i ∈ range K, c x * (Co x m i * (ip ((mu (Fm m)) (orb i))) g) = ∑ i ∈ range K, wc m * (c i * (ip (Fm m)) ((mu (orb i)) g)) - ∑ x ∈ range K, ∑ i ∈ range K, wc m * (c x * (Th 2 i x * (ip (Fm m)) ((mu (orb i)) g))) + 1 / 2 * tr K (Am m) fun p q => (ip ((mu (Fm m)) (orb p))) g * c q
    rw [tr, sum_comm (f := fun i j => Am m i j * _), mul_sum, ← sum_sub_distrib, ← sum_add_distrib]; refine sc fun q hq => ?_
    --> q : ℕ;  hq : q < K
    --> ⊢ ∑ i ∈ range K, c q * (Co q m i * (ip ((mu (Fm m)) (orb i))) g) = wc m * (c q * (ip (Fm m)) ((mu (orb q)) g)) - ∑ i ∈ range K, wc m * (c q * (Th 2 i q * (ip (Fm m)) ((mu (orb i)) g))) + 1 / 2 * ∑ x ∈ range K, Am m x q * ((ip ((mu (Fm m)) (orb x))) g * c q)
    simp only [Co, add_mul, mul_add, sub_mul, mul_sub, sum_add_distrib, sum_sub_distrib, mul_sum]; congr 1; congr 1
    --> ⊢ ∑ x ∈ range K, c q * (wc m * dl x q * (ip ((mu (Fm m)) (orb x))) g) = …
    · simp [dl, hq, ip_mu']; /-> ⊢ c q * (wc m * (ip (Fm m)) ((mu (orb q)) g)) = wc m * (c q * (ip (Fm m)) ((mu (orb q)) g)) -/ ring
    --> ⊢ ∑ x ∈ range K, c q * (wc m * Th 2 x q * (ip ((mu (Fm m)) (orb x))) g) = …
    all_goals exact sc fun _ _ => by rw [ip_mu']; ring
  have e3 : tr K Wo (fun p q => c p * c q) = ip Wp (mu (lc K c orb) (lc K c orb)) + ∑ m ∈ range (nf + 1), tr K (Am m) fun p q => ip (mu (Fm m) (orb p)) (lc K c orb) * c q := by
    unfold Wo; rw [tr_add]; congr 1
    --> ⊢ (tr K (fun p q => ∑ m ∈ range (nf + 1), wc m * Fo m p q) fun p q => c p * c q) = …
    · rw [← Qf_tr]; simp only [Fo_eq, ← lcl]; /-> ⊢ Qf K (fun p q => (ip (lc (nf + 1) wc Fm)) ((mu (orb p)) (orb q))) c = (ip Wp) ((mu (lc K c orb)) (lc K c orb)) -/ exact (lclc (mu.compr₂ (ip Wp)) ..).symm
    --> ⊢ (tr K (fun p q => ∑ m ∈ range (nf + 1), ∑ r ∈ range K, Am m r q * Fo m r p) fun p q => c p * c q) = …
    · rw [tr_sum]; refine sc fun m _ => ?_
      --> m : ℕ;  x✝ : m < nf + 1
      --> ⊢ (tr K (fun p q => ∑ r ∈ range K, Am m r q * Fo m r p) fun p q => c p * c q) = …
      rw [tr_sum]; refine sc fun r _ => ?_
      --> r : ℕ;  x✝ : r < K
      --> ⊢ (tr K (fun p q => Am m r q * Fo m r p) fun p q => c p * c q) = ∑ j ∈ range K, Am m r j * (fun p q => …) r j
      rw [tr, sum_comm]; simp only [lcr, sum_mul, mul_sum]; /-> ⊢ ∑ y ∈ range K, ∑ x ∈ range K, Am m r y * Fo m r x * (c x * c y) = ∑ x ∈ range K, ∑ i ∈ range K, Am m r x * (c i * (ip ((mu (Fm m)) (orb r))) (orb i) * c x) -/ exact sc2 fun _ _ _ _ => by rw [Fo_eq, ip_mu']; /-> x✝² : x✝³ < K;  x✝ : x✝¹ < K  ⊢ Am m r x✝³ * (ip (Fm m)) ((mu (orb r)) (orb x✝¹)) * (c x✝¹ * c x✝³) = Am m r x✝³ * (c x✝¹ * (ip (Fm m)) ((mu (orb r)) (orb x✝¹)) * c x✝³) -/ ring
  have e4 : tr K (Zo 4) (fun p q => c p * c q) = ip (lap (lc K c orb)) (lc K c orb) := by
    rw [← Qf_tr, Qf_congr _ fun p _ q _ => H.Zo_eq (by omega) p q, ip_comm]; /-> ⊢ Qf K (fun p q => (ip (orb p)) (op 4 (orb q))) c = (ip (lc K c orb)) (lap (lc K c orb)) -/ exact (lclc (ip.compRight lap) ..).symm
  have e5 : tr K dl (fun p q => c p * c q) = ip (lc K c orb) (lc K c orb) := by rw [← Qf_tr, lclc, Qf_congr _ H.orth]; /-> ⊢ Qf K dl c = Qf K (fun i j => if i = j then 1 else 0) c -/ rfl
  have e6 : ip (lc K c orb) (Qp f) = 0 := by rw [lcl, sc fun p hp => by rw [o p hp]]; /-> ⊢ ∑ i ∈ range K, c i * 0 = 0 -/ simp
  have f6 : ip (lc K c (vq 2)) (Qp f) = 0 := by unfold vq; rw [lc_lc, lcl, sc fun p hp => by rw [o p hp]]; /-> ⊢ ∑ i ∈ range K, (∑ q ∈ range K, c q * Th 2 i q) * 0 = 0 -/ simp
  unfold Hf; rw [f0, Qf_add, e1]; unfold Hg
  rw [tr_sub, tr_add, tr_add, tr_sub, tr_add, tr_add, tr_mul, tr_mul, tr_mul, tr_mul, tr_mul]; simp only [e3, e4, e5, f2, f3, hc]; rw [e2] at a2; rw [f1] at a1
  --> a2 : 0 ≤ gB * (ip (Qp f)) (Qp f) + 2 * (((ip Wp) ((mu (lc K c orb)) (Qp f)) - (ip Wp) ((mu (lc K c (vq 2))) (Qp f)) + 1 / 2 * ∑ m ∈ range (nf + 1), tr K (Am m) fun p q => (ip ((mu (Fm m)) (orb p))) (Qp f) * c q) - (ip (lc K c fit)) (Qp f)) + …
  --> ⊢ (long)
  clear e1 e2 e3 e4 e5 hc o f0 f1 f2 f3
  generalize Qf (4 * K + K) Hx _ = Q at *
  --> Q : ℝ  ⊢ (long)
  generalize Qp f = η at *; generalize lc K c orb = u at *; generalize lc K c (vq 2) = v at *; subst ef
  --> η u : Sz;  e6 : (ip u) η = 0;  v : Sz;  f6 : (ip v) η = 0
  --> a1 : Q - 2 * (-∑ j ∈ range nL, pc j * ((ip (G (oW + j))) v * (ip (G (oW + j))) η) + (ip (lc K c fit)) η) + ∑ b ∈ range nX, (2 * ∑ k ∈ range (en (b + 2)), y b k * (ip (G (zi b k))) η - Qf (en (b + 2)) (Dx (b + 2)) (y b)) + ∑ j ∈ range nL, pc j * (ip (G (oW + j))) η ^ 2 - 2 * ∑ x ∈ range K, ∑ x_1 ∈ range nX, ∑ x_2 ∈ range (en (x_1 + 2)), Nd (zi x_1 x_2) x * (-c x * y x_1 x_2) ≤ kb / 2 * kin η + gA * (ip η) η
  --> a2 : 0 ≤ gB * (ip η) η + 2 * (((ip Wp) ((mu u) η) - (ip Wp) ((mu v) η) + 1 / 2 * ∑ m ∈ range (nf + 1), tr K (Am m) fun p q => (ip ((mu (Fm m)) (orb p))) η * c q) - (ip (lc K c fit)) η) + …
  --> ⊢ (long)
  have e7 : ∀ u, kin (u + η) = kin η - ip (lap u) u - 2 * ip (lap u) η := fun u => by
    --> e6 : (ip u✝) η = 0
    --> a2 : 0 ≤ gB * (ip η) η + 2 * (((ip Wp) ((mu u✝) η) - (ip Wp) ((mu v) η) + …) - (ip (lc K c fit)) η) + …
    --> ⊢ kin (u + η) = kin η - (ip (lap u)) u - 2 * (ip (lap u)) η
    simp only [kin, ip_lap, map_add, LinearMap.add_apply, sum_add_distrib, ip_comm (dd _ η) (dd _ u)]; /-> ⊢ ∑ x ∈ range 3, (ip ((dd x) u)) ((dd x) u) + ∑ x ∈ range 3, (ip ((dd x) u)) ((dd x) η) + (∑ x ∈ range 3, (ip ((dd x) u)) ((dd x) η) + ∑ x ∈ range 3, (ip ((dd x) η)) ((dd x) η)) = ∑ x ∈ range 3, (ip ((dd x) η)) ((dd x) η) - -∑ d ∈ range 3, (ip ((dd d) u)) ((dd d) u) - 2 * -∑ x ∈ range 3, (ip ((dd x) u)) ((dd x) η) -/ ring
  have a3 := H.crude (v + η)
  --> a3 : 0 ≤ gb 2 / 2 * kin (v + η) + (ip Wp) ((mu (v + η)) (v + η)) + (gb 0 + gb 1) * (ip (v + η)) (v + η) + ∑ j ∈ range nL, pc j * (ip (G (oW + j))) (v + η) ^ 2
  --> ⊢ (long)
  have a4 := mul_le_mul_of_nonneg_right ha (kin_nn (lc K c (vq s) + η))
  --> a4 : (kb + gb 2) * kin (lc K c (vq s) + η) ≤ a * kin (lc K c (vq s) + η)  ⊢ (long)
  rw [sc (g := fun j => pc j * ip (G (oW + j)) v ^ 2 + 2 * (pc j * (ip (G (oW + j)) v * ip (G (oW + j)) η)) + pc j * ip (G (oW + j)) η ^ 2) fun j _ => by rw [map_add]; ring] at a3
  --> a3 : 0 ≤ … + ∑ i ∈ range nL, (pc i * (ip (G (oW + i))) v ^ 2 + 2 * (pc i * ((ip (G (oW + i))) v * (ip (G (oW + i))) η)) + pc i * (ip (G (oW + i))) η ^ 2)
  --> ⊢ (long)
  simp only [e7, map_add, LinearMap.add_apply, add_mul, tr_addr, mu_comm η u, ip_comm η u, e6, mu_comm η v, ip_comm η v, f6, sum_add_distrib, ← mul_sum] at a3 a4 ⊢
  --> a3 : 0 ≤ gb 2 / 2 * (kin η - (ip (lap v)) v - 2 * (ip (lap v)) η) + ((ip Wp) ((mu v) v) + (ip Wp) ((mu v) η) + ((ip Wp) ((mu v) η) + (ip Wp) ((mu η) η))) + (gb 0 * ((ip v) v + 0 + (0 + (ip η) η)) + gb 1 * ((ip v) v + 0 + (0 + (ip η) η))) + (∑ x ∈ range nL, pc x * (ip (G (oW + x))) v ^ 2 + 2 * ∑ i ∈ range nL, pc i * … + ∑ x ∈ range nL, pc x * (ip (G (oW + x))) η ^ 2)
  --> a4 : kb * (kin η - (ip (lap (lc K c (vq s)))) (lc K c (vq s)) - 2 * (ip (lap (lc K c (vq s)))) η) + gb 2 * (kin η - (ip (lap (lc K c (vq s)))) (lc K c (vq s)) - 2 * (ip (lap (lc K c (vq s)))) η) ≤ a * (kin η - (ip (lap (lc K c (vq s)))) (lc K c (vq s)) - 2 * (ip (lap (lc K c (vq s)))) η)
  --> ⊢ (long)
  unfold gT; linarith

lemma one_lift (z) {F D} (hS : Smo F D) (hA : Anti F) {a} (ha : kb + gb 2 ≤ a) (t : ℕ → Pr) :
    tr (4 * K + K) (Hf z a) (fun i j => g1 F (ext i) (ext j)) - ∑ b ∈ range nX, (2 * g2 F (t b) (chi b) + eX b * g2 F (t b) (t b))
      ≤ a / 2 * KE D + den F Wp + gT * (10 * ⟪F, F⟫) + ∑ m ∈ range (nf + 1), tr K (Am m) fun p q => g1 F (mu (Fm m) (orb p)) (orb q) := by
  have key : ∀ b, ∃ q r, Lf F q r ∧ (b < nX → -(2 * g2 F (t b) (chi b) + eX b * g2 F (t b) (t b)) ≤ r) ∧ ∀ f, ∃ y : ℕ → ℝ, b < nX →
      2 * ∑ k ∈ range (en (b + 2)), y k * ip (G (zi b k) - Lz b k) f - Qf (en (b + 2)) (Dx (b + 2)) y = q f := fun b => by
    --> b : ℕ
    --> ⊢ ∃ q r, Lf F q r ∧ (b < nX → -… ≤ r) ∧ ∀ (f : Sz), ∃ y, b < nX → 2 * ∑ k ∈ range (en (b + 2)), y k * (ip (G (zi b k) - Lz b k)) f - Qf (en (b + 2)) (Dx (b + 2)) y = q f
    by_cases hb : b < nX
    swap; /-> hb : ¬b < nX -/ · exact ⟨_, _, Lf.one F 0 0, by simp [hb], by simp [hb]⟩
    --> hb : b < nX
    obtain ⟨d, v, d0, d1, d2, d3⟩ := dual H.hDx.1 (H.hDx.2 b hb)
    --> d : Fin (en (b + 2)) → ℝ;  v : Fin (en (b + 2)) → ℕ → ℝ;  d0 : ∀ (k : Fin (en (b + 2))), 0 < d k
    --> d1 : ∀ (t : ℕ → ℝ), ∃ y, 2 * ∑ i ∈ range (en (b + 2)), y i * t i - Qf (en (b + 2)) (Dx (b + 2)) y = ∑ k, (d k)⁻¹ * ((∑ i ∈ range (en (b + 2)), v k i * t i) * ∑ i ∈ range (en (b + 2)), v k i * t i)
    --> d2 : ∀ (g : ℕ → ℕ → ℝ), (∀ (i j : ℕ), g i j = g j i) → tr (en (b + 2)) (Dx (b + 2)) g = ∑ k, d k * Qf (en (b + 2)) g (v k)
    --> d3 : ∀ i < en (b + 2), ∀ j < en (b + 2), ∑ k, v k i * v k j = if i = j then 1 else 0
    let u := fun k => lc (en (b + 2)) (v k) fun i => G (zi b i) - Lz b i
    let w := fun k => lc (en (b + 2)) (v k) fun i => cm (zi b i) • (G (zi b i) + Lz b i)
    refine ⟨_, _, Lf.sum univ fun k => (Lf.one F (u k) (u k)).mul (d k)⁻¹, fun _ => ?_, fun f => (d1 _).imp fun y h _ => h.trans (by simp only [u, lcl])⟩
    --> ⊢ -(2 * ((g2 F) (t b)) (chi b) + eX b * ((g2 F) (t b)) (t b)) ≤ ∑ i, (d i)⁻¹ * ((g1 F) (u i)) (u i)
    have a := chi_le hA u w d d0 (t b)
    --> ha : kb + gb 2 ≤ a✝
    --> a : -((g2 F) (t b)) (∑ k, (u k ⊗ₜ[ℝ] w k + w k ⊗ₜ[ℝ] u k)) ≤ (∑ k, d k * (ip (w k)) (w k)) * ((g2 F) (t b)) (t b) + ∑ k, (d k)⁻¹ * ((g1 F) (u k)) (u k)
    have e1 : ∑ k, d k * ip (w k) (w k) = eX b := by
      simp only [w, lclc]; rw [← d2 _ fun _ _ => ip_comm _ _]; refine sc2 fun k _ l _ => ?_
      --> k : ℕ;  x✝¹ : k < en (b + 2);  l : ℕ;  x✝ : l < en (b + 2)
      --> ⊢ Dx (b + 2) k l * (fun x x_1 => (ip (cm (zi b x) • (G (zi b x) + Lz b x))) (cm (zi b x_1) • (G (zi b x_1) + Lz b x_1))) k l = Dx (b + 2) k l * (cm (zi b k) * cm (zi b l) * (pw (zi b k) (zi b l) + ∑ p ∈ range K, (OL b k p * (OZ (zi b l) p + OL b l p) + OL b l p * OZ (zi b k) p)))
      have p1 : ip (Lz b k) (Lz b l) = ∑ p ∈ range K, OL b k p * OL b l p := by
        rw [Lz, lcl]; /-> ⊢ ∑ i ∈ range K, OL b k i * (ip (orb i)) (Lz b l) = ∑ p ∈ range K, OL b k p * OL b l p -/ exact sc fun p hp => by rw [Lz, H.orth.lc hp]
      simp only [map_smul, map_add, LinearMap.add_apply, LinearMap.smul_apply, smul_eq_mul, p1]
      --> ⊢ Dx (b + 2) k l * (cm (zi b l) * (cm (zi b k) * ((ip (G (zi b k))) (G (zi b l)) + (ip (Lz b k)) (G (zi b l))) + cm (zi b k) * ((ip (G (zi b k))) (Lz b l) + ∑ p ∈ range K, OL b k p * OL b l p))) = …
      simp only [Lz, lcl, lcr, ip_comm (G _) (orb _), ← OZ_eq, G_ip, mul_add, sum_add_distrib]; ring
    have e2 : ∀ f g : ℕ → Sz, ∑ k, lc (en (b + 2)) (v k) f ⊗ₜ[ℝ] lc (en (b + 2)) (v k) g = ∑ i ∈ range (en (b + 2)), f i ⊗ₜ g i := fun f g => by
      --> f g : ℕ → Sz
      --> ⊢ ∑ k, lc (en (b + 2)) (v k) f ⊗ₜ[ℝ] lc (en (b + 2)) (v k) g = ∑ i ∈ range (en (b + 2)), f i ⊗ₜ[ℝ] g i
      simp only [lc, TensorProduct.sum_tmul]; rw [sum_comm]; refine sc fun i hi => ?_
      --> i : ℕ;  hi : i < en (b + 2)
      --> ⊢ ∑ x, (v x i • f i) ⊗ₜ[ℝ] ∑ i ∈ range (en (b + 2)), v x i • g i = f i ⊗ₜ[ℝ] g i
      simp only [TensorProduct.tmul_sum, TensorProduct.smul_tmul_smul]; rw [sum_comm, sc fun j hj => by rw [← sum_smul, d3 i hi j hj]]; /-> ⊢ ∑ i_1 ∈ range (en (b + 2)), (if i = i_1 then 1 else 0) • f i ⊗ₜ[ℝ] g i_1 = f i ⊗ₜ[ℝ] g i -/ simp [hi]
    have e3 : ∑ k, (u k ⊗ₜ w k + w k ⊗ₜ u k) = (2 : ℝ) • chi b := by
      rw [sum_add_distrib, e2, e2, ← sum_add_distrib, chi, chi0, lc, lc, ← sum_sub_distrib, smul_sum]; refine sc fun i _ => ?_
      --> i : ℕ;  x✝ : i < en (b + 2)
      --> ⊢ (G (zi b i) - Lz b i) ⊗ₜ[ℝ] (cm (zi b i) • (G (zi b i) + Lz b i)) + (cm (zi b i) • (G (zi b i) + Lz b i)) ⊗ₜ[ℝ] (G (zi b i) - Lz b i) = 2 • (cm (zi b i) • G (zi b i) ⊗ₜ[ℝ] G (zi b i) - cm (zi b i) • Lz b i ⊗ₜ[ℝ] Lz b i)
      simp only [TensorProduct.tmul_smul, ← TensorProduct.smul_tmul', TensorProduct.tmul_add, TensorProduct.add_tmul, TensorProduct.tmul_sub, TensorProduct.sub_tmul]; /-> ⊢ cm (zi b i) • (G (zi b i) ⊗ₜ[ℝ] G (zi b i) - Lz b i ⊗ₜ[ℝ] G (zi b i) + (G (zi b i) ⊗ₜ[ℝ] Lz b i - Lz b i ⊗ₜ[ℝ] Lz b i)) + (cm (zi b i) • (G (zi b i) ⊗ₜ[ℝ] G (zi b i) + Lz b i ⊗ₜ[ℝ] G (zi b i)) - cm (zi b i) • (G (zi b i) ⊗ₜ[ℝ] Lz b i + Lz b i ⊗ₜ[ℝ] Lz b i)) = … -/ module
    rw [e1, e3, map_smul, smul_eq_mul] at a; /-> a : -(2 * ((g2 F) (t b)) (chi b)) ≤ eX b * ((g2 F) (t b)) (t b) + ∑ k, (d k)⁻¹ * ((g1 F) (u k)) (u k) -/ linarith
  choose q r l1 l2 y l3 using key
  --> q : ℕ → Sz → ℝ;  r : ℕ → ℝ;  l1 : ∀ (b : ℕ), Lf F (q b) (r b)
  --> l2 : ∀ b < nX, -(2 * ((g2 F) (t b)) (chi b) + eX b * ((g2 F) (t b)) (t b)) ≤ r b;  y : ℕ → Sz → ℕ → ℝ
  --> l3 : ∀ (b : ℕ) (f : Sz), b < nX → 2 * ∑ k ∈ range (en (b + 2)), y b f k * (ip (G (zi b k) - Lz b k)) f - Qf (en (b + 2)) (Dx (b + 2)) (y b f) = q b f
  obtain ⟨ι, s, u, v, e1, e2⟩ := ((Lf.tr F (4 * K + K) (Hf z a) ext ext).add (Lf.sum (range nX) l1)).add
    ((Lf.sum (range (nf + 1)) fun m => Lf.tr F K (Am m) (fun p => mu (Fm m) (orb p)) orb).mul (-1))
  --> ι : Type;  s : Finset ι;  u v : ι → Sz
  --> e1 : ∀ (f : Sz), (fun f => (tr (4 * K + K) (Hf z a) fun i j => (ip (ext i)) f * (ip (ext j)) f) + ∑ i ∈ range nX, q i f + -1 * ∑ i ∈ range (nf + 1), tr K (Am i) fun i_1 j => (ip ((mu (Fm i)) (orb i_1))) f * (ip (orb j)) f) f = ∑ k ∈ s, (ip (u k)) f * (ip (v k)) f
  --> e2 : ((tr (4 * K + K) (Hf z a) fun i j => ((g1 F) (ext i)) (ext j)) + ∑ i ∈ range nX, r i + -1 * ∑ i ∈ range (nf + 1), tr K (Am i) fun i_1 j => ((g1 F) ((mu (Fm i)) (orb i_1))) (orb j)) = ∑ k ∈ s, ((g1 F) (u k)) (v k)
  have a1 := hS.lift s u v Wp (a / 2) gT fun f => by
    --> f : Sz  ⊢ ∑ k ∈ s, (ip (u k)) f * (ip (v k)) f ≤ a / 2 * kin f + (ip Wp) ((mu f) f) + gT * (ip f) f
    have := H.one_body z ha f fun b => y b f
    --> this : (Qf (4 * K + K) (Hf z a) fun i => (ip (ext i)) f) + ∑ b ∈ range nX, (2 * ∑ k ∈ range (en (b + 2)), y b f k * (ip (G (zi b k) - Lz b k)) f - Qf (en (b + 2)) (Dx (b + 2)) (y b f)) ≤ a / 2 * kin f + (ip Wp) ((mu f) f) + gT * (ip f) f + ∑ m ∈ range (nf + 1), tr K (Am m) fun p q => (ip ((mu (Fm m)) (orb p))) f * (ip (orb q)) f
    rw [Qf_tr, sc fun b => l3 b f] at this
    --> this : (tr (4 * K + K) (Hf z a) fun i j => (ip (ext i)) f * (ip (ext j)) f) + ∑ i ∈ range nX, q i f ≤ …
    rw [← e1]; /-> ⊢ (fun f => (tr (4 * K + K) (Hf z a) fun i j => (ip (ext i)) f * (ip (ext j)) f) + ∑ i ∈ range nX, q i f + -1 * ∑ i ∈ range (nf + 1), tr K (Am i) fun i_1 j => (ip ((mu (Fm i)) (orb i_1))) f * (ip (orb j)) f) f ≤ … -/ linarith
  --> a1 : ∑ k ∈ s, ((g1 F) (u k)) (v k) ≤ a / 2 * KE D + (den F) Wp + gT * (10 * ⟪F, F⟫)
  have a2 := sle l2
  --> a2 : ∑ i ∈ range nX, -(2 * ((g2 F) (t i)) (chi i) + eX i * ((g2 F) (t i)) (t i)) ≤ ∑ i ∈ range nX, r i
  rw [sum_neg_distrib] at a2; /-> a2 : -∑ x ∈ range nX, (2 * ((g2 F) (t x)) (chi x) + eX x * ((g2 F) (t x)) (t x)) ≤ ∑ i ∈ range nX, r i -/ linarith
end FF
end Sol
end
noncomputable section
namespace Sol
open Finset Function
open LinearMap (BilinForm)
local notation "⟪" x ", " y "⟫" => inner ℝ x y
local notation "π" => Real.pi
open Numerics

/-! ### The short-range repulsion -/
lemma bazley2 {k} (h : Ker k) {w : Cfg → ℝ} (hw : Pot w) {i j} (hij : i ≠ j) (H : ∀ᵐ x : Cfg, 0 < k (x i - x j) ∧ 1 ≤ w x * k (x i - x j))
    {ι : Type} (s : Finset ι) (t y : ι → Pr) (F : V) :
    2 * ∑ a ∈ s, ⟪an2 i j F (y a), an2 i j F (t a)⟫ ≤ wf w F F + ∑ a ∈ s, ∑ b ∈ s, U2 (eri k h) (t a) (t b) * ⟪an2 i j F (y a), an2 i j F (y b)⟫ := …  -- left out, as it's much like another proof

def UU : BilinForm ℝ Sz := eri _ (RF_ker 3)
lemma UU_comm (f g) : UU f g = UU g f := eri_comm _ (by simp) f g
lemma UU_rot {f g f' g' : Sz} (c : ℝ) (h : ∀ x y, f (rot x) * g (rot y) = c * (f' x * g' y)) : UU f g = c * UU f' g' := by
  rw [UU, eri_def, eri_def, ← (rot.measurePreserving.prod rot.measurePreserving).integral_comp
    (rot.toHomeomorph.measurableEmbedding.prodMap rot.toHomeomorph.measurableEmbedding), ← integral_const_mul]
  --> ⊢ ∫ (x : X × X), RF 3 ‖(Prod.map (⇑rot) (⇑rot) x).1 - (Prod.map (⇑rot) (⇑rot) x).2‖ * (f (Prod.map (⇑rot) (⇑rot) x).1 * g (Prod.map (⇑rot) (⇑rot) x).2) ∂volume.prod volume = ∫ (a : X × X), c * (RF 3 ‖a.1 - a.2‖ * (f' a.1 * g' a.2)) ∂volume.prod volume
  congr 1; funext p; simp only [Prod.map_fst, Prod.map_snd, h, ← map_sub, rot.norm_map]; /-> p : X × X  ⊢ RF 3 ‖p.1 - p.2‖ * (c * (f' p.1 * g' p.2)) = c * (RF 3 ‖p.1 - p.2‖ * (f' p.1 * g' p.2)) -/ ring
lemma ue_eq (a b c d) : UU (mu (G a) (G b)) (mu (G c) (G d)) = ue a b c d := by
  have p := add_pos (ps_pos a b) (ps_pos c d)
  --> p : 0 < ps a b + ps c d
  simp only [G_mul, map_smul, LinearMap.smul_apply, smul_eq_mul, ue]; rw [mul_left_comm, mul_assoc]; congr 2
  --> ⊢ (UU (NG (ps a b) (PZ a b))) (NG (ps c d) (PZ c d)) = ∑ k ∈ range (rn 3), rv 3 k * gd (ps a b + ps c d + rs 3 k) (pq a b c d) + rc 3 (rn 3)
  rw [UU, eri_NG _ (ps_pos ..) (ps_pos ..), pot_def]
  --> ⊢ ∫ (x : X), RF 3 ‖x - PZ c d‖ * (NG (ps a b + ps c d) (PZ a b)) x = …
  simp only [RF_eq, add_mul, sum_mul, mul_assoc]
  --> ⊢ ∫ (x : X), ∑ x_1 ∈ range (rn 3), rv 3 x_1 * ((NG (rs 3 x_1) (PZ c d)) x * (NG (ps a b + ps c d) (PZ a b)) x) + rc 3 (rn 3) * (NG (ps a b + ps c d) (PZ a b)) x = …
  have I := fun k => ((io (NG (rs 3 k) (PZ c d))).int (io (NG (ps a b + ps c d) (PZ a b)))).const_mul (rv 3 k)
  --> I : ∀ (k : ℕ), Integrable (fun x => rv 3 k * ((io (NG (rs 3 k) (PZ c d))) x * (io (NG (ps a b + ps c d) (PZ a b))) x)) volume
  simp only [io_ap] at I
  --> I : ∀ (k : ℕ), Integrable (fun x => rv 3 k * ((NG (rs 3 k) (PZ c d)) x * (NG (ps a b + ps c d) (PZ a b)) x)) volume
  rw [integral_add (integrable_finsetSum _ fun k _ => I k) ((SchwartzMap.integrable _).const_mul _), integral_finsetSum _ fun k _ => I k]
  --> ⊢ (∑ i ∈ range (rn 3), ∫ (a_1 : X), rv 3 i * ((NG (rs 3 i) (PZ c d)) a_1 * (NG (ps a b + ps c d) (PZ a b)) a_1)) + ∫ (a_1 : X), rc 3 (rn 3) * (NG (ps a b + ps c d) (PZ a b)) a_1 = …
  simp only [integral_const_mul, NG_int p, mul_one]; congr 1
  --> ⊢ ∑ x ∈ range (rn 3), rv 3 x * ∫ (a_1 : X), (NG (rs 3 x) (PZ c d)) a_1 * (NG (ps a b + ps c d) (PZ a b)) a_1 = …
  exact sc fun k _ => by rw [← ip_def, ip_comm, NG_ip p (rs_pos ..), PZ, PZ, qq_mk]; /-> k : ℕ;  x✝ : k < rn 3  ⊢ rv 3 k * nd (ps a b + ps c d + rs 3 k) (sq3 (pz a b 0 - pz c d 0) (pz a b 1 - pz c d 1) (pz a b 2 - pz c d 2)) = … -/ rfl

lemma Par.zero {a b f g} (h : Par a f) (k : Par b g) (e : (a + b) % 2 ≠ 0) : UU f g = 0 := by
  have := UU_rot (f := f) (g := g) (f' := f) (g' := g) (sg (a + b)) fun x y => by rw [h x, k y, sg_add]; /-> x y : X  ⊢ sg a * f x * (sg b * g y) = sg a * sg b * (f x * g y) -/ ring
  --> this : (UU f) g = sg (a + b) * (UU f) g
  rw [sg, if_neg e] at this; /-> this : (UU f) g = -1 * (UU f) g -/ linarith

lemma half {n r : ℕ} {f : ℕ → Sz} {pf po ln : ℕ → ℕ} {ix al : ℕ → ℕ → ℕ} {co E : ℕ → ℕ → ℝ} {w : Sz} (hw : Par r w)
    (hf : ∀ c < n, Par (pf c) (f c) ∧ al (pf c % 2) (po c) = c) (hi : ∀ p < K, ∀ k < ln p, ix p k < n)
    (hE : ∀ c < n, ∀ d < n, E c d = UU w (mu (f c) (f d))) {g : ℕ → Sz} (hg : ∀ p, g p = lc (ln p) (co p) fun k => f (ix p k)) (hP : ∀ q < K, Par (pf2 q) (g q))
    {p q} (hp : p < K) (hq : q < K) :
    ∑ k ∈ range (ln p), (if (r + pf2 q) % 2 = pf (ix p k) % 2 then co p k * ∑ l ∈ range (ln q), co q l * E (al ((r + pf2 q) % 2) (po (ix p k))) (ix q l) else 0)
      = UU w (mu (g p) (g q)) := by
  rw [hg p, mu_l]; refine sc fun k hk => ?_
  --> k : ℕ;  hk : k < ln p
  --> ⊢ (if (r + pf2 q) % 2 = pf (ix p k) % 2 then … else 0) = co p k * (UU w) ((mu (f (ix p k))) (g q))
  have a := hf _ (hi p hp k hk)
  --> a : Par (pf (ix p k)) (f (ix p k)) ∧ al (pf (ix p k) % 2) (po (ix p k)) = ix p k
  split_ifs with e
  --> e : (r + pf2 q) % 2 = pf (ix p k) % 2
  --> ⊢ co p k * ∑ l ∈ range (ln q), co q l * E (al ((r + pf2 q) % 2) (po (ix p k))) (ix q l) = co p k * (UU w) ((mu (f (ix p k))) (g q))
  · rw [e, a.2, hg q, mu_r]; congr 1; /-> ⊢ ∑ l ∈ range (ln q), co q l * E (ix p k) (ix q l) = ∑ i ∈ range (ln q), co q i * (UU w) ((mu (f (ix p k))) (f (ix q i))) -/ exact sc fun l hl => by rw [hE _ (hi p hp k hk) _ (hi q hq l hl)]
  --> e : ¬(r + pf2 q) % 2 = pf (ix p k) % 2  ⊢ 0 = co p k * (UU w) ((mu (f (ix p k))) (g q))
  · rw [hw.zero (a.1.mu (hP q hq)) (by omega), mul_zero]

lemma tr_conj {E} [AddCommGroup E] [Module ℝ E] (B : BilinForm ℝ E) (n m) (U M : ℕ → ℕ → ℝ) (y : ℕ → E) :
    tr n U (fun k l => B (lc m (M · k) y) (lc m (M · l) y)) = tr m (fun i j => tr n U fun k l => M i k * M j l) fun i j => B (y i) (y j) := by
  simp only [← tr_lc, tr.eq_1 n, tr_sum, tr_mul]

def base (j : ℕ) : Pr := orb (ba j) ⊗ₜ orb (bb j) + bs j • orb (bb j) ⊗ₜ orb (ba j)
def Mz (b i k : ℕ) : ℝ := if k < i + 1 then Md (Mo b + tri i 0 + k) else 0

namespace FF
variable (H : FF)
include H
lemma orb_par (p) (hp : p < K) : Par (pf2 p) (orb p) := fun x => by
  --> ⊢ (orb p) (rot x) = sg (pf2 p) * (orb p) x
  simp only [H.orb_eq, lc, _root_.sum_apply, smul_apply, mul_sum]; refine sc fun k hk => ?_
  --> k : ℕ;  hk : k < K  ⊢ co2 p k • (pre k) (rot x) = sg (pf2 p) * co2 p k • (pre k) x
  rcases H.horb.2.1 p hp k hk with e | e
  --> e : pf2 k = pf2 p
  · rw [H.pre_par k hk, e, mul_smul_comm]
  --> e : co2 p k = 0
  · simp [e]

lemma Ie_eq {a b c d} (ha : a < nP) (hb : b ≤ a) (hc : c < nP) (hd : d ≤ c) : Ie a b c d = UU (mu (hh a) (hh b)) (mu (hh c) (hh d)) := by
  have key : ∀ {a b c d}, a < nP → b ≤ a → c < nP → d ≤ c → (a + b + (c + d)) % 2 = 0 → tri (c / 2) (d / 2) ≤ tri (a / 2) (b / 2) →
      Ic (tri (a / 2) (b / 2)) (tri (c / 2) (d / 2)) (b % 2) (c % 2) (d % 2) = UU (mu (hh a) (hh b)) (mu (hh c) (hh d)) := by
    intro a b c d ha hb hc hd e l
    --> ha✝ : a✝ < nP;  hb✝ : b✝ ≤ a✝;  hc✝ : c✝ < nP;  hd✝ : d✝ ≤ c✝;  e : (a + b + (c + d)) % 2 = 0
    --> l : tri (c / 2) (d / 2) ≤ tri (a / 2) (b / 2)
    have r := UU_rot (f := mu (sg a • G (2 * (a / 2) + 1)) (hh b)) (g := mu (hh c) (hh d)) (f' := mu (G (2 * (a / 2))) (hh b)) (g' := mu (hh c) (hh d))
      (sg (a + b + (c + d))) fun x y => by
        --> x y : X
        --> ⊢ ((mu (sg a • G (2 * (a / 2) + 1))) (hh b)) (rot x) * ((mu (hh c)) (hh d)) (rot y) = sg (a + b + (c + d)) * (((mu (G (2 * (a / 2)))) (hh b)) x * ((mu (hh c)) (hh d)) y)
        simp only [mu_ap, smul_apply, smul_eq_mul, H.G_rot ha, H.hh_par (hb.trans_lt ha) x, H.hh_par hc y, H.hh_par (hd.trans_lt hc) y, sg_add]; /-> ⊢ sg a * (G (2 * (a / 2))) x * (sg b * (hh b) x) * (sg c * (hh c) y * (sg d * (hh d) y)) = sg a * sg b * (sg c * sg d) * ((G (2 * (a / 2))) x * (hh b) x * ((hh c) y * (hh d) y)) -/ ring
    --> r : (UU ((mu (sg a • G (2 * (a / 2) + 1))) (hh b))) ((mu (hh c)) (hh d)) = sg (a + b + (c + d)) * (UU ((mu (G (2 * (a / 2)))) (hh b))) ((mu (hh c)) (hh d))
    have p : ∀ m x y, pm (m % 2) x y = x + sg m * y := fun m x y => by unfold pm sg; /-> m : ℕ;  x y : ℝ  ⊢ (if m % 2 = 0 then x + y else x - y) = x + (if m % 2 = 0 then 1 else -1) * y -/ split_ifs <;> ring
    rw [hh_eq a, map_add, LinearMap.add_apply, map_add, LinearMap.add_apply, r, sg, if_pos e]
    --> ⊢ … = (UU ((mu (G (2 * (a / 2)))) (hh b))) ((mu (hh c)) (hh d)) + 1 * (UU ((mu (G (2 * (a / 2)))) (hh b))) ((mu (hh c)) (hh d))
    simp only [Ic, Ib, Ia, l, if_true, p, H.tab (a := a / 2) (b := b / 2) (by omega) (by omega), H.tab (a := c / 2) (b := d / 2) (by omega) (by omega),
      hh_eq, map_add, map_smul, LinearMap.add_apply, LinearMap.smul_apply, smul_eq_mul, ue_eq, add_zero]; ring
  unfold Ie; split_ifs with e l
  --> e : (a + b + (c + d)) % 2 = 0;  l : tri (c / 2) (d / 2) ≤ tri (a / 2) (b / 2)
  --> ⊢ Ic (tri (a / 2) (b / 2)) (tri (c / 2) (d / 2)) (b % 2) (c % 2) (d % 2) = …
  · exact key ha hb hc hd e l
  --> e : (a + b + (c + d)) % 2 = 0;  l : ¬tri (c / 2) (d / 2) ≤ tri (a / 2) (b / 2)
  --> ⊢ Ic (tri (c / 2) (d / 2)) (tri (a / 2) (b / 2)) (d % 2) (a % 2) (b % 2) = …
  · rw [UU_comm]; /-> ⊢ … = (UU ((mu (hh c)) (hh d))) ((mu (hh a)) (hh b)) -/ exact key hc hd ha hb (by omega) (by omega)
  --> e : ¬(a + b + (c + d)) % 2 = 0  ⊢ 0 = (UU ((mu (hh a)) (hh b))) ((mu (hh c)) (hh d))
  · exact (((H.hh_par ha).mu (H.hh_par (hb.trans_lt ha))).zero ((H.hh_par hc).mu (H.hh_par (hd.trans_lt hc))) e).symm

lemma Uo_eq {p q r s} (hp : p < K) (hq : q < K) (hr : r < K) (hs : s < K) : Uo p q r s = U2 UU (orb p ⊗ₜ orb q) (orb r ⊗ₜ orb s) := by
  have ok : ∀ {n a b}, n ≤ nP → a < n → b < n → ta (tr2 a b) < n ∧ tb (tr2 a b) < n ∧ tb (tr2 a b) ≤ ta (tr2 a b) := fun {n a b} h ha hb => by
    --> n a b : ℕ;  h : n ≤ nP;  ha : a < n;  hb : b < n
    --> ⊢ ta (tr2 a b) < n ∧ tb (tr2 a b) < n ∧ tb (tr2 a b) ≤ ta (tr2 a b)
    have := H.tab (a := max a b) (b := min a b) (by omega) (by omega); unfold tr2; /-> this : ta (tri (max a b) (min a b)) = max a b ∧ tb (tri (max a b) (min a b)) = min a b  ⊢ ta (tri (max a b) (min a b)) < n ∧ tb (tri (max a b) (min a b)) < n ∧ tb (tri (max a b) (min a b)) ≤ ta (tri (max a b) (min a b)) -/ omega
  have kp := H.htri.2.1
  --> kp : K ≤ nP
  have f1 : ∀ c < nP, Par (pf1 c) (hh c) ∧ at1 (pf1 c % 2) (po1 c) = c := fun c h => ⟨H.hh_par' h, by unfold at1 pf1 po1; /-> c : ℕ;  h : c < nP  ⊢ 2 * (c / 2) + c % 2 % 2 = c -/ omega⟩
  have f2 : ∀ c < K, Par (pf2 c) (pre c) ∧ at2 (pf2 c % 2) (po2 c) = c := fun c h => ⟨H.pre_par c h, H.horb.2.2 c h⟩
  have i1 := fun p hp k hk => (H.horb.1 p hp k hk).1
  --> i1 : ∀ p < K, ∀ k < ln1 p, ix1 p k < nP
  have a : ∀ i j, ta i < nP ∧ tb i < nP ∧ tb i ≤ ta i → ta j < K ∧ tb j < K ∧ tb j ≤ ta j → Ta i j = UU (mu (hh (ta i)) (hh (tb i))) (mu (pre (ta j)) (pre (tb j))) :=
    fun i j hi hj => half (E := fun c d => Ie (ta i) (tb i) (max c d) (min c d)) (co := co1) ((H.hh_par hi.1).mu (H.hh_par hi.2.1)) f1 i1 (fun c hc d hd => by
      --> i j : ℕ;  hi : ta i < nP ∧ tb i < nP ∧ tb i ≤ ta i;  hj : ta j < K ∧ tb j < K ∧ tb j ≤ ta j;  c : ℕ
      --> hc : c < nP;  d : ℕ;  hd : d < nP
      --> ⊢ Ie (ta i) (tb i) (max c d) (min c d) = (UU ((mu (hh (ta i))) (hh (tb i)))) ((mu (hh c)) (hh d))
      rw [H.Ie_eq hi.1 hi.2.2 (max_lt hc hd) min_le_max]; rcases le_total c d with h | h <;> simp [h, mu_comm (hh c)]) (fun _ => rfl) H.pre_par hj.1 hj.2.1
  have b : ∀ i j, ta i < K ∧ tb i < K ∧ tb i ≤ ta i → ta j < K ∧ tb j < K ∧ tb j ≤ ta j → Tb i j = UU (mu (pre (ta i)) (pre (tb i))) (mu (pre (ta j)) (pre (tb j))) :=
    fun i j hi hj => half (E := fun c d => Ta (tr2 c d) i) (co := co1) ((H.pre_par _ hi.1).mu (H.pre_par _ hi.2.1)) f1 i1 (fun c hc d hd => by
      --> i j : ℕ;  hi : ta i < K ∧ tb i < K ∧ tb i ≤ ta i;  hj : ta j < K ∧ tb j < K ∧ tb j ≤ ta j;  c : ℕ
      --> hc : c < nP;  d : ℕ;  hd : d < nP
      --> ⊢ Ta (tr2 c d) i = (UU ((mu (pre (ta i))) (pre (tb i)))) ((mu (hh c)) (hh d))
      rw [a _ _ (ok le_rfl hc hd) hi, H.t2mu hc hd, UU_comm]) (fun _ => rfl) H.pre_par hj.1 hj.2.1
  have c : ∀ i j, ta i < K ∧ tb i < K ∧ tb i ≤ ta i → ta j < K ∧ tb j < K ∧ tb j ≤ ta j → Tc i j = UU (mu (pre (ta i)) (pre (tb i))) (mu (orb (ta j)) (orb (tb j))) :=
    fun i j hi hj => half (E := fun c d => Tb i (tr2 c d)) (co := co2) (ln := ln2) (ix := ix2) ((H.pre_par _ hi.1).mu (H.pre_par _ hi.2.1)) f2 (fun _ _ _ h => h) (fun c hc d hd => by
      --> i j : ℕ;  hi : ta i < K ∧ tb i < K ∧ tb i ≤ ta i;  hj : ta j < K ∧ tb j < K ∧ tb j ≤ ta j;  c : ℕ
      --> hc : c < K;  d : ℕ;  hd : d < K
      --> ⊢ Tb i (tr2 c d) = (UU ((mu (pre (ta i))) (pre (tb i)))) ((mu (pre c)) (pre d))
      rw [b _ _ hi (ok kp hc hd), H.t2mu (H.KP hc) (H.KP hd)]) H.orb_eq H.orb_par hj.1 hj.2.1
  have d : ∀ i j, ta i < K ∧ tb i < K ∧ tb i ≤ ta i → ta j < K ∧ tb j < K ∧ tb j ≤ ta j → Td i j = UU (mu (orb (ta i)) (orb (tb i))) (mu (orb (ta j)) (orb (tb j))) :=
    fun i j hi hj => half (E := fun c d => Tc (tr2 c d) i) (co := co2) (ln := ln2) (ix := ix2) ((H.orb_par _ hi.1).mu (H.orb_par _ hi.2.1)) f2 (fun _ _ _ h => h) (fun e he d hd => by
      --> i j : ℕ;  hi : ta i < K ∧ tb i < K ∧ tb i ≤ ta i;  hj : ta j < K ∧ tb j < K ∧ tb j ≤ ta j;  e : ℕ
      --> he : e < K;  d : ℕ;  hd : d < K
      --> ⊢ Tc (tr2 e d) i = (UU ((mu (orb (ta i))) (orb (tb i)))) ((mu (pre e)) (pre d))
      rw [c _ _ (ok kp he hd) hi, H.t2mu (H.KP he) (H.KP hd), UU_comm]) H.orb_eq H.orb_par hj.1 hj.2.1
  rw [Uo, d _ _ (ok kp hp hr) (ok kp hq hs), H.t2mu (H.KP hp) (H.KP hr), H.t2mu (H.KP hq) (H.KP hs), U2_t]

lemma Ue_eq {i j} (hi : i < nB) (hj : j < nB) :
    Ue i j = U2 UU (base i + lc nX (bx i) chi) (base j + lc nX (bx j) chi) + ∑ b ∈ range nX, eX b / 2 * (bx i b * bx j b) := by
  have e : ∀ t b, U2 UU t (chi b) = U2 UU t (chi0 b) - ∑ p ∈ range K, ∑ q ∈ range K, Xp b p q * U2 UU t (orb p ⊗ₜ orb q) := fun t b => by
    --> t : Pr;  b : ℕ
    --> ⊢ ((U2 UU) t) (chi b) = ((U2 UU) t) (chi0 b) - ∑ p ∈ range K, ∑ q ∈ range K, Xp b p q * ((U2 UU) t) (orb p ⊗ₜ[ℝ] orb q)
    rw [chi, map_sub, lcr _ (en _)]; congr 1
    --> ⊢ ∑ i ∈ range (en (b + 2)), cm (zi b i) * ((U2 UU) t) (Lz b i ⊗ₜ[ℝ] Lz b i) = …
    change _ = tr K (fun p q => ∑ k ∈ range (en (b + 2)), cm (zi b k) * (OL b k p * OL b k q)) _
    --> ⊢ … = tr K (fun p q => ∑ k ∈ range (en (b + 2)), cm (zi b k) * (OL b k p * OL b k q)) fun i j => ((U2 UU) t) (orb i ⊗ₜ[ℝ] orb j)
    simp only [tr_sum]; refine sc fun k _ => ?_
    --> k : ℕ;  x✝ : k < en (b + 2)
    --> ⊢ cm (zi b k) * ((U2 UU) t) (Lz b k ⊗ₜ[ℝ] Lz b k) = tr K (fun i j => cm (zi b k) * (OL b k i * OL b k j)) …
    rw [tr_mul]; congr 1; /-> ⊢ ((U2 UU) t) (Lz b k ⊗ₜ[ℝ] Lz b k) = tr K (fun i j => OL b k i * OL b k j) … -/ exact (tr_lc ((TensorProduct.mk ℝ Sz Sz).compr₂ (U2 UU t)) ..).symm
  have o : ∀ b p q, Xo b p q = U2 UU (orb p ⊗ₜ orb q) (chi0 b) := fun b p q => by
    --> b p q : ℕ  ⊢ Xo b p q = ((U2 UU) (orb p ⊗ₜ[ℝ] orb q)) (chi0 b)
    let B := (TensorProduct.mk ℝ Sz Sz).compr₂ ((U2 UU).flip (chi0 b))
    change _ = B (orb p) (orb q)
    --> ⊢ Xo b p q = (B (orb p)) (orb q)
    rw [orb, orb, lcl]; simp only [lcr]; refine sc fun i hi => ?_
    --> hi✝ : i✝ < nB;  hi : i < nP
    --> ⊢ C p i * Xb b q i = C p i * ∑ i_1 ∈ range nP, C q i_1 * (B (G i)) (G i_1)
    congr 1; refine sc fun j hj => ?_
    --> hj✝ : j✝ < nB;  hj : j < nP  ⊢ C q j * Xa (tr2 i j) b = C q j * (B (G i)) (G j)
    congr 1; change _ = U2 UU (G i ⊗ₜ G j) (lc ..)
    --> ⊢ Xa (tr2 i j) b = ((U2 UU) (G i ⊗ₜ[ℝ] G j)) (lc (en (b + 2)) (fun k => cm (zi b k)) fun k => G (zi b k) ⊗ₜ[ℝ] G (zi b k))
    rw [lcr]; refine sc fun k _ => ?_
    --> k : ℕ;  x✝ : k < en (b + 2)
    --> ⊢ cm (zi b k) * ue (ta (tr2 i j)) (zi b k) (tb (tr2 i j)) (zi b k) = cm (zi b k) * ((U2 UU) (G i ⊗ₜ[ℝ] G j)) (G (zi b k) ⊗ₜ[ℝ] G (zi b k))
    rw [U2_t, ue_eq, H.t2 hi hj (fun i j => ue i (zi b k) j (zi b k)) (by simp only [← ue_eq]; /-> ⊢ (UU ((mu (G j)) (G (zi b k)))) ((mu (G i)) (G (zi b k))) = (UU ((mu (G i)) (G (zi b k)))) ((mu (G j)) (G (zi b k))) -/ exact UU_comm ..)]
  have u : ∀ b, ∀ p < K, ∀ q < K, Xu b p q = U2 UU (orb p ⊗ₜ orb q) (chi b) := fun b p hp q hq => by
    --> b p : ℕ;  hp : p < K;  q : ℕ;  hq : q < K  ⊢ Xu b p q = ((U2 UU) (orb p ⊗ₜ[ℝ] orb q)) (chi b)
    rw [e, Xu, o]; congr 1; /-> ⊢ ∑ r ∈ range K, ∑ s ∈ range K, Xp b r s * Uo p q r s = ∑ p_1 ∈ range K, ∑ q_1 ∈ range K, Xp b p_1 q_1 * ((U2 UU) (orb p ⊗ₜ[ℝ] orb q)) (orb p_1 ⊗ₜ[ℝ] orb q_1) -/ exact sc2 fun r hr s hs => by rw [H.Uo_eq hp hq hr hs]
  have x : ∀ a b, Xx a b = U2 UU (chi a) (chi b) := fun a b => by
    --> a b : ℕ  ⊢ Xx a b = ((U2 UU) (chi a)) (chi b)
    rw [U2_comm, e _ a, U2_comm, e, Xx]; congr 1; congr 1
    --> ⊢ ∑ k ∈ range (en (a + 2)), cm (zi a k) * Xz (zi a k) b = ((U2 UU) (chi0 a)) (chi0 b)
    · rw [chi0, lcl]; simp only [chi0, lcr, U2_t, ue_eq]; /-> ⊢ … = ∑ x ∈ range (en (a + 2)), cm (zi a x) * ∑ x_1 ∈ range (en (b + 2)), cm (zi b x_1) * ue (zi a x) (zi b x_1) (zi a x) (zi b x_1) -/ rfl
    --> ⊢ ∑ p ∈ range K, ∑ q ∈ range K, Xp b p q * Xo a p q = ∑ p ∈ range K, ∑ q ∈ range K, Xp b p q * ((U2 UU) (chi0 a)) (orb p ⊗ₜ[ℝ] orb q)
    · exact sc2 fun _ _ _ _ => by rw [o, U2_comm]
    --> ⊢ ∑ p ∈ range K, ∑ q ∈ range K, Xp a p q * Xu b p q = ∑ p ∈ range K, ∑ q ∈ range K, Xp a p q * ((U2 UU) (chi b)) (orb p ⊗ₜ[ℝ] orb q)
    · exact sc2 fun p hp q hq => by rw [u b p hp q hq, U2_comm]
  have g : ∀ j < nB, ∀ b, Xe j b = U2 UU (base j) (chi b) := fun j hj b => by
    --> hj✝ : j✝ < nB;  b : ℕ  ⊢ Xe j b = ((U2 UU) (base j)) (chi b)
    obtain ⟨a, c, -⟩ := H.hcol.1 j hj
    --> a : ba j < K;  c : bb j < K
    simp [Xe, base, u b _ a _ c, u b _ c _ a]
  obtain ⟨a, b, -⟩ := H.hcol.1 i hi
  --> a : ba i < K;  b : bb i < K
  obtain ⟨c, d, -⟩ := H.hcol.1 j hj
  --> c : ba j < K;  d : bb j < K
  have : U2 UU (base i) (base j) = (1 + bs i * bs j) * Uo (ba i) (bb i) (ba j) (bb j) + (bs i + bs j) * Uo (ba i) (bb i) (bb j) (ba j) := by
    simp [base, H.Uo_eq, a, b, c, d, UU_comm (mu (orb (bb i)) _) (mu (orb (ba i)) _)]; ring
  rw [Ue, ← this, map_add (U2 UU _), lcr]
  --> ⊢ ((U2 UU) (base i)) (base j) + ∑ b ∈ range nX, (bx i b * Xe j b + bx j b * Xg i b) = … (base j) + ∑ i_1 ∈ range nX, bx j i_1 * ((U2 UU) (base i + lc nX (bx i) chi)) (chi i_1) + …
  simp only [map_add, LinearMap.add_apply, lcl, add_assoc, ← sum_add_distrib]; congr 1
  --> ⊢ … = ∑ x ∈ range nX, (bx i x * ((U2 UU) (chi x)) (base j) + (bx j x * (((U2 UU) (base i)) (chi x) + ∑ i_1 ∈ range nX, bx i i_1 * ((U2 UU) (chi i_1)) (chi x)) + eX x / 2 * (bx i x * bx j x)))
  exact sc fun b _ => by simp only [Xg, g i hi, g j hj, x, U2_comm _ (chi b) (base j)]; /-> b : ℕ;  x✝ : b < nX  ⊢ bx i b * ((U2 UU) (base j)) (chi b) + bx j b * (((U2 UU) (base i)) (chi b) + ∑ x ∈ range nX, bx i x * ((U2 UU) (chi x)) (chi b) + eX b / 2 * bx i b) = bx i b * ((U2 UU) (base j)) (chi b) + (bx j b * (((U2 UU) (base i)) (chi b) + ∑ i_1 ∈ range nX, bx i i_1 * ((U2 UU) (chi i_1)) (chi b)) + eX b / 2 * (bx i b * bx j b)) -/ ring

lemma short (F : V) : ∃ t : ℕ → Pr, T4 K orb F Vb + ∑ b ∈ range nX, (2 * g2 F (t b) (chi b) + eX b / 2 * g2 F (t b) (t b))
    ≤ EE fun i j => wf (fun x => cou (x i - x j)) F F + wf (fun x => RF 4 ‖x i - x j‖) F F := by
  let y := fun b i => lc (bn b) (Mz b i) fun k => base (bo b + k)
  let z := fun b k => lc (bn b) (Mz b · k) (y b)
  let w := fun j => z (bk j) (bl j)
  have B : Blocks 4 bo bn bk bl := H.hbblk
  refine ⟨fun b => lc nB (bx · b) w, ?_⟩
  --> ⊢ T4 K orb F Vb + ∑ b ∈ range nX, (2 * ((g2 F) ((fun b => lc nB (fun x => bx x b) w) b)) (chi b) + eX b / 2 * ((g2 F) ((fun b => lc nB (fun x => bx x b) w) b)) ((fun b => lc nB (fun x => bx x b) w) b)) ≤ …
  have a1 := EE_le fun i j e => (bazley2 (RF_ker 3) (w := fun x => cou (x i - x j) + RF 4 ‖x i - x j‖)
    (fun G h => by simp only [add_mul]; exact (ker_cou.pot2 e G h).add ((RF_ker 4).pot2 e G h)) e
    ((ae_ne2 e).mono fun x h => H.inv _ (norm_pos_iff.2 (sub_ne_zero.2 h))) (range nB) (fun j => base j + lc nX (bx j) chi) w F).trans_eq
    (congrArg (· + _) (show wf _ F F = wf (fun x => cou (x i - x j)) F F + wf (fun x => RF 4 ‖x i - x j‖) F F by
      simp only [wf, add_mul]; /-> ⊢ ∫ (x : Cfg), cou (x i - x j) * (F x * F x) + RF 4 ‖x i - x j‖ * (F x * F x) = (∫ (x : Cfg), cou (x i - x j) * (F x * F x)) + ∫ (x : Cfg), RF 4 ‖x i - x j‖ * (F x * F x) -/ exact integral_add ((ker_cou.pot2 e).int F F) (((RF_ker 4).pot2 e).int F F)))
  --> a1 : (EE fun i j => 2 * ∑ a ∈ range nB, ⟪(an2 i j F) (w a), (an2 i j F) (base a + lc nX (bx a) chi)⟫) ≤ EE fun i j => wf (fun x => cou (x i - x j)) F F + wf (fun x => RF 4 ‖x i - x j‖) F F + ∑ a ∈ range nB, ∑ b ∈ range nB, ((U2 (eri (fun x => RF 3 ‖x‖) ⋯)) (base a + lc nX (bx a) chi)) (base b + lc nX (bx b) chi) * ⟪(an2 i j F) (w a), (an2 i j F) (w b)⟫
  rw [EE_add] at a1; simp only [EE_mul, EE_sum, ← g2_def] at a1
  --> a1 : 2 * ∑ x ∈ range nB, ((g2 F) (w x)) (base x + lc nX (bx x) chi) ≤ (EE fun i j => …) + ∑ x ∈ range nB, ∑ x_1 ∈ range nB, ((U2 (eri (fun x => RF 3 ‖x‖) ⋯)) (base x + lc nX (bx x) chi)) (base x_1 + lc nX (bx x_1) chi) * ((g2 F) (w x)) (w x_1)
  change _ ≤ _ + tr nB (fun i j => U2 UU _ _) _ at a1
  --> a1 : … ≤ … + tr nB (fun i j => ((U2 UU) (base i + lc nX (bx i) chi)) (base j + lc nX (bx j) chi)) fun i j => ((g2 F) (w i)) (w j)
  have a2 := tr_congr (fun i j => g2 F (w i) (w j)) fun i hi j hj => H.Ue_eq hi hj
  --> a2 : (tr nB (fun i j => Ue i j) fun i j => ((g2 F) (w i)) (w j)) = tr nB (fun i j => ((U2 UU) (base i + lc nX (bx i) chi)) (base j + lc nX (bx j) chi) + ∑ b ∈ range nX, eX b / 2 * (bx i b * bx j b)) fun i j => ((g2 F) (w i)) (w j)
  rw [tr_add, tr_sum] at a2; rw [sc (n := nX) fun b _ => by rw [tr_mul, tr_lc]] at a2
  --> a2 : … = (tr nB (fun i j => …) fun i j => ((g2 F) (w i)) (w j)) + ∑ i ∈ range nX, eX i / 2 * ((g2 F) (lc nB (fun i_1 => bx i_1 i) w)) (lc nB (fun j => bx j i) w)
  have a3 : tr nB Ue (fun i j => g2 F (w i) (w j)) ≤ ∑ b ∈ range 4, ∑ i ∈ range (bn b), g2 F (y b i) (y b i) := by
    have := PSD.form H.hoff (g2_pf F) w
    --> this : 0 ≤ tr nB (fun i j => (if bk i = bk j then Ub (bk i) (bl j) (bl i) else 0) - Ue i j) fun i j => ((g2 F) (w i)) (w j)
    rw [tr_sub, sub_nonneg] at this
    --> this : (tr nB Ue fun i j => ((g2 F) (w i)) (w j)) ≤ tr nB (fun i j => if bk i = bk j then Ub (bk i) (bl j) (bl i) else 0) fun i j => ((g2 F) (w i)) (w j)
    refine this.trans ((B.tr (fun b k l => Ub b l k) _).trans_le (sle fun b hb => ?_))
    --> b : ℕ;  hb : b < 4
    --> ⊢ (tr (bn b) (fun k l => Ub b l k) fun k l => ((g2 F) (w (bo b + k))) (w (bo b + l))) ≤ …
    rw [tr_congr' (b := fun k l => g2 F (z b k) (z b l)) _ fun k hk l hl => by simp only [w, (B.2 b hb).2 k hk, (B.2 b hb).2 l hl], tr_conj]
    --> ⊢ (tr (bn b) (fun i j => tr (bn b) (fun k l => Ub b l k) fun k l => Mz b i k * Mz b j l) fun i j => ((g2 F) (y b i)) (y b j)) ≤ …
    have := (PSD.lower (H.hMm b hb) (b := fun i j => dl i j - tr (bn b) (fun k l => Ub b l k) fun k l => Mz b i k * Mz b j l) fun i hi j hj h => by
      --> i : ℕ;  hi : i < bn b;  j : ℕ;  hj : j < bn b;  h : j ≤ i
      --> ⊢ (Mm b i j = dl i j - …) ∧ Mm b i j = dl j i - tr (bn b) (fun k l => Ub b l k) fun k l => Mz b j k * Mz b i l
      have : Mm b i j = dl i j - tr (bn b) (fun k l => Ub b l k) fun k l => Mz b i k * Mz b j l := by
        simp only [Mm]; congr 1; rw [tr, sum_comm, ← sum_lt hj]; refine sc fun l _ => ?_
        --> l : ℕ;  x✝ : l < bn b
        --> ⊢ (if l < j.succ then Md (Mo b + tri j 0 + l) * Mu b i l else 0) = ∑ x ∈ range (bn b), Ub b l x * (Mz b i x * Mz b j l)
        rw [Mz.eq_1 b j l]; split_ifs with e; swap; /-> e : ¬l < j.succ  ⊢ 0 = ∑ x ∈ range (bn b), Ub b l x * (Mz b i x * 0) -/ · simp
        --> e : l < j.succ
        --> ⊢ Md (Mo b + tri j 0 + l) * Mu b i l = ∑ x ∈ range (bn b), Ub b l x * (Mz b i x * Md (Mo b + tri j 0 + l))
        simp only [Mu]; rw [if_pos (by omega), ← sum_lt hi, mul_sum]; /-> ⊢ (∑ i_1 ∈ range (bn b), Md (Mo b + tri j 0 + l) * if i_1 < i.succ then Md (Mo b + tri i 0 + i_1) * Ub b l i_1 else 0) = … -/ exact sc fun k _ => by unfold Mz; /-> k : ℕ;  x✝ : k < bn b  ⊢ (Md (Mo b + tri j 0 + l) * if k < i.succ then Md (Mo b + tri i 0 + k) * Ub b l k else 0) = Ub b l k * ((if k < i + 1 then Md (Mo b + tri i 0 + k) else 0) * Md (Mo b + tri j 0 + l)) -/ split_ifs <;> ring
      refine ⟨this, this.trans ?_⟩
      --> ⊢ (dl i j - …) = …
      congr 1; /-> ⊢ dl i j = dl j i -/ · simp only [dl, eq_comm]
      --> ⊢ (tr (bn b) (fun k l => Ub b l k) fun k l => Mz b i k * Mz b j l) = …
      rw [tr, sum_comm]; refine sc2 fun k hk l hl => ?_
      --> k : ℕ;  hk : k < bn b;  l : ℕ;  hl : l < bn b
      --> ⊢ Ub b k l * (Mz b i l * Mz b j k) = (fun k l => Ub b l k) k l * (fun k l => Mz b j k * Mz b i l) k l
      simp only [mul_comm (Mz b i l)]; congr 1
      --> ⊢ Ub b k l = Ub b l k
      simp only [Ub, hk, hl, and_self, if_true]; rw [tr2, tr2, max_comm, min_comm]; ring).form (g2_pf F) (y b)
    --> this : 0 ≤ tr (bn b) (fun i j => dl i j - tr (bn b) (fun k l => Ub b l k) fun k l => Mz b i k * Mz b j l) fun i j => ((g2 F) (y b i)) (y b j)
    rw [tr_sub, sub_nonneg] at this
    --> this : (tr (bn b) (fun i j => …) fun i j => ((g2 F) (y b i)) (y b j)) ≤ tr (bn b) dl fun i j => ((g2 F) (y b i)) (y b j)
    exact this.trans_eq ((tr_diag _ 1 _).trans (by simp))
  have a4 : ∑ j ∈ range nB, g2 F (w j) (base j + lc nX (bx j) chi) = ∑ b ∈ range 4, ∑ i ∈ range (bn b), g2 F (y b i) (y b i) + ∑ b ∈ range nX, g2 F (lc nB (bx · b) w) (chi b) := by
    simp only [map_add, sum_add_distrib, lcl _ nB, lcr _ nX]; rw [sum_comm (s := range nX)]; congr 1
    --> ⊢ ∑ x ∈ range nB, ((g2 F) (w x)) (base x) = ∑ b ∈ range 4, ∑ i ∈ range (bn b), ((g2 F) (y b i)) (y b i)
    refine (B.sum fun j b k => g2 F (z b k) (base j)).trans (sc fun b _ => ?_)
    --> b : ℕ;  x✝ : b < 4
    --> ⊢ ∑ k ∈ range (bn b), ((g2 F) (z b k)) (base (bo b + k)) = ∑ i ∈ range (bn b), ((g2 F) (y b i)) (y b i)
    simp only [z, lcl]; rw [sum_comm]; /-> ⊢ ∑ y_1 ∈ range (bn b), ∑ x ∈ range (bn b), Mz b y_1 x * ((g2 F) (y b y_1)) (base (bo b + x)) = … -/ exact sc fun i _ => (lcr ..).symm
  have a5 : ∑ b ∈ range 4, ∑ i ∈ range (bn b), g2 F (y b i) (y b i) = T4 K orb F Vb := by
    have e1 : ∀ b k l, l ≤ k → k < bn b → ∑ i ∈ range (bn b), Mz b i k * Mz b i l = Va b k l := fun b k l h hk => by
      --> b k l : ℕ;  h : l ≤ k;  hk : k < bn b  ⊢ ∑ i ∈ range (bn b), Mz b i k * Mz b i l = Va b k l
      rw [Va, if_pos h]; nth_rw 1 [← Nat.add_sub_cancel' hk.le]
      --> ⊢ ∑ i ∈ range (k + (bn b - k)), Mz b i k * Mz b i l = ∑ t ∈ range (bn b - k), Md (Mo b + tri (k + t) 0 + k) * Md (Mo b + tri (k + t) 0 + l)
      rw [sum_range_add, sc (g := fun _ => 0) fun i hi => by rw [Mz, if_neg (by omega), zero_mul], sum_const_zero, zero_add]
      --> ⊢ ∑ x ∈ range (bn b - k), Mz b (k + x) k * Mz b (k + x) l = …
      exact sc fun t _ => by rw [Mz, Mz, if_pos (by omega), if_pos (by omega)]
    trans ∑ b ∈ range 4, tr (bn b) (fun k l => Va b (max k l) (min k l)) fun k l => g2 F (base (bo b + k)) (base (bo b + l))
    --> ⊢ … = ∑ b ∈ range 4, tr (bn b) (fun k l => Va b (max k l) (min k l)) fun k l => ((g2 F) (base (bo b + k))) (base (bo b + l))
    · refine sc fun b _ => ?_
      --> b : ℕ;  x✝ : b < 4
      --> ⊢ ∑ i ∈ range (bn b), ((g2 F) (y b i)) (y b i) = tr (bn b) (fun k l => Va b (max k l) (min k l)) fun k l => ((g2 F) (base (bo b + k))) (base (bo b + l))
      simp only [y, ← tr_lc, ← tr_sum]; refine tr_congr _ fun k hk l hl => ?_
      --> k : ℕ;  hk : k < bn b;  l : ℕ;  hl : l < bn b
      --> ⊢ ∑ k_1 ∈ range (bn b), Mz b k_1 k * Mz b k_1 l = Va b (max k l) (min k l)
      rw [← e1 _ _ _ min_le_max (max_lt hk hl)]; /-> ⊢ ∑ k_1 ∈ range (bn b), Mz b k_1 k * Mz b k_1 l = ∑ i ∈ range (bn b), Mz b i (max k l) * Mz b i (min k l) -/ rcases le_total k l with h | h <;> simp [h, mul_comm]
    --> ⊢ (∑ b ∈ range 4, tr (bn b) (fun k l => Va b (max k l) (min k l)) fun k l => ((g2 F) (base (bo b + k))) (base (bo b + l))) = T4 K orb F Vb
    rw [← B.tr (fun b k l => Va b (max k l) (min k l)) fun i j => g2 F (base i) (base j)]
    --> ⊢ (tr (bo 4) (fun i j => if bk i = bk j then Va (bk i) (max (bl i) (bl j)) (min (bl i) (bl j)) else 0) fun i j => ((g2 F) (base i)) (base j)) = T4 K orb F Vb
    let M := fun a j => ∑ t ∈ range 2, dl (ci (a / K) (a % K) t) j * cc (a / K) (a % K) t
    have e2 : ∀ j < bo 4, base j = lc (K * K) (M · j) fun a => orb (a / K) ⊗ₜ orb (a % K) := fun j hj => by
      --> j : ℕ;  hj : j < bo 4  ⊢ base j = lc (K * K) (fun x => M x j) fun a => orb (a / K) ⊗ₜ[ℝ] orb (a % K)
      obtain ⟨a, b, c⟩ := H.hcol.1 j hj
      --> a : ba j < K;  b : bb j < K
      --> c : ∀ p < K, ∀ q < K, dl (ba j) p * dl (bb j) q + bs j * (dl (bb j) p * dl (ba j) q) = ∑ t ∈ range 2, dl (ci p q t) j * cc p q t
      rw [lc, sdm K K fun p q => (∑ t ∈ range 2, dl (ci p q t) j * cc p q t) • orb p ⊗ₜ[ℝ] orb q, sc2 fun p hp q hq => by rw [← c p hp q hq]]
      --> ⊢ base j = ∑ i ∈ range K, ∑ j_1 ∈ range K, (dl (ba j) i * dl (bb j) j_1 + bs j * (dl (bb j) i * dl (ba j) j_1)) • orb i ⊗ₜ[ℝ] orb j_1
      simp [dl, add_smul, sum_add_distrib, a, b, base]
    rw [tr_congr' _ fun i hi j hj => by rw [e2 i hi, e2 j hj], tr_conj, tr_S4]
    --> ⊢ (S4 K fun p q r s => (tr (bo 4) … fun k l => M (p * K + q) k * M (r * K + s) l) * ((g2 F) (orb ((p * K + q) / K) ⊗ₜ[ℝ] orb ((p * K + q) % K))) (orb ((r * K + s) / K) ⊗ₜ[ℝ] orb ((r * K + s) % K))) = T4 K orb F Vb
    refine S4_congr fun p hp q hq r hr s hs => ?_
    --> p : ℕ;  hp : p < K;  q : ℕ;  hq : q < K;  r : ℕ;  hr : r < K;  s : ℕ;  hs : s < K
    --> ⊢ … = Vb p q r s * Ga orb F p q r s
    simp only [M, dv hq, dv hs, md hq, md hs, sum_mul_sum, tr_sumr]; congr 1
    --> ⊢ (∑ x ∈ range 2, ∑ k ∈ range 2, tr (bo 4) … fun i j => dl (ci p q x) i * cc p q x * (dl (ci r s k) j * cc r s k)) = Vb p q r s
    refine sc2 fun t ht u hu => ?_
    --> t : ℕ;  ht : t < 2;  u : ℕ;  hu : u < 2
    --> ⊢ (tr (bo 4) … fun i j => dl (ci p q t) i * cc p q t * (dl (ci r s u) j * cc r s u)) = if bk (ci p q t) = bk (ci r s u) then cc p q t * cc r s u * Va (bk (ci p q t)) (max (bl (ci p q t)) (bl (ci r s u))) (min (bl (ci p q t)) (bl (ci r s u))) else 0
    rw [tr, sum_eq_single_of_mem _ (mem_range.2 (show _ < bo 4 from H.hcol.2 p hp q hq t ht)) fun i _ h => by simp [dl, h.symm],
      sum_eq_single_of_mem _ (mem_range.2 (show _ < bo 4 from H.hcol.2 r hr s hs u hu)) fun i _ h => by simp [dl, h.symm]]
    --> ⊢ (if bk (ci p q t) = bk (ci r s u) then … else 0) * (dl (ci p q t) (ci p q t) * cc p q t * (dl (ci r s u) (ci r s u) * cc r s u)) = if bk (ci p q t) = bk (ci r s u) then cc p q t * cc r s u * Va (bk (ci p q t)) (max (bl (ci p q t)) (bl (ci r s u))) (min (bl (ci p q t)) (bl (ci r s u))) else 0
    simp [dl, mul_comm]
  rw [sum_add_distrib, ← mul_sum]; /-> ⊢ T4 K orb F Vb + (2 * ∑ i ∈ range nX, ((g2 F) (… i)) (chi i) + ∑ x ∈ range nX, eX x / 2 * ((g2 F) (… x)) (… x)) ≤ … -/ linarith
end FF
end Sol
end
noncomputable section
namespace Sol
open Finset Function
open LinearMap (BilinForm)
local notation "⟪" x ", " y "⟫" => inner ℝ x y
local notation "π" => Real.pi
open Numerics

/-! ### The lower bound on `H + λ M` -/
lemma lc_ext {n m} (c : ℕ → ℝ) (f : ℕ → Sz) : lc (n + m) c f = lc n c f + lc m (fun i => c (n + i)) fun i => f (n + i) := sum_range_add ..
lemma tr_rows (B : BilinForm ℝ Sz) (n m k) (r : ℕ → ℕ → ℕ → ℝ) (f : ℕ → Sz) :
    tr n (fun i j => ∑ d ∈ range m, ∑ p ∈ range k, r d p i * r d p j) (fun i j => B (f i) (f j)) = ∑ d ∈ range m, ∑ p ∈ range k, B (lc n (r d p) f) (lc n (r d p) f) := by
  simp only [tr_sum, tr_lc]

namespace FF
variable (H : FF)
include H
lemma nuclear {F D} (hS : Smo F D) : ∑ i, ∑ A ∈ range 7, nucZ A * wf (fun x => cou (x i - nucR A)) F F
    ≤ den F (Fm nf) + 10 * ((∑ A ∈ range 7, nZ A * rc (nT A) (rn (nT A))) * ⟪F, F⟫) + 40 * eH * KE D := by
  have z : ∀ A, 0 ≤ nZ A := fun A => by unfold nZ; /-> A : ℕ  ⊢ 0 ≤ if A = 4 then 4 else 1 -/ split_ifs <;> norm_num
  have : ∀ i ∈ univ, ∑ A ∈ range 7, nucZ A * wf (fun x => cou (x i - nucR A)) F F
      ≤ ⟪F, Mlt i (Fm nf) F⟫ + (∑ A ∈ range 7, nZ A * rc (nT A) (rn (nT A))) * ⟪F, F⟫ + 40 * eH * ∑ d ∈ range 3, ⟪D i d, D i d⟫ := fun i _ => by
    --> i : Fin 10;  x✝ : i ∈ univ
    --> ⊢ … ≤ ⟪F, ((Mlt i) (Fm nf)) F⟫ + … * ⟪F, F⟫ + 40 * eH * ∑ d ∈ range 3, ⟪D i d, D i d⟫
    refine ((HasI.sum _ fun A => ((ker_cou.pot1 i (nucR A)).hasI F F).mul _).le (((hasI1 F (Mlt i (Fm nf) F)).add ((hasI1 F F).mul _)).add
      (HasI.sum (range 7) fun A => (((ker_pow 2 (by norm_num)).pot1 i (nucR A)).hasI F F).mul (nZ A * eH))) (fun _ => zero_le_one) fun x => ?_).trans (add_le_add le_rfl ?_)
    --> x : Cfg
    --> ⊢ ∑ i_1 ∈ range 7, nucZ i_1 * (cou (x i - nucR i_1) * (F x * F x)) ≤ F x * (((Mlt i) (Fm nf)) F) x + … * (F x * F x) + ∑ i_1 ∈ range 7, nZ i_1 * eH * (1 / ‖x i - nucR i_1‖ ^ 2 * (F x * F x))
    · have e : Fm nf (x i) = ∑ A ∈ range 7, nZ A * ∑ k ∈ range (rn (nT A)), rv (nT A) k * NG (rs (nT A) k) !₂[nC A 0 / 1000, nC A 1 / 1000, nC A 2 / 1000] (x i) := by
        simp only [mul_sum]
        --> ⊢ (Fm nf) (x i) = ∑ x_1 ∈ range 7, ∑ i_1 ∈ range (rn (nT x_1)), nZ x_1 * (rv (nT x_1) i_1 * (NG (rs (nT x_1) i_1) !₂[nC x_1 0 / 1000, nC x_1 1 / 1000, nC x_1 2 / 1000]) (x i))
        rw [← Blocks.sum (nb := 7) (len := fun A => rn (nT A)) H.hnblk fun _ A k => nZ A * (rv (nT A) k * NG (rs (nT A) k) !₂[nC A 0 / 1000, nC A 1 / 1000, nC A 2 / 1000] (x i)),
          Fm_nf, lc, _root_.sum_apply]
        --> ⊢ ∑ i_1 ∈ range nV, (fc (nf + i_1) • G (oW + (nf + i_1))) (x i) = ∑ i_1 ∈ range (no 7), nZ (nb i_1) * (rv (nT (nb i_1)) (nl i_1) * (NG (rs (nT (nb i_1)) (nl i_1)) !₂[nC (nb i_1) 0 / 1000, nC (nb i_1) 1 / 1000, nC (nb i_1) 2 / 1000]) (x i))
        refine sc fun j hj => ?_
        --> j : ℕ;  hj : j < nV
        --> ⊢ (fc (nf + j) • G (oW + (nf + j))) (x i) = nZ (nb j) * (rv (nT (nb j)) (nl j) * (NG (rs (nT (nb j)) (nl j)) !₂[nC (nb j) 0 / 1000, nC (nb j) 1 / 1000, nC (nb j) 2 / 1000]) (x i))
        obtain ⟨a, b⟩ := H.hnpos j hj
        --> a : gl (oW + (nf + j)) = rl (nT (nb j)) (nl j);  b : ∀ d < 3, gr (oW + (nf + j)) d = nC (nb j) d
        simp [fc, G, gs, Zc, gz, a, b, rs, mul_assoc]
      rw [Mlt_ap, mul_left_comm, e]; simp only [sum_mul (s := range 7), ← sum_add_distrib]; refine sle fun A hA => ?_
      --> A : ℕ;  hA : A < 7
      --> ⊢ nucZ A * (cou (x i - nucR A) * (F x * F x)) ≤ (nZ A * ∑ k ∈ range (rn (nT A)), rv (nT A) k * (NG (rs (nT A) k) !₂[nC A 0 / 1000, nC A 1 / 1000, nC A 2 / 1000]) (x i)) * (F x * F x) + nZ A * rc (nT A) (rn (nT A)) * (F x * F x) + nZ A * eH * (1 / ‖x i - nucR A‖ ^ 2 * (F x * F x))
      rw [← (nuc_eq hA).2, (nuc_eq hA).1, ← add_mul, ← mul_add, ← RF_eq]
      --> ⊢ nZ A * (cou (x i - nucR A) * (F x * F x)) ≤ nZ A * RF (nT A) ‖x i - nucR A‖ * (F x * F x) + …
      suffices cou (x i - nucR A) ≤ RF (nT A) ‖x i - nucR A‖ + eH * (1 / ‖x i - nucR A‖ ^ 2) by
        --> this : cou (x i - nucR A) ≤ RF (nT A) ‖x i - nucR A‖ + eH * (1 / ‖x i - nucR A‖ ^ 2)
        linarith [mul_le_mul_of_nonneg_left this (mul_nonneg (z A) (mul_self_nonneg (F x)))]
      have t : nT A < 2 := by unfold nT; /-> ⊢ (if A = 4 then 1 else 0) < 2 -/ split_ifs <;> omega
      rcases (norm_nonneg (x i - nucR A)).eq_or_lt with h | h
      --> h : 0 = ‖x i - nucR A‖
      · simp only [cou, ← h]; simp; /-> ⊢ 0 ≤ RF (nT A) 0 -/ exact snn fun k hk => mul_nonneg (H.hnucp _ t k hk) (Real.exp_nonneg _)
      --> h : 0 < ‖x i - nucR A‖
      have := qok_ok (H.hnuc _ t) zero_le_one le_rfl _ h.le
      --> this : -eH + 1 * ‖x i - nucR A‖ ≤ (1 * ‖x i - nucR A‖ ^ 2 + 0) * RF (nT A) ‖x i - nucR A‖
      rw [cou]; field_simp; /-> ⊢ ‖x i - nucR A‖ ≤ ‖x i - nucR A‖ ^ 2 * RF (nT A) ‖x i - nucR A‖ + eH -/ linarith
    --> ⊢ ∑ i_1 ∈ range 7, nZ i_1 * eH * wf (fun x => 1 / ‖x i - nucR i_1‖ ^ 2) F F ≤ …
    · refine (sle fun A _ => mul_le_mul_of_nonneg_left (hS.hardy i _) (mul_nonneg (z A) H.hpar.1)).trans_eq ?_
      --> ⊢ ∑ i_1 ∈ range 7, nZ i_1 * eH * (4 * ∑ d ∈ range 3, ⟪D i d, D i d⟫) = 40 * eH * ∑ d ∈ range 3, ⟪D i d, D i d⟫
      rw [← sum_mul, ← sum_mul, show ∑ A ∈ range 7, nZ A = 10 by norm_num [sum_range_succ, nZ]]; /-> ⊢ 10 * eH * (4 * ∑ d ∈ range 3, ⟪D i d, D i d⟫) = 40 * eH * ∑ d ∈ range 3, ⟪D i d, D i d⟫ -/ ring
  refine (sum_le_sum this).trans_eq ?_
  --> ⊢ ∑ i, (⟪F, ((Mlt i) (Fm nf)) F⟫ + … * ⟪F, F⟫ + 40 * eH * ∑ d ∈ range 3, ⟪D i d, D i d⟫) = (den F) (Fm nf) + 10 * ((∑ A ∈ range 7, nZ A * rc (nT A) (rn (nT A))) * ⟪F, F⟫) + 40 * eH * KE D
  rw [sum_add_distrib, sum_add_distrib, ← den_ap, sum_const, ← mul_sum, KE]; /-> ⊢ (den F) (Fm nf) + #univ • … + 40 * eH * ∑ i, ∑ d ∈ range 3, ⟪D i d, D i d⟫ = (den F) (Fm nf) + 10 * ((∑ A ∈ range 7, nZ A * rc (nT A) (rn (nT A))) * ⟪F, F⟫) + 40 * eH * ∑ i, ∑ d ∈ range 3, ⟪D i d, D i d⟫ -/ simp

lemma long (F : V) (hn : ⟪F, F⟫ = 1) :
    2 * (den F Wp + den F (Fm nf) + ∑ m ∈ range (nf + 1), tr K (Am m) fun p q => g1 F (mu (Fm m) (orb p)) (orb q))
    - (Qf nf Wg cb + tr K (fun q t => ∑ m ∈ range nf, ∑ p ∈ range K, Am m p q * Bm p t m) (ga orb F)
      + T4 K orb F fun p q r s => ∑ m ∈ range nf, Am m r p * Bm q s m)
    ≤ (90 * rc 4 (rn 4) - 10 * ∑ t ∈ range (rn 4), rc 4 t) - EE fun i j => wf (fun x => RF 4 ‖x i - x j‖) F F := by
  have := H.orth.wtrick F (n := nf) (f := Fm) (G := Wg) (((hasI1 F F).mul (90 * rc 4 (rn 4) - 10 * ∑ t ∈ range (rn 4), rc 4 t)).sub
    (HasI.ee fun i j e => ((RF_ker 4).pot2 e).hasI F F)) (fun x y => ?_) cb (A := Am) (fun m p q => by unfold Am; /-> m p q : ℕ  ⊢ (if m < nf then Ad m p q - Ad m q p else 0) = -if m < nf then Ad m q p - Ad m p q else 0 -/ split_ifs <;> simp)
  --> this : (2 * ∑ m ∈ range nf, (cb m * (den F) (Fm m) + tr K (Am m) fun p q => ((g1 F) ((mu (Fm m)) (orb p))) (orb q)) - tr nf Wg fun m k => cb m * cb k * ⟪F, F⟫ + (Gt K F (rows K orb (Am m)) (rows K orb (Am k)) + Xt K orb F (rows K orb (Am m)) (rows K orb (Am k)))) ≤ (90 * rc 4 (rn 4) - 10 * ∑ t ∈ range (rn 4), rc 4 t) * ⟪F, F⟫ - EE fun i j => wf (fun x => RF 4 ‖x i - x j‖) F F
  · simp only [hn, mul_one] at this; refine le_trans (le_of_eq ?_) this; congr 1
    --> this : (… - tr nf Wg fun m k => cb m * cb k + …) ≤ 90 * rc 4 (rn 4) - 10 * ∑ t ∈ range (rn 4), rc 4 t - …
    --> ⊢ … = 2 * ∑ m ∈ range nf, (cb m * (den F) (Fm m) + tr K (Am m) fun p q => ((g1 F) ((mu (Fm m)) (orb p))) (orb q))
    · rw [Wp, lcf, sum_range_succ, sum_range_succ, sum_add_distrib, sc (n := nf) fun m h => by rw [wc, if_pos h]]
      --> ⊢ 2 * (∑ i ∈ range nf, cb i * (den F) (Fm i) + wc nf * (den F) (Fm nf) + (den F) (Fm nf) + ((∑ x ∈ range nf, tr K (Am x) fun p q => ((g1 F) ((mu (Fm x)) (orb p))) (orb q)) + tr K (Am nf) fun p q => ((g1 F) ((mu (Fm nf)) (orb p))) (orb q))) = 2 * (∑ x ∈ range nf, cb x * (den F) (Fm x) + ∑ x ∈ range nf, tr K (Am x) fun p q => ((g1 F) ((mu (Fm x)) (orb p))) (orb q))
      simp [wc, show ∀ g, tr K (Am nf) g = 0 by simp [tr, Am]]
    --> this : (… - tr nf Wg fun m k => cb m * cb k + …) ≤ 90 * rc 4 (rn 4) - 10 * ∑ t ∈ range (rn 4), rc 4 t - …
    --> ⊢ … = tr nf Wg fun m k => cb m * cb k + (Gt K F (rows K orb (Am m)) (rows K orb (Am k)) + Xt K orb F (rows K orb (Am m)) (rows K orb (Am k)))
    · rw [tr_addr, tr_addr, add_assoc, Qf_tr, tr_sum, T4_sum]; congr 2 <;> refine sc fun m _ => ?_
      --> m : ℕ;  x✝ : m < nf
      --> ⊢ tr K (fun q t => ∑ p ∈ range K, Am m p q * Bm p t m) (ga orb F) = ∑ j ∈ range nf, Wg m j * (fun m k => …) m j
      · simp only [Gt, rows, ← tr_lc, ← tr_sum]; rw [sc (n := nf) fun n _ => (tr_mul ..).symm, ← tr_sum]
        --> ⊢ … = tr K (fun i j => ∑ k ∈ range nf, Wg m k * ∑ k_1 ∈ range K, Am m k_1 i * Am k k_1 j) fun i j => ((g1 F) (orb i)) (orb j)
        refine tr_congr _ fun q _ t _ => ?_
        --> q : ℕ;  x✝¹ : q < K;  t : ℕ;  x✝ : t < K
        --> ⊢ ∑ p ∈ range K, Am m p q * Bm p t m = ∑ k ∈ range nf, Wg m k * ∑ k_1 ∈ range K, Am m k_1 q * Am k k_1 t
        simp only [Bm, mul_sum]; rw [sum_comm]; /-> ⊢ ∑ y ∈ range nf, ∑ x ∈ range K, Am m x q * (Wg m y * Am y x t) = ∑ x ∈ range nf, ∑ i ∈ range K, Wg m x * (Am m i q * Am x i t) -/ exact sc2 fun _ _ _ _ => by ring
      --> m : ℕ;  x✝ : m < nf
      --> ⊢ (T4 K orb F fun p q r s => Am m r p * Bm q s m) = ∑ j ∈ range nf, Wg m j * (fun m k => …) m j
      · simp only [Xt_rows]; rw [sc (n := nf) fun n _ => (T4_mul ..).symm, ← T4_sum]
        --> ⊢ … = T4 K orb F fun p q r s => ∑ k ∈ range nf, Wg m k * (Am m r p * Am k q s)
        simp only [Bm, mul_sum, mul_left_comm (Wg _ _)]
  --> x : Cfg;  y : ℕ → ℝ
  --> ⊢ 2 * ∑ m ∈ range nf, y m * (F x * ∑ i, (Fm m) (x i)) - Qf nf Wg y ≤ (90 * rc 4 (rn 4) - 10 * ∑ t ∈ range (rn 4), rc 4 t) * (F x * F x) - EE fun i j => RF 4 ‖x i - x j‖ * (F x * F x)
  have := sle (n := rn 4) fun t h => mul_le_mul_of_nonneg_left (wpoint (rs_pos 4 t) nf (fun m => Zc (oW + m)) x (F x) fun m => if ft m = t then y m else 0)
    (show 0 ≤ -rv 4 t by have := rs_pos 4 t; /-> this : 0 < rs 4 t -/ exact neg_nonneg.2 (mul_nonpos_of_nonpos_of_nonneg (H.hwpt.1 t h) (by positivity)))
  --> this : ∑ i ∈ range (rn 4), -rv 4 i * (2 * ∑ m ∈ range nf, (if ft m = i then y m else 0) * (F x * ∑ i_1, (NG (rs 4 i) (Zc (oW + m))) (x i_1)) - Qf nf (fun m k => nd (rs 4 i) (qq (Zc (oW + m)) (Zc (oW + k)))) fun m => if ft m = i then y m else 0) ≤ ∑ i ∈ range (rn 4), -rv 4 i * ((10 * nd (rs 4 i) 0 + EE fun i_1 j => nd (rs 4 i) (qq (x i_1) (x j))) * (F x * F x))
  refine le_trans (le_of_eq ?_) (this.trans_eq ?_)
  --> ⊢ … = ∑ i ∈ range (rn 4), -rv 4 i * (2 * ∑ m ∈ range nf, (if ft m = i then y m else 0) * (F x * ∑ i_1, (NG (rs 4 i) (Zc (oW + m))) (x i_1)) - Qf nf (fun m k => nd (rs 4 i) (qq (Zc (oW + m)) (Zc (oW + k)))) fun m => if ft m = i then y m else 0)
  · simp only [Qf, mul_sum (s := range nf), ← sum_sub_distrib]; rw [sum_comm]; refine sc fun m hm => ?_
    --> m : ℕ;  hm : m < nf
    --> ⊢ 2 * (y m * (F x * ∑ i, (Fm m) (x i))) - ∑ j ∈ range nf, y m * Wg m j * y j = ∑ x_1 ∈ range (rn 4), -rv 4 x_1 * (2 * ((if ft m = x_1 then y m else 0) * (F x * ∑ i, (NG (rs 4 x_1) (Zc (oW + m))) (x i))) - ∑ x ∈ range nf, (if ft m = x_1 then y m else 0) * nd (rs 4 x_1) (qq (Zc (oW + m)) (Zc (oW + x))) * if ft x = x_1 then y x else 0)
    obtain ⟨a, b⟩ := H.hwpt.2 m hm
    --> a : ft m < rn 4;  b : gl (oW + m) = rl 4 (ft m)
    have g : gs (oW + m) = rs 4 (ft m) := by rw [gs, b, rs]
    rw [sum_eq_single_of_mem _ (mem_range.2 a) fun t _ e => by simp [e.symm], mul_sub, mul_sum (s := range nf)]
    --> ⊢ … = -rv 4 (ft m) * (2 * ((if ft m = ft m then y m else 0) * (F x * ∑ i, (NG (rs 4 (ft m)) (Zc (oW + m))) (x i)))) - ∑ i ∈ range nf, -rv 4 (ft m) * ((if ft m = ft m then y m else 0) * nd (rs 4 (ft m)) (qq (Zc (oW + m)) (Zc (oW + i))) * if ft i = ft m then y i else 0)
    simp only [Fm_lt hm, smul_apply, smul_eq_mul, ← mul_sum (s := univ), G, g, fc, hm, if_true]; congr 1; /-> ⊢ 2 * (y m * (F x * (-rv 4 (ft m) * …))) = -rv 4 (ft m) * (2 * (y m * (F x * ∑ i, (NG (rs 4 (ft m)) (Zc (oW + m))) (x i)))) -/ · ring
    --> ⊢ ∑ j ∈ range nf, y m * Wg m j * y j = ∑ x ∈ range nf, -rv 4 (ft m) * (y m * nd (rs 4 (ft m)) (qq (Zc (oW + m)) (Zc (oW + x))) * if ft x = ft m then y x else 0)
    refine sc fun n _ => ?_
    --> n : ℕ;  x✝ : n < nf
    --> ⊢ y m * Wg m n * y n = -rv 4 (ft m) * (y m * nd (rs 4 (ft m)) (qq (Zc (oW + m)) (Zc (oW + n))) * if ft n = ft m then y n else 0)
    simp only [Wg, eq_comm (a := ft n), g, fc, hm, if_true, Zc, qq_mk, gq, show gd = nd from rfl]; /-> ⊢ (y m * if ft m = ft n then -rv 4 (ft m) * nd (rs 4 (ft m)) (sq3 (gz (oW + m) 0 - gz (oW + n) 0) (gz (oW + m) 1 - gz (oW + n) 1) (gz (oW + m) 2 - gz (oW + n) 2)) else 0) * y n = -rv 4 (ft m) * (y m * nd (rs 4 (ft m)) (sq3 (gz (oW + m) 0 - gz (oW + n) 0) (gz (oW + m) 1 - gz (oW + n) 1) (gz (oW + m) 2 - gz (oW + n) 2)) * if ft m = ft n then y n else 0) -/ split_ifs <;> ring
  --> ⊢ ∑ i ∈ range (rn 4), -rv 4 i * ((10 * nd (rs 4 i) 0 + EE fun i_1 j => nd (rs 4 i) (qq (x i_1) (x j))) * (F x * F x)) = …
  · simp only [mul_comm (RF _ _), EE_mul]; simp only [RF_eq, EE_add, EE_sum, EE_mul, NG_ap (rs_pos _ _)]
    --> ⊢ … = … - F x * F x * ((∑ x_1 ∈ range (rn 4), rv 4 x_1 * EE fun i j => nd (rs 4 x_1) (qq (x i) (x j))) + EE fun i j => rc 4 (rn 4))
    rw [EE_l fun _ => rc 4 (rn 4), sc (g := fun t => -(F x * F x) * (10 * rc 4 t + rv 4 t * EE fun i j => nd (rs 4 t) (qq (x i) (x j)))) fun t _ => ?_]
    --> ⊢ ∑ i ∈ range (rn 4), -(F x * F x) * (10 * rc 4 i + rv 4 i * …) = … - F x * F x * (… + 9 * ∑ i, rc 4 (rn 4))
    · simp only [← mul_sum, sum_add_distrib]; simp; /-> ⊢ -(F x * F x * (10 * ∑ i ∈ range (rn 4), rc 4 i + ∑ x_1 ∈ range (rn 4), …)) = (90 * rc 4 (rn 4) - 10 * ∑ i ∈ range (rn 4), rc 4 i) * (F x * F x) - F x * F x * ((∑ x_1 ∈ range (rn 4), rv 4 x_1 * EE fun i j => nd (rs 4 x_1) (qq (x i) (x j))) + 9 * (10 * rc 4 (rn 4))) -/ ring
    --> t : ℕ;  x✝ : t < rn 4
    --> ⊢ -rv 4 t * ((10 * nd (rs 4 t) 0 + EE fun i j => nd (rs 4 t) (qq (x i) (x j))) * (F x * F x)) = -(F x * F x) * (10 * rc 4 t + rv 4 t * EE fun i j => nd (rs 4 t) (qq (x i) (x j)))
    have h := rs_pos 4 t; have := Real.sqrt_pos.2 h
    --> h : 0 < rs 4 t;  this : 0 < √(rs 4 t)
    rw [nd, rv, zero_div, Real.exp_zero]; /-> ⊢ -(rc 4 t * (rs 4 t * √(rs 4 t))) * ((10 * (1 / (rs 4 t * √(rs 4 t))) + …) * (F x * F x)) = -(F x * F x) * (10 * rc 4 t + rc 4 t * (rs 4 t * √(rs 4 t)) * …) -/ field_simp

lemma row_eq (s v) {d p} (hd : d < 3) (hp : p < K) : lc (4 * K + K) (row s v d p) ext = drow K orb d (Zv s v d) p := by
  have l := ixlt (show d < 4 by omega) hp
  --> l : d * K + p < 4 * K
  have o : ∀ f, op d f = dd d f := fun f => by rw [op, if_neg hd.ne, if_pos hd]
  rw [lc_ext, lc_congr' (d := dl (d * K + p)) fun i hi => by simp only [row, hi, if_true, dl, eq_comm], lc_dl l, ext, if_pos l, H.xf_eq (by omega) hp, if_neg hd.ne, o]
  --> ⊢ (Qp (-(dd d) (orb p)) + lc K (fun i => row s v d p (4 * K + i)) fun i => ext (4 * K + i)) = drow K orb d (Zv s v d) p
  simp [ext_c, Qp, Pp, drow, lc, row, H.Zo_eq (show d < 5 by omega), o, add_smul, sum_add_distrib, ip_dd d (orb p), ip_comm (dd _ _), add_assoc]

lemma classP {s c} (hs : s < 2) (hc : c < 2) (F : V) {q} (hq' : q < K) :
    T4 K orb F (fun p q' r t => ∑ e ∈ range 4, ∑ f ∈ range 4, Cc s c (e * K + p) (f * K + r) * (Zy s e q q' * Zy s f q t)) ≤
    tr (4 * K + K) (Ht s) (fun i j => g2c F (orb q) (ext i) (ext j))
      - 9 * |nu s| * ∑ d ∈ range 3, ∑ p ∈ range K, om s (cl p) / om s c * g2c F (orb q) (drow K orb d (Zv s 3 d) p) (drow K orb d (Zv s 3 d) p)
      + 18 * nu s * ∑ d ∈ range 3, ∑ p ∈ range K, g2 F (drow K orb d (Zv s 3 d) p ⊗ₜ orb q) (orb p ⊗ₜ rows K orb (Zd s d) q) := by
  let w : ℕ → Pr := fun i => if i < 4 * K then ext i ⊗ₜ orb q else orb ((i - 4 * K) % K) ⊗ₜ lc K (Zy s ((i - 4 * K) / K) q) orb
  have w1 : ∀ e, ∀ p < K, w (4 * K + (e * K + p)) = orb p ⊗ₜ lc K (Zy s e q) orb := fun e p hp => by
    --> e p : ℕ;  hp : p < K  ⊢ w (4 * K + (e * K + p)) = orb p ⊗ₜ[ℝ] lc K (Zy s e q) orb
    simp only [w]; /-> ⊢ (if 4 * K + (e * K + p) < 4 * K then ext (4 * K + (e * K + p)) ⊗ₜ[ℝ] orb q else orb ((4 * K + (e * K + p) - 4 * K) % K) ⊗ₜ[ℝ] lc K (Zy s ((4 * K + (e * K + p) - 4 * K) / K) q) orb) = orb p ⊗ₜ[ℝ] lc K (Zy s e q) orb -/ rw [if_neg (by omega), Nat.add_sub_cancel_left, dv hp, md hp]
  have w2 : ∀ i < 4 * K + K, w i = ext i ⊗ₜ orb q := fun i hi => by
    --> i : ℕ;  hi : i < 4 * K + K  ⊢ w i = ext i ⊗ₜ[ℝ] orb q
    simp only [w, ext]; split_ifs; /-> h✝ : i < 4 * K  ⊢ Qp (xf i) ⊗ₜ[ℝ] orb q = Qp (xf i) ⊗ₜ[ℝ] orb q -/ · rfl
    --> h✝ : ¬i < 4 * K
    --> ⊢ orb ((i - 4 * K) % K) ⊗ₜ[ℝ] lc K (Zy s ((i - 4 * K) / K) q) orb = orb (i - 4 * K) ⊗ₜ[ℝ] orb q
    rw [Nat.mod_eq_of_lt (by omega), Nat.div_eq_of_lt (by omega)]; congr 1; /-> ⊢ lc K (Zy s 0 q) orb = orb q -/ exact lc_dl hq' _
  have := PSD.form (H.hclP s hs c hc) (g2_pf F) w
  --> this : 0 ≤ tr (4 * K + 4 * K) (fun i j => ((if i < 4 * K + K ∧ j < 4 * K + K then Ht s i j - 9 * |nu s| * ∑ d ∈ range 3, ∑ p ∈ range K, om s (cl p) / om s c * (row s 3 d p i * row s 3 d p j) else 0) + 18 * nu s * if i < 4 * K + K ∧ 4 * K + K ≤ j then row s 3 ((j - (4 * K + K)) / K) ((j - (4 * K + K)) % K) i else 0) - if 4 * K ≤ i ∧ 4 * K ≤ j then Cc s c (i - 4 * K) (j - 4 * K) else 0) fun i j => ((g2 F) (w i)) (w j)
  rw [tr_sub, sub_nonneg, tr_shift, tr_add, tr_pad (by omega), tr_mul] at this
  --> this : (tr (4 * K) (Cc s c) fun i j => ((g2 F) (w (4 * K + i))) (w (4 * K + j))) ≤ (tr (4 * K + K) (fun i j => …) fun i j => ((g2 F) (w i)) (w j)) + 18 * nu s * tr (4 * K + 4 * K) (fun i j => …) fun i j => ((g2 F) (w i)) (w j)
  refine le_trans (le_of_eq ?_) (this.trans_eq ?_)
  --> ⊢ … = tr (4 * K) (Cc s c) fun i j => ((g2 F) (w (4 * K + i))) (w (4 * K + j))
  · simp only [T4_sum, tr, smul_range 4 K]; refine sc fun e _ => ?_
    --> e : ℕ;  x✝ : e < 4
    --> ⊢ (∑ k ∈ range 4, T4 K orb F fun p q_1 r s_1 => Cc s c (e * K + p) (k * K + r) * (Zy s e q q_1 * Zy s k q s_1)) = ∑ j ∈ range K, ∑ i ∈ range 4, ∑ j_1 ∈ range K, Cc s c (e * K + j) (i * K + j_1) * ((g2 F) (w (4 * K + (e * K + j)))) (w (4 * K + (i * K + j_1)))
    rw [sum_comm]; refine sc fun f _ => ?_
    --> f : ℕ;  x✝ : f < 4
    --> ⊢ (T4 K orb F fun p q_1 r s_1 => Cc s c (e * K + p) (f * K + r) * (Zy s e q q_1 * Zy s f q s_1)) = ∑ x ∈ range K, ∑ j ∈ range K, Cc s c (e * K + x) (f * K + j) * ((g2 F) (w (4 * K + (e * K + x)))) (w (4 * K + (f * K + j)))
    rw [T4, S4_23]; refine sc2 fun p hp r hr => ?_
    --> p : ℕ;  hp : p < K;  r : ℕ;  hr : r < K
    --> ⊢ ∑ r_1 ∈ range K, ∑ s_1 ∈ range K, (fun p q_1 r s_2 => Cc s c (e * K + p) (f * K + q_1) * (Zy s e q r * Zy s f q s_2) * Ga orb F p r q_1 s_2) p r r_1 s_1 = Cc s c (e * K + p) (f * K + r) * ((g2 F) (w (4 * K + (e * K + p)))) (w (4 * K + (f * K + r)))
    rw [w1 e p hp, w1 f r hr]
    --> ⊢ … = Cc s c (e * K + p) (f * K + r) * ((g2 F) (orb p ⊗ₜ[ℝ] lc K (Zy s e q) orb)) (orb r ⊗ₜ[ℝ] lc K (Zy s f q) orb)
    exact (tr_mul K _ _ _).trans (congrArg _ (tr_lc ((g2 F).compl₁₂ (TensorProduct.mk ℝ Sz Sz (orb p)) (TensorProduct.mk ℝ Sz Sz (orb r))) K _ _ orb))
  --> ⊢ ((tr (4 * K + K) (fun i j => Ht s i j - 9 * |nu s| * ∑ d ∈ range 3, ∑ p ∈ range K, om s (cl p) / om s c * (row s 3 d p i * row s 3 d p j)) fun i j => ((g2 F) (w i)) (w j)) + 18 * nu s * tr (4 * K + 4 * K) (fun i j => if i < 4 * K + K ∧ 4 * K + K ≤ j then row s 3 ((j - (4 * K + K)) / K) ((j - (4 * K + K)) % K) i else 0) fun i j => ((g2 F) (w i)) (w j)) = …
  congr 1
  --> ⊢ (tr (4 * K + K) (fun i j => Ht s i j - 9 * |nu s| * ∑ d ∈ range 3, ∑ p ∈ range K, om s (cl p) / om s c * (row s 3 d p i * row s 3 d p j)) fun i j => ((g2 F) (w i)) (w j)) = (tr (4 * K + K) (Ht s) fun i j => ((g2c F (orb q)) (ext i)) (ext j)) - 9 * |nu s| * ∑ d ∈ range 3, ∑ p ∈ range K, om s (cl p) / om s c * ((g2c F (orb q)) (drow K orb d (Zv s 3 d) p)) (drow K orb d (Zv s 3 d) p)
  · rw [tr_congr' (b := fun i j => g2c F (orb q) (ext i) (ext j)) _ fun i hi j hj => by rw [w2 i hi, w2 j hj]; rfl, tr_sub, tr_mul]
    --> ⊢ (… - 9 * |nu s| * tr (4 * K + K) (fun i j => ∑ d ∈ range 3, ∑ p ∈ range K, om s (cl p) / om s c * (row s 3 d p i * row s 3 d p j)) fun i j => ((g2c F (orb q)) (ext i)) (ext j)) = (tr (4 * K + K) (Ht s) fun i j => ((g2c F (orb q)) (ext i)) (ext j)) - …
    simp only [tr_sum]; congr 2; /-> ⊢ (∑ x ∈ range 3, ∑ k ∈ range K, tr (4 * K + K) (fun i j => om s (cl k) / om s c * (row s 3 x k i * row s 3 x k j)) …) = … -/ exact sc2 fun d hd p hp => by rw [tr_mul, tr_lc, H.row_eq s 3 hd hp]
  --> ⊢ (18 * nu s * …) = …
  · congr 1; simp only [tr, ite_and, ite_mul, zero_mul, sum_ite_irrel, sum_const_zero]
    --> ⊢ (∑ x ∈ range (4 * K + 4 * K), if x < 4 * K + K then ∑ x_1 ∈ range (4 * K + 4 * K), if 4 * K + K ≤ x_1 then row s 3 ((x_1 - (4 * K + K)) / K) ((x_1 - (4 * K + K)) % K) x * ((g2 F) (w x)) (w x_1) else 0 else 0) = …
    rw [sum_lt (by omega), sum_comm, show 4 * K + 4 * K = 4 * K + K + 3 * K by ring, sum_range_add, sc (g := fun _ => 0) fun j hj => by simp [hj.not_ge],
      sum_const_zero, zero_add, smul_range]
    --> ⊢ (∑ i ∈ range 3, ∑ j ∈ range K, ∑ x ∈ range (4 * K + K), if 4 * K + K ≤ 4 * K + K + (i * K + j) then row s 3 ((4 * K + K + (i * K + j) - (4 * K + K)) / K) ((4 * K + K + (i * K + j) - (4 * K + K)) % K) x * ((g2 F) (w x)) (w (4 * K + K + (i * K + j))) else 0) = …
    refine sc2 fun d hd p hp => ?_
    --> d : ℕ;  hd : d < 3;  p : ℕ;  hp : p < K
    --> ⊢ (∑ x ∈ range (4 * K + K), if 4 * K + K ≤ 4 * K + K + (d * K + p) then row s 3 ((4 * K + K + (d * K + p) - (4 * K + K)) / K) ((4 * K + K + (d * K + p) - (4 * K + K)) % K) x * ((g2 F) (w x)) (w (4 * K + K + (d * K + p))) else 0) = …
    simp only [Nat.le_add_right, if_true, Nat.add_sub_cancel_left, dv hp, md hp]
    --> ⊢ ∑ x ∈ range (4 * K + K), row s 3 d p x * … = …
    rw [show 4 * K + K + (d * K + p) = 4 * K + ((d + 1) * K + p) by ring, w1 _ p hp, ← H.row_eq s 3 hd hp, lc.eq_1 (4 * K + K), TensorProduct.sum_tmul, BilinForm.sum_left]
    --> ⊢ ∑ x ∈ range (4 * K + K), row s 3 d p x * ((g2 F) (w x)) (orb p ⊗ₜ[ℝ] lc K (Zy s (d + 1) q) orb) = ∑ i ∈ range (4 * K + K), ((g2 F) ((row s 3 d p i • ext i) ⊗ₜ[ℝ] orb q)) (orb p ⊗ₜ[ℝ] rows K orb (Zd s d) q)
    exact sc fun i hi => by rw [w2 i hi, ← TensorProduct.smul_tmul', map_smul]; /-> i : ℕ;  hi : i < 4 * K + K  ⊢ row s 3 d p i * ((g2 F) (ext i ⊗ₜ[ℝ] orb q)) … = (row s 3 d p i • (g2 F) (ext i ⊗ₜ[ℝ] orb q)) (orb p ⊗ₜ[ℝ] rows K orb (Zd s d) q) -/ rfl

set_option maxHeartbeats 1000000 in
lemma reduce {s} (hs : s < 2) {F D} (hS : Smo F D) (hA : Anti F) (hn : ⟪F, F⟫ = 1) :
    c0 + (tr K (W1 s) (ga orb F) + T4 K orb F (W2 s)) ≤ 1 / 2 * KE D + PE F F + lam s * (1 / 2 * ∑ d ∈ range 3, EE fun i j => ⟪D i d, D j d⟫) := by
  obtain ⟨k0, k1, k2, k3⟩ := H.hside.1 s hs
  --> k0 : 0 ≤ kap s;  k1 : nu s ≠ 0;  k2 : kb + gb 2 ≤ ka s;  k3 : ∀ c < 2, 0 < om s c
  obtain ⟨t, a1⟩ := H.short F
  --> t : ℕ → Pr
  --> a1 : T4 K orb F Vb + ∑ b ∈ range nX, (2 * ((g2 F) (t b)) (chi b) + eX b / 2 * ((g2 F) (t b)) (t b)) ≤ EE fun i j => wf (fun x => cou (x i - x j)) F F + wf (fun x => RF 4 ‖x i - x j‖) F F
  have a2 := H.long F hn
  --> a2 : 2 * ((den F) Wp + (den F) (Fm nf) + ∑ m ∈ range (nf + 1), tr K (Am m) fun p q => ((g1 F) ((mu (Fm m)) (orb p))) (orb q)) - (Qf nf Wg cb + tr K (fun q t => ∑ m ∈ range nf, ∑ p ∈ range K, Am m p q * Bm p t m) (ga orb F) + T4 K orb F fun p q r s => ∑ m ∈ range nf, Am m r p * Bm q s m) ≤ 90 * rc 4 (rn 4) - 10 * ∑ t ∈ range (rn 4), rc 4 t - EE fun i j => wf (fun x => RF 4 ‖x i - x j‖) F F
  have a3 := H.nuclear hS
  --> a3 : ∑ i, ∑ A ∈ range 7, nucZ A * wf (fun x => cou (x i - nucR A)) F F ≤ (den F) (Fm nf) + 10 * ((∑ A ∈ range 7, nZ A * rc (nT A) (rn (nT A))) * ⟪F, F⟫) + 40 * eH * KE D
  have a4 := H.one_lift s hS hA k2 fun b => (1 / 2 : ℝ) • t b
  --> a4 : (tr (4 * K + K) (Hf s (ka s)) fun i j => ((g1 F) (ext i)) (ext j)) - ∑ b ∈ range nX, (2 * ((g2 F) ((1 / 2) • t b)) (chi b) + eX b * ((g2 F) ((1 / 2) • t b)) ((1 / 2) • t b)) ≤ ka s / 2 * KE D + (den F) Wp + gT * (10 * ⟪F, F⟫) + ∑ m ∈ range (nf + 1), tr K (Am m) fun p q => ((g1 F) ((mu (Fm m)) (orb p))) (orb q)
  rw [sc (n := nX) (g := fun b => 1 / 2 * (2 * g2 F (t b) (chi b) + eX b / 2 * g2 F (t b) (t b))) fun b _ => by
    --> b : ℕ;  x✝ : b < nX
    --> ⊢ 2 * ((g2 F) ((1 / 2) • t b)) (chi b) + eX b * ((g2 F) ((1 / 2) • t b)) ((1 / 2) • t b) = 1 / 2 * (2 * ((g2 F) (t b)) (chi b) + eX b / 2 * ((g2 F) (t b)) (t b))
    simp only [map_smul, LinearMap.smul_apply, smul_eq_mul]; ring, ← mul_sum] at a4
  --> a4 : … - 1 / 2 * ∑ i ∈ range nX, (2 * ((g2 F) (t i)) (chi i) + eX i / 2 * ((g2 F) (t i)) (t i)) ≤ …
  have a5 := snn (n := 3) fun d _ => hS.squares H.orth d (ν := nu s) k0 (Y := Ym s d) (Z := Zp s d) fun p q => by unfold Zp; field_simp; /-> d : ℕ;  x✝ : d < 3;  p q : ℕ  ⊢ kap s * Ym s d p q + (-(kap s * Ym s d p q) + nu s * Sm s d p q + nu s * Sm s d q p) = kap s * Ym s d q p + (-(kap s * Ym s d q p) + nu s * Sm s d q p + nu s * Sm s d p q) -/ ring
  have a6 := sle (n := 3) fun d _ => Xt_le (φ := orb) F (drow K orb d (Zv s 3 d)) (nu s) (w := fun p => om s (cl p)) fun p hp => k3 _ (H.hside.2 p hp)
  --> a6 : ∑ i ∈ range 3, -(|nu s| * ∑ q ∈ range K, ∑ p ∈ range K, om s (cl p) / om s (cl q) * ((g2c F (orb q)) (drow K orb i (Zv s 3 i) p)) (drow K orb i (Zv s 3 i) p)) ≤ ∑ i ∈ range 3, nu s * Xt K orb F (drow K orb i (Zv s 3 i)) (drow K orb i (Zv s 3 i))
  have a7 := sle (n := K) fun q h => H.classP hs (H.hside.2 q h) F h
  have a8 := PSD.form (H.hclQ s hs) (H.orth.gQ F) ext
  --> a8 : 0 ≤ tr (4 * K + K) (fun i j => Ht s i j - 9 * |nu s| * ∑ d ∈ range 3, ∑ p ∈ range K, row s 2 d p i * row s 2 d p j - if 4 * K ≤ i ∧ 4 * K ≤ j then hq s (i - 4 * K) (j - 4 * K) else 0) fun i j => ((gQ K orb F 0) (ext i)) (ext j)
  rw [tr_sub, tr_sub, tr_shift, tr_mul, tr_rows, sc2 fun d hd p hp => by rw [H.row_eq s 2 hd hp]] at a8
  --> a8 : 0 ≤ (tr (4 * K + K) (Ht s) …) - 9 * |nu s| * ∑ i ∈ range 3, ∑ j ∈ range K, ((gQ K orb F 0) (drow K orb i (Zv s 2 i) j)) (drow K orb i (Zv s 2 i) j) - tr K (hq s) fun i j => ((gQ K orb F 0) (ext (4 * K + i))) (ext (4 * K + j))
  have e1 : tr (4 * K + K) (Ht s) (fun i j => g1 F (ext i) (ext j)) = tr (4 * K + K) (Hf s (ka s)) (fun i j => g1 F (ext i) (ext j))
      + (9 * |nu s| + kap s) * ∑ d ∈ range 3, Gt K F (drow K orb d 0) (drow K orb d 0) - kap s * ∑ d ∈ range 3, Gt K F (drow K orb d (Ym s d)) (drow K orb d (Ym s d)) := by
    unfold Ht; rw [tr_sub, tr_add, tr_mul, tr_mul, tr_rows, tr_rows]; congr 2; congr 1
    --> ⊢ ∑ d ∈ range 3, ∑ p ∈ range K, ((g1 F) (lc (4 * K + K) (row s 0 d p) ext)) (lc (4 * K + K) (row s 0 d p) ext) = …
    all_goals exact sc2 fun d hd p hp => by rw [H.row_eq s _ hd hp]; rfl
  have e2 : tr (4 * K + K) (Ht s) (fun i j => gQ K orb F 0 (ext i) (ext j)) = 9 * tr (4 * K + K) (Ht s) (fun i j => g1 F (ext i) (ext j))
      - ∑ q ∈ range K, tr (4 * K + K) (Ht s) (fun i j => g2c F (orb q) (ext i) (ext j)) := by
    simp only [gQ_ap, sub_zero]; rw [tr_subr, tr_mulr, tr_sumr]; /-> ⊢ (… - ∑ k ∈ range K, tr (4 * K + K) (Ht s) fun i j => ((g2 F) (ext i ⊗ₜ[ℝ] orb k)) (ext j ⊗ₜ[ℝ] orb k)) = (9 * tr (4 * K + K) (Ht s) fun i j => ((g1 F) (ext i)) (ext j)) - … -/ rfl
  have e3 : tr K (hq s) (fun i j => gQ K orb F 0 (ext (4 * K + i)) (ext (4 * K + j))) = 9 * tr K (hq s) (ga orb F) - T4 K orb F fun p q r t => hq s p r * dl q t := by
    simp only [gQ_ap, sub_zero, ext_c, dl_kd]; rw [tr_subr, tr_mulr, T4_kd]; /-> ⊢ ((9 * tr K (hq s) fun i j => ((g1 F) (orb i)) (orb j)) - tr K (hq s) fun i j => ∑ q ∈ range K, ((g2 F) (orb i ⊗ₜ[ℝ] orb q)) (orb j ⊗ₜ[ℝ] orb q)) = 9 * tr K (hq s) (ga orb F) - tr K (hq s) fun p r => ∑ q ∈ range K, Ga orb F p q r q -/ rfl
  have e4 : ∀ d, Xt K orb F (drow K orb d (Zp s d)) (drow K orb d (Zp s d)) = Xt K orb F (drow K orb d (Zv s 3 d)) (drow K orb d (Zv s 3 d))
      + 2 * Xt K orb F (drow K orb d (Zv s 3 d)) (rows K orb (Zd s d)) + Xt K orb F (rows K orb (Zd s d)) (rows K orb (Zd s d)) := fun d => by
    --> d : ℕ
    --> ⊢ Xt K orb F (drow K orb d (Zp s d)) (drow K orb d (Zp s d)) = Xt K orb F (drow K orb d (Zv s 3 d)) (drow K orb d (Zv s 3 d)) + 2 * Xt K orb F (drow K orb d (Zv s 3 d)) (rows K orb (Zd s d)) + Xt K orb F (rows K orb (Zd s d)) (rows K orb (Zd s d))
    have : ∀ p, drow K orb d (Zp s d) p = drow K orb d (Zv s 3 d) p + rows K orb (Zd s d) p := fun p => by simp [drow, rows, lc, Zv, sub_smul, add_assoc]
    rw [two_mul]; nth_rw 3 [Xt_comm]
    --> ⊢ … = … + (Xt K orb F (rows K orb (Zd s d)) (drow K orb d (Zv s 3 d)) + …) + …
    simp only [Xt, this, TensorProduct.add_tmul, TensorProduct.tmul_add, map_add, LinearMap.add_apply, sum_add_distrib]; ring
  have e5 : ∑ q ∈ range K, ∑ d ∈ range 3, ∑ p ∈ range K, g2 F (drow K orb d (Zv s 3 d) p ⊗ₜ orb q) (orb p ⊗ₜ rows K orb (Zd s d) q)
      = ∑ d ∈ range 3, Xt K orb F (drow K orb d (Zv s 3 d)) (rows K orb (Zd s d)) := sum_comm.trans (sc fun _ _ => sum_comm)
  have e6 : tr K (W1 s) (ga orb F) = tr K (hq s) (ga orb F) - 2⁻¹ * tr K (fun q t => ∑ m ∈ range nf, ∑ p ∈ range K, Am m p q * Bm p t m) (ga orb F) := by
    rw [← tr_mul, ← tr_sub]; simp only [← div_eq_inv_mul]; /-> ⊢ tr K (W1 s) (ga orb F) = tr K (fun i j => hq s i j - (∑ m ∈ range nf, ∑ p ∈ range K, Am m p i * Bm p j m) / 2) (ga orb F) -/ rfl
  have e7 : ∑ q ∈ range K, T4 K orb F (fun p q' r t => ∑ e ∈ range 4, ∑ f ∈ range 4, Cc s (cl q) (e * K + p) (f * K + r) * (Zy s e q q' * Zy s f q t))
      = T4 K orb F fun p q r t => ∑ c ∈ range 2, ∑ e ∈ range 4, ∑ f ∈ range 4, Cc s c (e * K + p) (f * K + r) * ZZ s q t c e f := by
    rw [← T4_sum]; congr 1; funext p q r t
    --> a1 : T4 K orb F Vb + ∑ b ∈ range nX, (2 * ((g2 F) (t✝ b)) (chi b) + eX b / 2 * ((g2 F) (t✝ b)) (t✝ b)) ≤ …
    --> a4 : … - 1 / 2 * ∑ i ∈ range nX, (2 * ((g2 F) (t✝ i)) (chi i) + eX i / 2 * ((g2 F) (t✝ i)) (t✝ i)) ≤ …
    --> p q r t : ℕ
    --> ⊢ ∑ k ∈ range K, ∑ e ∈ range 4, ∑ f ∈ range 4, Cc s (cl k) (e * K + p) (f * K + r) * (Zy s e k q * Zy s f k t) = …
    simp only [ZZ, mul_sum, sum_comm (s := range 4) (t := range K)]; rw [sum_comm (s := range 2)]
    --> ⊢ … = ∑ y ∈ range K, ∑ x ∈ range 2, ∑ x_1 ∈ range 4, ∑ x_2 ∈ range 4, Cc s x (x_1 * K + p) (x_2 * K + r) * if cl y = x then Zy s x_1 y q * Zy s x_2 y t else 0
    exact sc fun a ha => by simp [Nat.le_of_lt_succ (H.hside.2 a ha), H.hside.2 a ha]
  rw [sum_add_distrib, sum_sub_distrib, ← mul_sum, ← mul_sum, e5, e7, sum_comm (s := range K) (t := range 3)] at a7
  rw [sum_neg_distrib, ← mul_sum, ← mul_sum] at a6
  --> a6 : -(|nu s| * ∑ i ∈ range 3, …) ≤ nu s * ∑ i ∈ range 3, …
  simp only [e4, sum_add_distrib, sum_sub_distrib, ← mul_sum, Xt_rows] at a5
  rw [sum_comm (t := univ), ← KE] at a5
  rw [e2, e3, e1] at a8; rw [EE_add] at a1; rw [hn, ka] at a4; rw [hn] at a3
  --> a1 : … ≤ (EE fun i j => wf (fun x => cou (x i - x j)) F F) + EE fun i j => wf (fun x => RF 4 ‖x i - x j‖) F F
  --> a3 : … ≤ (den F) (Fm nf) + 10 * (… * 1) + 40 * eH * KE D
  --> a4 : (tr (4 * K + K) (Hf s (1 - 80 * eH - 2 * kap s - 18 * |nu s|)) fun i j => ((g1 F) (ext i)) (ext j)) - … ≤ (1 - 80 * eH - 2 * kap s - 18 * |nu s|) / 2 * KE D + (den F) Wp + gT * (10 * 1) + …
  --> a8 : 0 ≤ (9 * ((tr (4 * K + K) (Hf s (ka s)) fun i j => ((g1 F) (ext i)) (ext j)) + (9 * |nu s| + kap s) * ∑ d ∈ range 3, Gt K F (drow K orb d 0) (drow K orb d 0) - kap s * ∑ d ∈ range 3, Gt K F (drow K orb d (Ym s d)) (drow K orb d (Ym s d))) - ∑ q ∈ range K, tr (4 * K + K) (Ht s) fun i j => ((g2c F (orb q)) (ext i)) (ext j)) - … - (9 * tr K (hq s) (ga orb F) - T4 K orb F fun p q r t => hq s p r * dl q t)
  unfold W2 W0
  --> ⊢ c0 + (tr K (W1 s) (ga orb F) + T4 K orb F fun p q r t => (Vb p q r t - ∑ m ∈ range nf, Am m r p * Bm q t m) / 2 + (∑ c ∈ range 2, ∑ e ∈ range 4, ∑ f ∈ range 4, Cc s c (e * K + p) (f * K + r) * ZZ s q t c e f - hq s p r * dl q t) / 9 + nu s * ∑ d ∈ range 3, (Zd s d r p * Zd s d q t - Zp s d r p * Zp s d q t) - kap s * ∑ d ∈ range 3, Ym s d r p * Ym s d q t) ≤ …
  rw [e6, T4_sub, T4_add, T4_add, T4_div, T4_div, T4_sub, T4_sub, T4_mul, T4_mul, T4_sum F 3, T4_sum F 3, sc (n := 3) fun d _ => T4_sub .., sum_sub_distrib, PE, c0,
    show lam s = 2 * (kap s + nu s) by unfold nu; /-> ⊢ lam s = 2 * (kap s + (lam s / 2 - kap s)) -/ ring]
  rw [ka] at a8; rw [Qf] at a2
  --> a2 : … - (∑ i ∈ range nf, ∑ j ∈ range nf, cb i * Wg i j * cb j + … + …) ≤ …
  --> a8 : 0 ≤ (9 * ((tr (4 * K + K) (Hf s (1 - 80 * eH - 2 * kap s - 18 * |nu s|)) fun i j => ((g1 F) (ext i)) (ext j)) + … - …) - …) - … - …
  --> ⊢ (long)
  simp only [show ∀ d, Zv s 2 d = Zp s d from fun _ => rfl] at a8
  --> a8 : 0 ≤ … - 9 * |nu s| * ∑ x ∈ range 3, ∑ x_1 ∈ range K, ((gQ K orb F 0) (drow K orb x (Zp s x) x_1)) (drow K orb x (Zp s x) x_1) - …
  --> ⊢ (long)
  linarith

lemma cert {c} (hc : c < 3) {F} (hA : Anti F) (hQ : ∀ x, 0 ≤ gQ K orb F (dl c 2) (lc K x orb) (lc K x orb)) :
    -(Zf c 0 (K * K) (K * K) + 90 * zq c) * ⟪F, F⟫ - zl c * ∑ p ∈ range K, ga orb F p p ≤ tr K (W1 (min c 1)) (ga orb F) + T4 K orb F (W2 (min c 1)) := by
  obtain ⟨a, b, d, e⟩ := H.hZ.1 c hc
  --> a : 0 ≤ zq c;  b : ∀ i < K * K + 1, zx c i < zn c;  d : ∀ v < 2, psd (zn c) fun i j => Zm c v i j
  --> e : psd K fun i j => Xc c i j
  exact H.orth.cert (Zs := Zf c 0) (Zt := Zf c 1) (Xc := Xc c) (D := Dc c) hA (by unfold dl; split_ifs <;> norm_num) a hQ (PSD.comp (d 0 (by omega)) _ (zx c) b)
    (PSD.comp (d 1 (by omega)) _ (zx c) fun i hi => b i (by omega)) e (H.hD c hc) (fun _ _ => rfl) rfl

lemma lower {ψ} (h : (molecule 10 5 nuclei).IsState ψ) :
    par 7 + nuclearRepulsion nuclei ≤ (molecule 10 5 nuclei).energy ψ + lam 0 * momentumCorrelation ψ ∧
    par 8 + nuclearRepulsion nuclei ≤ (molecule 10 5 nuclei).energy ψ + lam 1 * momentumCorrelation ψ := by
  obtain ⟨F, D, rfl, hD, hS⟩ := ex_Smo h.1 h.2.1
  --> F : V;  D : Fin 10 → ℕ → V;  h : (molecule 10 5 nuclei).IsState ⇑F
  --> hD : ∀ (i : Fin 10) (d : ℕ), dpart (⇑F) i d = ⇑(D i d);  hS : Smo F D
  --> ⊢ par 7 + nuclearRepulsion nuclei ≤ (molecule 10 5 nuclei).energy ⇑F + lam 0 * momentumCorrelation ⇑F ∧ par 8 + nuclearRepulsion nuclei ≤ (molecule 10 5 nuclei).energy ⇑F + lam 1 * momentumCorrelation ⇑F
  have hA : Anti F := fun i j e s => Dm.ext (h.2.2.1 i j e s)
  have hn : ⟪F, F⟫ = 1 := by rw [← h.2.2.2]; simp only [sq]; /-> ⊢ ⟪F, F⟫ = ∫ (x : Fin 10 → Space), F x * F x -/ rfl
  have E : (molecule 10 5 nuclei).energy F = 1 / 2 * KE D + PE F F + nuclearRepulsion nuclei * ⟪F, F⟫ := by
    rw [(hasI_energy hD).2]; simp only [one_mul]; /-> ⊢ (molecule 10 5 nuclei).energy ⇑F = ∫ (x : Fin 10 → Space), kinetic (fun x => 1) (⇑F) x + (coulomb nuclei x + nuclearRepulsion nuclei) * F x ^ 2 -/ rfl
  rw [E, hn, momentum_eq hD]
  --> ⊢ par 7 + nuclearRepulsion nuclei ≤ 1 / 2 * KE D + PE F F + nuclearRepulsion nuclei * 1 + lam 0 * (1 / 2 * ∑ d ∈ range 3, EE fun i j => ⟪D i d, D j d⟫) ∧ par 8 + nuclearRepulsion nuclei ≤ 1 / 2 * KE D + PE F F + nuclearRepulsion nuclei * 1 + lam 1 * (1 / 2 * ∑ d ∈ range 3, EE fun i j => ⟪D i d, D j d⟫)
  obtain ⟨l0, l1, l2⟩ := H.hlow
  --> l0 : par 7 ≤ Lo 0;  l1 : par 8 ≤ Lo 1;  l2 : par 8 ≤ Lo 2
  simp only [Lo, H.hZ.2.1, H.hZ.2.2] at l0 l1 l2
  --> l1 : par 8 ≤ c0 - (Zf 1 0 (K * K) (K * K) + 90 * zq 1 + 10 * zl 1)
  --> l0 : par 7 ≤ c0 - (Zf 0 0 (K * K) (K * K) + 90 * zq 0 + 10 * 0)
  --> l2 : par 8 ≤ c0 - (Zf 2 0 (K * K) (K * K) + 90 * zq 2 + 10 * 0)
  constructor
  --> ⊢ par 7 + nuclearRepulsion nuclei ≤ 1 / 2 * KE D + PE F F + nuclearRepulsion nuclei * 1 + lam 0 * (1 / 2 * ∑ d ∈ range 3, EE fun i j => ⟪D i d, D j d⟫)
  · have := H.cert (c := 0) (by omega) hA fun _ => (H.orth.gQ F).p _
    --> this : -(Zf 0 0 (K * K) (K * K) + 90 * zq 0) * ⟪F, F⟫ - zl 0 * ∑ p ∈ range K, ga orb F p p ≤ tr K (W1 (min 0 1)) (ga orb F) + T4 K orb F (W2 (min 0 1))
    rw [H.hZ.2.1, show min 0 1 = 0 from rfl, hn] at this
    --> this : … * 1 - 0 * ∑ p ∈ range K, ga orb F p p ≤ tr K (W1 0) (ga orb F) + T4 K orb F (W2 0)
    linarith [H.reduce (s := 0) (by omega) hS hA hn]
  --> ⊢ par 8 + nuclearRepulsion nuclei ≤ 1 / 2 * KE D + PE F F + nuclearRepulsion nuclei * 1 + lam 1 * (1 / 2 * ∑ d ∈ range 3, EE fun i j => ⟪D i d, D j d⟫)
  obtain ⟨A, B, a, b, n, e1, e2, e3, e4⟩ := H.orth.sectors hA
  --> A B : V;  a : Anti A;  b : Anti B;  n : ⟪F, F⟫ = ⟪A, A⟫ + ⟪B, B⟫
  --> e1 : ∀ p < K, ∀ q < K, ga orb F p q = ga orb A p q + ga orb B p q
  --> e2 : ∀ p < K, ∀ q < K, ∀ r < K, ∀ s < K, Ga orb F p q r s = Ga orb A p q r s + Ga orb B p q r s
  --> e3 : ∑ p ∈ range K, ga orb A p p = 10 * ⟪A, A⟫
  --> e4 : ∀ (c : ℕ → ℝ), 0 ≤ ((gQ K orb B 1) (lc K c orb)) (lc K c orb)
  have c1 := H.cert (c := 1) (by omega) a fun _ => (H.orth.gQ A).p _
  --> c1 : -(Zf 1 0 (K * K) (K * K) + 90 * zq 1) * ⟪A, A⟫ - zl 1 * ∑ p ∈ range K, ga orb A p p ≤ tr K (W1 (min 1 1)) (ga orb A) + T4 K orb A (W2 (min 1 1))
  have c2 := H.cert (c := 2) (by omega) b e4
  --> c2 : -(Zf 2 0 (K * K) (K * K) + 90 * zq 2) * ⟪B, B⟫ - zl 2 * ∑ p ∈ range K, ga orb B p p ≤ tr K (W1 (min 2 1)) (ga orb B) + T4 K orb B (W2 (min 2 1))
  have r := H.reduce (s := 1) (by omega) hS hA hn
  --> r : c0 + (tr K (W1 1) (ga orb F) + T4 K orb F (W2 1)) ≤ 1 / 2 * KE D + PE F F + lam 1 * (1 / 2 * ∑ d ∈ range 3, EE fun i j => ⟪D i d, D j d⟫)
  rw [tr_congr' _ e1, tr_addr, show T4 K orb F (W2 1) = T4 K orb A (W2 1) + T4 K orb B (W2 1) by
    rw [T4, S4_congr fun p hp q hq r hr s hs => by rw [e2 p hp q hq r hr s hs]]; simp only [T4, S4, mul_add, sum_add_distrib]] at r
  --> r : c0 + (tr K (W1 1) (ga orb A) + tr K (W1 1) (ga orb B) + (T4 K orb A (W2 1) + T4 K orb B (W2 1))) ≤ …
  rw [e3, show min 1 1 = 1 from rfl] at c1; rw [H.hZ.2.2, show min 2 1 = 1 from rfl] at c2
  --> c1 : … - zl 1 * (10 * ⟪A, A⟫) ≤ tr K (W1 1) (ga orb A) + T4 K orb A (W2 1)
  --> c2 : … - 0 * ∑ p ∈ range K, ga orb B p p ≤ tr K (W1 1) (ga orb B) + T4 K orb B (W2 1)
  have u := mul_le_mul_of_nonneg_right l1 (inn A)
  --> u : par 8 * ⟪A, A⟫ ≤ (c0 - (Zf 1 0 (K * K) (K * K) + 90 * zq 1 + 10 * zl 1)) * ⟪A, A⟫
  have v := mul_le_mul_of_nonneg_right l2 (inn B)
  --> v : par 8 * ⟪B, B⟫ ≤ (c0 - (Zf 2 0 (K * K) (K * K) + 90 * zq 2 + 10 * 0)) * ⟪B, B⟫
  rw [show ⟪B, B⟫ = 1 - ⟪A, A⟫ by linarith] at c2 v
  --> c2 : … * (1 - ⟪A, A⟫) - 0 * ∑ p ∈ range K, ga orb B p p ≤ …
  --> v : par 8 * (1 - ⟪A, A⟫) ≤ (c0 - (Zf 2 0 (K * K) (K * K) + 90 * zq 2 + 10 * 0)) * (1 - ⟪A, A⟫)
  linarith
end FF
end Sol
end
noncomputable section
namespace Sol
open Finset Function
open LinearMap (BilinForm)
local notation "⟪" x ", " y "⟫" => inner ℝ x y
local notation "π" => Real.pi
open Numerics

/-! ### The energy of the trial function -/
lemma cf_eq {s} (hs : 0 < s) (z y) : pot cou ker_cou y (NG s z) = cf s (qq z y) := by
  rw [cou_NG hs, cf]; congr 1; simp only [bo0]; split_ifs with h
  --> h : -qq z y / s < 1e-5  ⊢ boy (-qq z y / s) = boys 0 (-qq z y / s)
  · rfl
  --> h : ¬-qq z y / s < 1e-5  ⊢ boy (-qq z y / s) = rpi * erf √(-qq z y / s) / √(-qq z y / s)
  · exact boy_erf (lt_of_lt_of_le (by norm_num) (not_lt.1 h))
lemma Ai_eq (a b c d) : h2 (G a) (G b) (G c) (G d) = Ai a b c d := by
  simp only [h2, G_mul, map_smul, LinearMap.smul_apply, smul_eq_mul, Ai]
  --> ⊢ pw c d * (pw a b * ((eri cou ker_cou) (NG (ps a b) (PZ a b))) (NG (ps c d) (PZ c d))) = pw a b * pw c d * cf (ps a b + ps c d) (pq a b c d)
  rw [eri_NG _ (ps_pos ..) (ps_pos ..), cf_eq (add_pos (ps_pos ..) (ps_pos ..)), PZ, PZ, qq_mk, pq]; /-> ⊢ pw c d * (pw a b * cf (ps a b + ps c d) (sq3 (pz a b 0 - pz c d 0) (pz a b 1 - pz c d 1) (pz a b 2 - pz c d 2))) = pw a b * pw c d * cf (ps a b + ps c d) (sq3 (pz a b 0 - pz c d 0) (pz a b 1 - pz c d 1) (pz a b 2 - pz c d 2)) -/ ring
lemma Ah_eq (a b) : h1 (G a) (G b) = Ah a b := by
  rw [h1_ap, Ah, ← aov_eq (gs_pos a) (gs_pos b)]; congr 1; refine sc fun A hA => ?_
  --> A : ℕ;  hA : A < 7
  --> ⊢ nucZ A * (pot cou ker_cou (nucR A)) ((mu (G a)) (G b)) = nZ A * (pw a b * cf (ps a b) (sq3 (pz a b 0 - nC A 0 / 1000) (pz a b 1 - nC A 1 / 1000) (pz a b 2 - nC A 2 / 1000)))
  rw [G_mul, map_smul, cf_eq (ps_pos ..), (nuc_eq hA).1, (nuc_eq hA).2, PZ, qq_mk]; /-> ⊢ nZ A * pw a b • … = nZ A * (pw a b * cf (ps a b) (sq3 (pz a b 0 - nC A 0 / 1000) (pz a b 1 - nC A 1 / 1000) (pz a b 2 - nC A 2 / 1000))) -/ rfl
lemma h2_12 (a b c d) : h2 a b c d = h2 b a c d := by rw [h2, h2, mu_comm]
lemma h2_34 (a b c d) : h2 a b c d = h2 a b d c := by rw [h2, h2, mu_comm c]
lemma h2_sw (a b c d) : h2 a b c d = h2 c d a b := eri_comm _ (by simp [cou]) _ _

def GA (i : ℕ) : Sz := G (oA + i)
def ao (p : ℕ) : Sz := lc nA (AC p) GA
def I4 (f : ℕ → ℕ → ℕ → ℕ → ℝ) : ℝ := S4 nA fun a b c d => h2 (GA a) (GA b) (GA c) (GA d) * f a b c d
lemma I4_add (f g) : I4 (fun a b c d => f a b c d + g a b c d) = I4 f + I4 g := by simp only [I4, S4, mul_add, sum_add_distrib]
lemma I4_sub (f g) : I4 (fun a b c d => f a b c d - g a b c d) = I4 f - I4 g := by simp only [I4, S4, mul_sub, sum_sub_distrib]
lemma I4_mul (x : ℝ) (f) : I4 (fun a b c d => x * f a b c d) = x * I4 f := by simp only [I4, S4, mul_sum, mul_left_comm x]
lemma I4_sum (n) (f : ℕ → ℕ → ℕ → ℕ → ℕ → ℝ) : I4 (fun a b c d => ∑ k ∈ range n, f k a b c d) = ∑ k ∈ range n, I4 (f k) := by
  induction n with
  --> ⊢ (I4 fun a b c d => ∑ k ∈ range 0, f k a b c d) = ∑ k ∈ range 0, I4 (f k)
  | zero => simp [I4, S4]
  --> ih : (I4 fun a b c d => ∑ k ∈ range n, f k a b c d) = ∑ k ∈ range n, I4 (f k)
  --> ⊢ (I4 fun a b c d => ∑ k ∈ range (n + 1), f k a b c d) = ∑ k ∈ range (n + 1), I4 (f k)
  | succ n ih => simp only [sum_range_succ, I4_add, ih]
lemma h2_ao (p q r s) : h2 (ao p) (ao q) (ao r) (ao s) = I4 fun a b c d => AC p a * AC q b * (AC r c * AC s d) := by
  rw [h2_sw, h2, ao.eq_1 p, ao.eq_1 q, mu_lr]; simp only [mul_sum]; refine sc2 fun a _ b _ => ?_
  --> a : ℕ;  x✝¹ : a < nA;  b : ℕ;  x✝ : b < nA
  --> ⊢ AC p a * (AC q b * ((eri cou ker_cou) ((mu (ao r)) (ao s))) ((mu (GA a)) (GA b))) = ∑ r_1 ∈ range nA, ∑ s_1 ∈ range nA, (fun a b c d => h2 (GA a) (GA b) (GA c) (GA d) * (fun a b c d => AC p a * AC q b * (AC r c * AC s d)) a b c d) a b r_1 s_1
  rw [← h2, h2_sw, h2, ao, ao, mu_lr]; simp only [mul_sum, h2]; /-> ⊢ ∑ x ∈ range nA, ∑ i ∈ range nA, AC p a * (AC q b * (AC r x * (AC s i * ((eri cou ker_cou) ((mu (GA a)) (GA b))) ((mu (GA x)) (GA i))))) = ∑ r_1 ∈ range nA, ∑ s_1 ∈ range nA, ((eri cou ker_cou) ((mu (GA a)) (GA b))) ((mu (GA r_1)) (GA s_1)) * (AC p a * AC q b * (AC r r_1 * AC s s_1)) -/ exact sc2 fun _ _ _ _ => by ring

lemma FF.tri_all (H : FF) {n} (hn : n ≤ nP) (f : ℕ → ℕ → ℝ) (hf : ∀ a b, f a b = f b a) :
    ∑ a ∈ range n, ∑ b ∈ range n, f a b = ∑ i ∈ range (tri n 0), (if ta i = tb i then 1 else 2) * f (ta i) (tb i) := by
  rw [tri_sum n f hf]
  --> ⊢ ∑ i ∈ range n, (f i i + 2 * ∑ j ∈ range i, f i j) = …
  induction n with
  --> hn : 0 ≤ nP  ⊢ ∑ i ∈ range 0, (f i i + 2 * ∑ j ∈ range i, f i j) = ∑ i ∈ range (tri 0 0), …
  | zero => rfl
  | succ n ih =>
    --> ih : n ≤ nP → ∑ i ∈ range n, (f i i + 2 * ∑ j ∈ range i, f i j) = ∑ i ∈ range (tri n 0), (if ta i = tb i then 1 else 2) * f (ta i) (tb i)
    --> hn : n + 1 ≤ nP
    --> ⊢ ∑ i ∈ range (n + 1), (f i i + 2 * ∑ j ∈ range i, f i j) = ∑ i ∈ range (tri (n + 1) 0), …
    rw [sum_range_succ, ih (by omega), show tri (n + 1) 0 = tri n 0 + (n + 1) by unfold tri; grind, sum_range_add]; congr 1
    --> ⊢ f n n + 2 * ∑ j ∈ range n, f n j = ∑ x ∈ range (n + 1), (if ta (tri n 0 + x) = tb (tri n 0 + x) then 1 else 2) * f (ta (tri n 0 + x)) (tb (tri n 0 + x))
    rw [sc (n := n + 1) fun b h => by rw [show tri n 0 + b = tri n b from rfl, (H.tab hn (Nat.le_of_lt_succ h)).1, (H.tab hn (Nat.le_of_lt_succ h)).2],
      sum_range_succ, add_comm, mul_sum, if_pos rfl, one_mul]
    --> ⊢ ∑ i ∈ range n, 2 * f n i + f n n = ∑ x ∈ range n, (if n = x then 1 else 2) * f n x + f n n
    congr 1; /-> ⊢ ∑ i ∈ range n, 2 * f n i = ∑ x ∈ range n, (if n = x then 1 else 2) * f n x -/ exact sc fun b h => by rw [if_neg h.ne']

lemma FF.upper (H : FF) (hb : BddBelow (Mol.energy '' {ψ | Mol.IsState ψ})) : (∃ ψ, Mol.IsState ψ) ∧ Mol.groundEnergy ≤ par 9 + nuclearRepulsion nuclei := by
  have o : ON nO ao := gs_on (m := nA) (S := ASb) (c := Ac) (f := GA) (fun p _ q _ => by simp only [GA, G_ip]; rfl) (fun p t a => by rw [Ag]) H.hAg
  have := apsg hb (m := mA) (fun A k => Ak A k) (fun A k => ao (A * mA + k)) (fun A => by
    --> A : Fin 5  ⊢ ∑ k, Ak ↑A ↑k ^ 2 = 1
    have p := H.hAw.2 A A.2
    --> p : 0 < ∑ l ∈ range mA, Aw (↑A) l ^ 2
    rw [← sum_range fun k => Ak A k ^ 2]; simp only [Ak, div_pow, ← sum_div, Real.sq_sqrt p.le, div_self p.ne']) fun A k B l => by
    --> A : Fin 5;  k : Fin mA;  B : Fin 5;  l : Fin mA
    --> ⊢ (ip (ao (↑A * mA + ↑k))) (ao (↑B * mA + ↑l)) = if A = B ∧ k = l then 1 else 0
    rw [o _ (ixlt A.2 k.2) _ (ixlt B.2 l.2)]; refine if_congr ⟨fun h => ⟨Fin.ext ?_, Fin.ext ?_⟩, fun h => by rw [h.1, h.2]⟩ rfl rfl
    --> h : ↑A * mA + ↑k = ↑B * mA + ↑l  ⊢ ↑A = ↑B
    · rw [← dv (i := A) k.2, h, dv l.2]
    --> h : ↑A * mA + ↑k = ↑B * mA + ↑l  ⊢ ↑k = ↑l
    · rw [← md (i := A) k.2, h, md l.2]
  refine ⟨this.1, this.2.trans (add_le_add (le_trans (le_of_eq ?_) H.hup) le_rfl)⟩
  congr 1
  --> ⊢ 2 * ∑ A, ∑ k, Ak ↑A ↑k ^ 2 * (h1 (ao (↑A * mA + ↑k))) (ao (↑A * mA + ↑k)) = 2 * ∑ a ∈ range nA, ∑ b ∈ range nA, (∑ A ∈ range 5, AD a b A) * Ah (oA + a) (oA + b)
  · congr 1; change _ = tr nA (fun a b => ∑ A ∈ range 5, ∑ k ∈ range mA, Ak A k ^ 2 * (AC (A * mA + k) a * AC (A * mA + k) b)) fun a b => Ah (oA + a) (oA + b)
    --> ⊢ … = tr nA (fun a b => ∑ A ∈ range 5, ∑ k ∈ range mA, Ak A k ^ 2 * (AC (A * mA + k) a * AC (A * mA + k) b)) fun a b => Ah (oA + a) (oA + b)
    simp only [← Ah_eq, tr_sum]; simp only [sum_range]
    --> ⊢ … = ∑ i, ∑ i_1, tr nA (fun i_2 j => Ak ↑i ↑i_1 ^ 2 * (AC (↑i * mA + ↑i_1) i_2 * AC (↑i * mA + ↑i_1) j)) fun a b => (h1 (G (oA + a))) (G (oA + b))
    exact sum_congr rfl fun A _ => sum_congr rfl fun k _ => by rw [tr_mul, tr_lc h1 _ _ _ fun i => G (oA + i)]; /-> A : Fin 5;  x✝¹ : A ∈ univ;  k : Fin mA;  x✝ : k ∈ univ  ⊢ … = Ak ↑A ↑k ^ 2 * (h1 (lc nA (AC (↑A * mA + ↑k)) fun i => G (oA + i))) (lc nA (AC (↑A * mA + ↑k)) fun i => G (oA + i)) -/ rfl
  --> ⊢ (∑ A, ∑ B, ∑ k, ∑ l, if A = B then Ak ↑A ↑k * Ak ↑A ↑l * h2 (ao (↑A * mA + ↑k)) (ao (↑A * mA + ↑l)) (ao (↑A * mA + ↑k)) (ao (↑A * mA + ↑l)) else Ak ↑A ↑k ^ 2 * Ak ↑B ↑l ^ 2 * (2 * h2 (ao (↑A * mA + ↑k)) (ao (↑A * mA + ↑k)) (ao (↑B * mA + ↑l)) (ao (↑B * mA + ↑l)) - h2 (ao (↑A * mA + ↑k)) (ao (↑B * mA + ↑l)) (ao (↑B * mA + ↑l)) (ao (↑A * mA + ↑k)))) = (∑ i ∈ range (tri nA 0), Av i) / 2
  let g := fun a b c d => ∑ A ∈ range 5, (AG a c A * AG b d A + 2 * (AD a b A * AE c d A) - AD a d A * AE b c A)
  trans I4 g
  --> ⊢ (∑ A, ∑ B, ∑ k, ∑ l, if A = B then Ak ↑A ↑k * Ak ↑A ↑l * h2 (ao (↑A * mA + ↑k)) (ao (↑A * mA + ↑l)) (ao (↑A * mA + ↑k)) (ao (↑A * mA + ↑l)) else Ak ↑A ↑k ^ 2 * Ak ↑B ↑l ^ 2 * (2 * h2 (ao (↑A * mA + ↑k)) (ao (↑A * mA + ↑k)) (ao (↑B * mA + ↑l)) (ao (↑B * mA + ↑l)) - h2 (ao (↑A * mA + ↑k)) (ao (↑B * mA + ↑l)) (ao (↑B * mA + ↑l)) (ao (↑A * mA + ↑k)))) = I4 g
  · simp only [g]; rw [I4_sum, sum_range]; refine sum_congr rfl fun A _ => ?_
    --> A : Fin 5;  x✝ : A ∈ univ
    --> ⊢ (∑ B, …) = I4 fun a b c d => AG a c ↑A * AG b d ↑A + 2 * (AD a b ↑A * AE c d ↑A) - AD a d ↑A * AE b c ↑A
    trans ∑ B ∈ range 5, I4 fun a b c d => if A = B then AG a c A * AG b d A else 2 * (AD a b A * AD c d B) - AD a d A * AD b c B
    --> ⊢ … = ∑ B ∈ range 5, I4 fun a b c d => if ↑A = B then AG a c ↑A * AG b d ↑A else 2 * (AD a b ↑A * AD c d B) - AD a d ↑A * AD b c B
    · rw [sum_range]; refine sum_congr rfl fun B _ => ?_
      --> B : Fin 5;  x✝ : B ∈ univ
      --> ⊢ (∑ k, …) = I4 fun a b c d => if ↑A = ↑B then AG a c ↑A * AG b d ↑A else 2 * (AD a b ↑A * AD c d ↑B) - AD a d ↑A * AD b c ↑B
      simp only [Fin.val_inj]; split_ifs
      --> h✝ : A = B
      --> ⊢ ∑ x, ∑ x_1, Ak ↑A ↑x * Ak ↑A ↑x_1 * h2 (ao (↑A * mA + ↑x)) (ao (↑A * mA + ↑x_1)) (ao (↑A * mA + ↑x)) (ao (↑A * mA + ↑x_1)) = I4 fun a b c d => AG a c ↑A * AG b d ↑A
      · simp only [AG, sum_mul_sum, I4_sum]; simp only [sum_range]
        --> ⊢ … = ∑ i, ∑ i_1, I4 fun a b c d => Ak ↑A ↑i * (AC (↑A * mA + ↑i) a * AC (↑A * mA + ↑i) c) * (Ak ↑A ↑i_1 * (AC (↑A * mA + ↑i_1) b * AC (↑A * mA + ↑i_1) d))
        exact sum_congr rfl fun k _ => sum_congr rfl fun l _ => by rw [h2_ao, ← I4_mul]; congr 1; funext a b c d; /-> k : Fin mA;  x✝¹ : k ∈ univ;  l : Fin mA;  x✝ : l ∈ univ;  a b c d : ℕ  ⊢ Ak ↑A ↑k * Ak ↑A ↑l * (AC (↑A * mA + ↑k) a * AC (↑A * mA + ↑l) b * (AC (↑A * mA + ↑k) c * AC (↑A * mA + ↑l) d)) = Ak ↑A ↑k * (AC (↑A * mA + ↑k) a * AC (↑A * mA + ↑k) c) * (Ak ↑A ↑l * (AC (↑A * mA + ↑l) b * AC (↑A * mA + ↑l) d)) -/ ring
      --> h✝ : ¬A = B
      --> ⊢ ∑ x, ∑ x_1, Ak ↑A ↑x ^ 2 * Ak ↑B ↑x_1 ^ 2 * (2 * h2 (ao (↑A * mA + ↑x)) (ao (↑A * mA + ↑x)) (ao (↑B * mA + ↑x_1)) (ao (↑B * mA + ↑x_1)) - h2 (ao (↑A * mA + ↑x)) (ao (↑B * mA + ↑x_1)) (ao (↑B * mA + ↑x_1)) (ao (↑A * mA + ↑x))) = I4 fun a b c d => …
      · simp only [AD, sum_mul_sum]; simp only [mul_sum, ← sum_sub_distrib, I4_sum]; simp only [sum_range]
        --> ⊢ … = ∑ i, ∑ i_1, I4 fun a b c d => 2 * (Ak ↑A ↑i ^ 2 * (AC (↑A * mA + ↑i) a * AC (↑A * mA + ↑i) b) * (Ak ↑B ↑i_1 ^ 2 * (AC (↑B * mA + ↑i_1) c * AC (↑B * mA + ↑i_1) d))) - Ak ↑A ↑i ^ 2 * (AC (↑A * mA + ↑i) a * AC (↑A * mA + ↑i) d) * (Ak ↑B ↑i_1 ^ 2 * (AC (↑B * mA + ↑i_1) b * AC (↑B * mA + ↑i_1) c))
        exact sum_congr rfl fun k _ => sum_congr rfl fun l _ => by rw [h2_ao, h2_ao, ← I4_mul, ← I4_sub, ← I4_mul]; congr 1; funext a b c d; /-> k : Fin mA;  x✝¹ : k ∈ univ;  l : Fin mA;  x✝ : l ∈ univ;  a b c d : ℕ  ⊢ (long) -/ ring
    --> ⊢ (∑ B ∈ range 5, I4 fun a b c d => if ↑A = B then AG a c ↑A * AG b d ↑A else 2 * (AD a b ↑A * AD c d B) - AD a d ↑A * AD b c B) = …
    rw [← I4_sum]; congr 1; funext a b c d
    --> a b c d : ℕ
    --> ⊢ (∑ k ∈ range 5, if ↑A = k then AG a c ↑A * AG b d ↑A else 2 * (AD a b ↑A * AD c d k) - AD a d ↑A * AD b c k) = …
    simp only [AE, sum_range_succ, sum_range_zero]; fin_cases A <;> simp <;> ring
  --> ⊢ I4 g = (∑ i ∈ range (tri nA 0), Av i) / 2
  have sG : ∀ a b A, AG a b A = AG b a A := fun a b A => by simp only [AG, mul_comm (AC _ a)]
  have sD : ∀ a b A, AD a b A = AD b a A := fun a b A => by simp only [AD, mul_comm (AC _ a)]
  have s1 : ∀ a b c d, At a b c d = At c d a b := fun a b c d => by
    --> a b c d : ℕ  ⊢ At a b c d = At c d a b
    rw [At, At, ← Ai_eq, ← Ai_eq, h2_sw]; congr 1
    --> ⊢ 4 * ∑ A ∈ range 5, AD a b A * AE c d A + ∑ A ∈ range 5, (AG a c A * AG b d A + AG a d A * AG b c A - AD a c A * AE b d A - AD a d A * AE b c A) = 4 * ∑ A ∈ range 5, AD c d A * AE a b A + ∑ A ∈ range 5, (AG c a A * AG d b A + AG c b A * AG d a A - AD c a A * AE d b A - AD c b A * AE d a A)
    simp only [AE, sum_range_succ, sum_range_zero, sG c a, sG c b, sG d a, sG d b, sD c a, sD c b, sD d a, sD d b]; ring
  have s2 : ∀ a b c d, At a b c d = At a b d c := fun a b c d => by
    --> a b c d : ℕ  ⊢ At a b c d = At a b d c
    rw [At, At, ← Ai_eq, ← Ai_eq, h2_34]; congr 2
    --> ⊢ 4 * ∑ A ∈ range 5, AD a b A * AE c d A = 4 * ∑ A ∈ range 5, AD a b A * AE d c A
    · simp only [AE, sD d c]
    --> ⊢ ∑ A ∈ range 5, (AG a c A * AG b d A + AG a d A * AG b c A - AD a c A * AE b d A - AD a d A * AE b c A) = ∑ A ∈ range 5, (AG a d A * AG b c A + AG a c A * AG b d A - AD a d A * AE b c A - AD a c A * AE b d A)
    · exact sc fun _ _ => by ring
  have e1 : I4 g + I4 g = S4 nA At := by
    nth_rw 2 [I4]; rw [S4_34, S4_congr fun a _ b _ c _ d _ => by rw [h2_34], ← I4, ← I4_add]
    --> ⊢ (I4 fun a b c d => g a b c d + g a b d c) = S4 nA At
    refine S4_congr fun a _ b _ c _ d _ => ?_
    --> a : ℕ;  x✝³ : a < nA;  b : ℕ;  x✝² : b < nA;  c : ℕ;  x✝¹ : c < nA;  d : ℕ;  x✝ : d < nA
    --> ⊢ h2 (GA a) (GA b) (GA c) (GA d) * (fun a b c d => g a b c d + g a b d c) a b c d = At a b c d
    rw [At, ← Ai_eq]; congr 1; simp only [g, mul_sum, ← sum_add_distrib]; /-> ⊢ ∑ x ∈ range 5, (AG a c x * AG b d x + 2 * (AD a b x * AE c d x) - AD a d x * AE b c x + (AG a d x * AG b c x + 2 * (AD a b x * AE d c x) - AD a c x * AE b d x)) = ∑ x ∈ range 5, (4 * (AD a b x * AE c d x) + (AG a c x * AG b d x + AG a d x * AG b c x - AD a c x * AE b d x - AD a d x * AE b c x)) -/ exact sc fun _ _ => by simp only [AE, sD d c]; /-> x✝ : x✝¹ < 5  ⊢ (long) -/ ring
  rw [eq_div_iff two_ne_zero, mul_two, e1]; unfold Av
  --> ⊢ S4 nA At = ∑ i ∈ range (tri nA 0), (Au i i + 2 * ∑ j ∈ range i, Au i j)
  rw [← tri_sum _ Au fun i j => by rw [Au, Au, s1, Nat.mul_comm], S4, H.tri_all H.hAw.1 _ fun a b => sc2 fun c _ d _ => by rw [s1, s2, s1]]
  --> ⊢ ∑ i ∈ range (tri nA 0), (if ta i = tb i then 1 else 2) * ∑ i_1 ∈ range nA, ∑ j ∈ range nA, At (ta i) (tb i) i_1 j = ∑ i ∈ range (tri nA 0), ∑ j ∈ range (tri nA 0), Au i j
  refine sc fun i _ => ?_
  --> i : ℕ;  x✝ : i < tri nA 0  ⊢ … = ∑ j ∈ range (tri nA 0), Au i j
  rw [H.tri_all H.hAw.1 _ (s2 _ _), mul_sum]; /-> ⊢ ∑ i_1 ∈ range (tri nA 0), (if ta i = tb i then 1 else 2) * ((if ta i_1 = tb i_1 then 1 else 2) * At (ta i) (tb i) (ta i_1) (tb i_1)) = ∑ j ∈ range (tri nA 0), Au i j -/ exact sc fun j _ => by rw [Au, Nat.cast_mul]; push_cast; /-> j : ℕ;  x✝ : j < tri nA 0  ⊢ (if ta i = tb i then 1 else 2) * ((if ta j = tb j then 1 else 2) * At (ta i) (tb i) (ta j) (tb j)) = ((if ta i = tb i then 1 else 2) * if ta j = tb j then 1 else 2) * At (ta i) (tb i) (ta j) (tb j) -/ ring
end Sol
end

theorem main : Facts → Claim (-3.7537) ∧ ¬Claim (13.1982) :=
  fun h => by
    --> ⊢ Claim (-3.7537) ∧ ¬Claim 13.1982
    have H := Sol.ff h
    --> H : Sol.FF
    obtain ⟨a, b, c, d⟩ := H.hfin
    --> a : 0 < Numerics.lam 0;  b : Numerics.lam 1 < 0
    --> c : Numerics.par 9 + Numerics.lam 0 * -3.7537 < Numerics.par 7
    --> d : Numerics.par 9 + Numerics.lam 1 * 13.1982 < Numerics.par 8
    exact Sol.conclude a b (fun _ s => (H.lower s).1) (fun _ s => (H.lower s).2) H.upper (by linarith) (by linarith)
```
